# The uranyl ion, by coherent states: a lower bound proved in Lean

## Problem

I want a rigorous lower bound on the ground-state energy of the uranyl ion UO₂²⁺, a straight O–U–O with bonds of 3.21 bohr and 106 electrons. It is the most common form of uranium in its chemistry. Relativity matters a great deal in the real ion, but I leave it out here.

The Hamiltonian is the nonrelativistic Coulomb one, with fixed point nuclei, and the energy includes their repulsion. Lengths are in bohr and energies in hartree. The known value, from my own correlated energies of U⁶⁺ and the oxygen atom, extrapolated to the basis-set limit, and a density-functional estimate of the rest, is -25819.9 hartree.

Please use the semiclassical method of coherent states, as in Lieb's and Thirring's lower bounds in terms of Thomas–Fermi theory, which replaces the sum over occupied levels by an integral over phase space, with an explicit error. The states' width may depend on position, and you may separate the angular momenta about a nucleus and use radial coherent states in each. As in the proofs of Scott's correction, you may treat separately either the region within half a bohr of each nucleus or the s and p waves, but the rest should go through the phase-space integral. You may put a one-electron operator below the electrons' repulsion in any way you like. I want the tightest bound that this approach can give.

## Result

The exact value is at least -25894.565. That is below the reference value by 0.29% of that value's size. The proof may go beyond the method asked for, which alone could give a much weaker bound.

## The claim in Lean 4

```lean
import Mathlib

open MeasureTheory

abbrev Space := EuclideanSpace ℝ (Fin 3)

/-- The Coulomb energy of electrons at `x`, among nuclei given as (charge, position). -/
noncomputable def potential {N : ℕ} (nuclei : List (ℝ × Space)) (x : Fin N → Space) : ℝ :=
  ∑ i, ((∑ j ∈ Finset.Iio i, 1 / ‖x i - x j‖) - (nuclei.map fun n => n.1 / ‖x i - n.2‖).sum)

noncomputable def kinetic {N : ℕ} (ψ : (Fin N → Space) → ℝ) (x : Fin N → Space) : ℝ :=
  ∑ i, ∑ k, fderiv ℝ ψ x (Pi.single i (EuclideanSpace.single k 1)) ^ 2 / 2

/-- Every state of `N` electrons, of which the first `up` have spin up, has energy at least `E`. -/
def EnergyAtLeast (N up : ℕ) (nuclei : List (ℝ × Space)) (E : ℝ) : Prop :=
  ∀ ψ : (Fin N → Space) → ℝ, ContDiff ℝ (⊤ : ℕ∞) ψ → HasCompactSupport ψ →
    (∀ i j : Fin N, i ≠ j → (i.val < up ↔ j.val < up) → ∀ x, ψ (x ∘ Equiv.swap i j) = -ψ x) →
    E * ∫ x, ψ x ^ 2 ≤ ∫ x, (kinetic ψ x + potential nuclei x * ψ x ^ 2)

/-- The Coulomb repulsion of the nuclei, with each pair counted once. -/
noncomputable def nuclearRepulsion : List (ℝ × Space) → ℝ
  | [] => 0
  | n :: rest => (rest.map fun m => n.1 * m.1 / ‖n.2 - m.2‖).sum + nuclearRepulsion rest

/-- The electrons' energy plus the nuclei's repulsion is at least `E` in every state. -/
def TotalEnergyAtLeast (N up : ℕ) (nuclei : List (ℝ × Space)) (E : ℝ) : Prop :=
  EnergyAtLeast N up nuclei (E - nuclearRepulsion nuclei)

/-- The charge of the central nucleus. -/
noncomputable def charge : ℝ := 92

/-- The distance from the central nucleus to each oxygen. -/
noncomputable def bond : ℝ := 3.21

noncomputable def nuclei : List (ℝ × Space) :=
  [(8, !₂[0, 0, -bond]), (charge, !₂[0, 0, 0]), (8, !₂[0, 0, bond])]

def Claim (bound : ℝ) : Prop :=
  TotalEnergyAtLeast 106 53 nuclei bound
```

## Numerical facts

These assertions were checked in ball arithmetic. The proof assumes them, as the proposition `Facts` about exact real numbers, with their definitions in the namespace `Numerics`. A body of `...` stands for an array in the certificate.

```python
# The numerical facts for the coherent-state bound. See solver/README.md for the argument.
# The index t is 0 for the central atom and 1 for an oxygen. The index l is an angular momentum about it.
bits = 64
Zc = real(92)
B = real(3.21)
def Z(t: Nat) -> Real:
    return Zc if t == 0 else 8

# ---------------------------------------------------------------- Radial cells
def n(t: Nat) -> Nat: ...
def r(t: Nat, i: Nat) -> Real: ...
nmax = max(n(0), n(1))
# The coherent states' line has some more nodes, which belong to no cell.
def more(t: Nat) -> Nat: ...
def line(t: Nat) -> Nat:
    return n(t) + more(t)
longest = max(line(0), line(1))
@table(2, longest + 1)
def h(t: Nat, i: Nat) -> Real:
    return r(t, i + 1) - r(t, i)
@table(2, nmax)
def mid(t: Nat, i: Nat) -> Real:
    return (r(t, i) + r(t, i + 1)) / 2
assert all(0 < n(t) and 0 < r(t, 0) and all(r(t, i) < r(t, i + 1) for i in range(n(t))) for t in range(2))

# ---------------------------------------------------------------- A positive kernel below the repulsion
# smear(s, d^2) is erf(d / sqrt(s)) / d. The repulsion is smear(s0, d^2) plus a short-range rest.
def s0() -> Real: ...
def smear(s: Real, D: Real) -> Real:
    return 2 / sqrt(pi) / sqrt(s) * boys(0, D / s)
# Below the rest is the sum over L and k of (2L+1) f(r) f(r') P_L(cos), with f linear between the nodes rk.
def NL(t: Nat) -> Nat: ...
def NF(t: Nat) -> Nat: ...
def nk(t: Nat) -> Nat: ...
def rk(t: Nat, i: Nat) -> Real: ...
def fk(t: Nat, L: Nat, k: Nat, i: Nat) -> Real: ...
def par(t: Nat, i: Nat) -> Nat: ...
# There are several grids in the cosine, and each pair of radial intervals picks one.
def nlev() -> Nat: ...
def off(v: Nat) -> Nat: ...
def na(v: Nat) -> Nat: ...
def cn(m: Nat) -> Real: ...
def perr(v: Nat, L: Nat) -> Real: ...
def lev(t: Nat, i: Nat, j: Nat) -> Nat: ...
@table(off(nlev()), NL(0))
def leg(m: Nat, L: Nat) -> Real:
    return 1 if L == 0 else ((2 * real(L) - 1) * cn(m) * leg(m, L - 1) - (real(L) - 1) * leg(m, L - 2)) / L
@table(off(nlev()), NL(0), NL(0))
def taylor(m: Nat, L: Nat, k: Nat) -> Real:
    return (real(1) if k == 0 else 0) if L == 0 else ((2 * real(L) - 1) * ((cn(m) + cn(m + 1)) / 2 * taylor(m, L - 1, k) + (cn(m + 1) - cn(m)) / 2 * (0 if k == 0 else taylor(m, L - 1, k - 1))) - (real(L) - 1) * taylor(m, L - 2, k)) / L
assert all(0 < na(v) and cn(off(v)) <= -1 and 1 <= cn(off(v) + na(v)) and all(sum(0 if k < 2 else abs(taylor(off(v) + m, L, k)) for k in range(NL(0))) <= perr(v, L) for m in range(na(v)) for L in range(NL(0))) for v in range(nlev()))
# Tangents to the short-range rest, which is convex in d^2.
@table(65536)
def tanD(m: Nat) -> Real:
    return exp(m / 2500 - 22)
@table(65536)
def tanS(m: Nat) -> Real:
    return (1 / sqrt(tanD(m)) - smear(s0(), tanD(m)) + 2 / sqrt(pi) / sqrt(s0()) * exp(-tanD(m) / s0())) / (2 * tanD(m))
@table(65536)
def tanV(m: Nat) -> Real:
    return 1 / sqrt(tanD(m)) - smear(s0(), tanD(m)) + tanS(m) * tanD(m)
def search(D: Real, m: Nat, k: Nat, w: Nat) -> Nat:
    return m if k == 0 else search(D, m + w if tanD(m + w) < D else m, k - 1, w // 2)
def pair_ok(t: Nat, i: Nat, j: Nat, v: Nat) -> Nat:
    @table(2, 2, NL(t))
    def K(a: Nat, b: Nat, L: Nat) -> Real:
        return (2 * real(L) + 1) * sum(fk(t, L, k, i + a) * fk(t, L, k, j + b) for k in range(NF(t)))
    @table(2, 2)
    def err(a: Nat, b: Nat) -> Real:
        return sum(abs(K(a, b, L)) * perr(v, L) for L in range(NL(t)))
    @table(2, 2, na(v) + 1)
    def value(a: Nat, b: Nat, m: Nat) -> Real:
        return sum(K(a, b, L) * leg(off(v) + m, L) for L in range(NL(t))) + err(a, b)
    @table(2, 2, na(v) + 1)
    def D(a: Nat, b: Nat, m: Nat) -> Real:
        return rk(t, i + a) ** 2 + rk(t, j + b) ** 2 - 2 * rk(t, i + a) * rk(t, j + b) * cn(off(v) + m)
    @table(na(v))
    def tangent(m: Nat) -> Nat:
        return search(sum(D(a, b, m + c) for a in range(2) for b in range(2) for c in range(2)) / 8, 0, 16, 32768)
    return 1 if all(value(a, b, m + c) <= tanV(tangent(m)) - tanS(tangent(m)) * D(a, b, m + c) for m in range(na(v)) for a in range(2) for b in range(2) for c in range(2)) else 0
assert 0 < s0()
assert all(0 < NL(t) and NL(t) <= NL(0) and all(lev(t, i, j) < nlev() and pair_ok(t, i, j, lev(t, i, j)) == 1 for i in range(nk(t)) for j in range(i + 1)) for t in range(2))
assert all(nk(t) <= par(t, i) or (rk(t, par(t, i)) <= r(t, i) and r(t, i + 1) <= rk(t, par(t, i) + 1)) for t in range(2) for i in range(n(t)))
# The value at the middle of cell i (d = 0) and the slope (d = 1).
@table(2, NL(0), NF(0), 2, nmax)
def feat(t: Nat, L: Nat, k: Nat, d: Nat, i: Nat) -> Real:
    return 0 if nk(t) <= par(t, i) else (fk(t, L, k, par(t, i)) if d == 0 else 0) + (mid(t, i) - rk(t, par(t, i)) if d == 0 else 1) * (fk(t, L, k, par(t, i) + 1) - fk(t, L, k, par(t, i))) / (rk(t, par(t, i) + 1) - rk(t, par(t, i)))

# ---------------------------------------------------------------- A one-electron operator below the kernel
# A sum of squares mixes the density fluctuations with NS hops, from the functions vec(side 1) to vec(side 0).
def mean(t: Nat, k: Nat) -> Real: ...
def NS(t: Nat) -> Nat: ...
def nside(t: Nat, s: Nat) -> Nat: ...
def last(t: Nat) -> Nat: ...
# These functions are splines, of which six are not zero in any cell, and they are the same in all waves from the last on.
def coef(t: Nat, s: Nat, l: Nat, k: Nat, a: Nat) -> Real: ...
def knot(t: Nat, i: Nat) -> Nat: ...
def spline(t: Nat, i: Nat, k: Nat) -> Real: ...
@table(2, 2, last(0) + 1, nmax, NS(0))
def vecs(t: Nat, s: Nat, l: Nat, i: Nat, a: Nat) -> Real:
    return sum(coef(t, s, l, knot(t, i) + k, a) * spline(t, i, k) for k in range(6))
def sqC(t: Nat, L: Nat, k: Nat, a: Nat) -> Real: ...
def sqT(t: Nat, L: Nat, a: Nat, b: Nat) -> Real: ...
lmax = nside(0, 1)
def vec(t: Nat, s: Nat, l: Nat, a: Nat, i: Nat) -> Real:
    return vecs(t, s, min(l, last(t)), i, a)
def block(t: Nat, L: Nat, p: Nat, a: Nat, q: Nat, b: Nat) -> Real:
    return ((1 / 2 if a == b else 0) if q == 0 else sqC(t, L, a, b) if q == 1 else -sqC(t, L, a, b)) if p == 0 else 0 if p != q else (real(1) if a == b else 0) - sqT(t, L, a, b) if p == 1 else sqT(t, L, a, b)
def which(t: Nat, i: Nat) -> Nat:
    return 0 if i < NF(t) else 1 if i - NF(t) < NS(t) else 2
def within(t: Nat, i: Nat) -> Nat:
    return i if i < NF(t) else i - NF(t) if i - NF(t) < NS(t) else i - NF(t) - NS(t)
assert all(psd(NF(t) + (NS(t) + NS(t)), lambda i, j: block(t, L, which(t, i), within(t, i), which(t, j), within(t, j))) for t in range(2) for L in range(NL(t)))
# The average of P_L P_b P_l, for L + b < gmax.
gmax = NL(0) + lmax
@table(lmax, NL(0), gmax + 1)
def gaunt(l: Nat, L: Nat, b: Nat) -> Real:
    return (1 / (2 * real(l) + 1) if b == l else 0) if L == 0 else 0 if gmax <= b else ((2 * real(L) - 1) * ((real(b) + 1) * gaunt(l, L - 1, b + 1) + b * gaunt(l, L - 1, b - 1)) / (2 * real(b) + 1) - (real(L) - 1) * gaunt(l, L - 2, b)) / L
@table(lmax, lmax, NL(0))
def couple(l: Nat, b: Nat, L: Nat) -> Real:
    return (2 * real(L) + 1) * (2 * real(b) + 1) * gaunt(l, L, b)
assert all(nside(t, 0) <= nside(t, 1) and nside(t, 1) <= lmax and 0 < nside(t, 1) for t in range(2))
@table(2, 2, last(0) + 1, NS(0), NS(0))
def grams(t: Nat, s: Nat, l: Nat, a: Nat, b: Nat) -> Real:
    return sum(h(t, i) * vecs(t, s, l, i, a) * vecs(t, s, l, i, b) for i in range(n(t)))
def gram(t: Nat, s: Nat, l: Nat, a: Nat, b: Nat) -> Real:
    return grams(t, s, min(l, last(t)), a, b)
@table(2, NS(0), 2, nmax, NL(0))
def mixed(t: Nat, a: Nat, d: Nat, i: Nat, L: Nat) -> Real:
    return sum(sqC(t, L, k, a) * feat(t, L, k, d, i) for k in range(NF(t)))
def rank(t: Nat, s: Nat, l: Nat) -> Nat:
    return NS(t) if l < nside(t, s) else 0
@table(2, 2, lmax, NS(0), NS(0))
def hop(t: Nat, s: Nat, l: Nat, a: Nat, c: Nat) -> Real:
    return sum(sum(couple(l, b, L) * sqT(t, L, c, a) for L in range(NL(t))) * gram(t, 1 - s, b, c, a) for b in range(nside(t, 1 - s)))
@table(2, 2, NS(0))
def extent(t: Nat, s: Nat, a: Nat) -> Real:
    return 2 * sum((2 * real(l) + 1) * gram(t, s, l, a, a) for l in range(nside(t, s)))
# A hop's square is at most a multiple of the number of electrons on side 1, or else of the number of holes on side 0.
def hole(t: Nat, a: Nat) -> Nat: ...
def pen(t: Nat, s: Nat, a: Nat) -> Real:
    return (real(s) if hole(t, a) == 0 else 1 - real(s)) * extent(t, 1 - s, a)
def holes(t: Nat) -> Real:
    return sum(pen(t, 0, a) * extent(t, 0, a) for a in range(NS(t)))
# The exchange operator in wave l is the sum over s and a of |partner><vec|.
@table(2, 2, lmax, NS(0), 2, nmax)
def partner(t: Nat, s: Nat, l: Nat, a: Nat, d: Nat, i: Nat) -> Real:
    return 0 if rank(t, s, l) <= a else (1 - 2 * real(s)) * (sum(sum(couple(l, b, L) * mixed(t, a, d, i, L) for L in range(NL(t))) * vec(t, 1 - s, b, a, i) for b in range(nside(t, 1 - s))) - (sum(hop(t, s, l, a, c) * vec(t, s, l, c, i) for c in range(NS(t))) if d == 0 else 0) + pen(t, s, a) * (vec(t, s, l, a, i) if d == 0 else 0))

# ---------------------------------------------------------------- The radial operator, from below, in the cells' integrals
def nu(t: Nat, i: Nat) -> Real: ...
def nu1(t: Nat, i: Nat) -> Real: ...
def lam(t: Nat, s: Nat, l: Nat, a: Nat) -> Real: ...
@table(2, nmax)
def pot0(t: Nat, i: Nat) -> Real:
    return nu(t, i) - Z(t) * mid(t, i) / (r(t, i) * r(t, i + 1)) + sum(mean(t, k) * feat(t, 0, k, 0, i) for k in range(NF(t))) - sum((2 * real(L) + 1) * sum(feat(t, L, k, 0, i) ** 2 + (feat(t, L, k, 1, i) * h(t, i) / 2) ** 2 for k in range(NF(t))) for L in range(NL(t))) / 2
@table(2, nmax)
def pot1(t: Nat, i: Nat) -> Real:
    return nu1(t, i) + Z(t) / (r(t, i) * r(t, i + 1)) + sum(mean(t, k) * feat(t, 0, k, 1, i) for k in range(NF(t))) - sum((2 * real(L) + 1) * sum(feat(t, L, k, 0, i) * feat(t, L, k, 1, i) for k in range(NF(t))) for L in range(NL(t)))
def V0(t: Nat, l: Nat, i: Nat) -> Real:
    return pot0(t, i) + l * (real(l) + 1) / 2 / mid(t, i) ** 2
def V1(t: Nat, l: Nat, i: Nat) -> Real:
    return pot1(t, i) - l * (real(l) + 1) / mid(t, i) ** 3
def kk(t: Nat, l: Nat, i: Nat) -> Real: ...
@table(2, 2, lmax, NS(0))
def eps(t: Nat, s: Nat, l: Nat, a: Nat) -> Real:
    return sum(abs(partner(t, s, l, a, 1, i)) * lam(t, s, l, a) * kk(t, l, i) * h(t, i) ** 3 / 24 for i in range(n(t)))
@table(2, 2, lmax, nmax, NS(0))
def left(t: Nat, s: Nat, l: Nat, i: Nat, a: Nat) -> Real:
    return partner(t, s, l, a, 0, i) - eps(t, s, l, a) * vec(t, s, l, a, i)
def omega(t: Nat, l: Nat, i: Nat) -> Real:
    return sum(abs(partner(t, s, l, a, 1, i)) / (2 * lam(t, s, l, a) * kk(t, l, i)) for s in range(2) for a in range(rank(t, s, l)))
@table(2, lmax, nmax)
def stiff(t: Nat, l: Nat, i: Nat) -> Real:
    return (1 + min(V0(t, l, i) - abs(V1(t, l, i)) * (h(t, i) / 2 + 1 / kk(t, l, i)) - omega(t, l, i), 0) * h(t, i) ** 2 / 4) / h(t, i)
def before(t: Nat, l: Nat, i: Nat) -> Real:
    return 1 / (2 * r(t, 0)) - Z(t) - abs(nu(t, 0)) * r(t, 0) if i == 0 else stiff(t, l, i - 1)
@table(2, lmax, nmax + 1)
def spring(t: Nat, l: Nat, i: Nat) -> Real:
    return before(t, l, i) * stiff(t, l, i) / (before(t, l, i) + stiff(t, l, i)) if i < n(t) else 0
@table(2, lmax, nmax, NF(0))
def folded(t: Nat, l: Nat, i: Nat, k: Nat) -> Real:
    return sum(left(t, s, l, i, a) * coef(t, s, min(l, last(t)), k, a) for s in range(2) for a in range(rank(t, s, l)))
def tri(i: Nat, j: Nat, a: Real, b: Real) -> Real:
    return a + b if i == j else -a if i == j + 1 else -b if i + 1 == j else 0
def operator(t: Nat, l: Nat, i: Nat, j: Nat) -> Real:
    return tri(i, j, spring(t, l, i), spring(t, l, i + 1)) / (h(t, i) * h(t, j)) + (V0(t, l, i) / h(t, i) - abs(V1(t, l, i)) * kk(t, l, i) * h(t, i) / 12 if i == j else 0) + sum(folded(t, l, i, knot(t, j) + k) * spline(t, j, k) for k in range(6))
assert all(0 < Z(t) and 0 < before(t, 0, 0) and all(abs(V1(t, nside(t, 1), i)) * h(t, i) / 2 <= V0(t, nside(t, 1), i) for i in range(n(t))) for t in range(2))
assert all(all(0 < kk(t, l, i) and 0 < stiff(t, l, i) for i in range(n(t))) and all(0 < lam(t, s, l, a) for s in range(2) for a in range(rank(t, s, l))) for t in range(2) for l in range(nside(t, 1)))

# ---------------------------------------------------------------- Coherent states and the phase-space integral
# The states are exp(-gam^2 (s - q)^2 + i p s) in a stretched radial coordinate s, in which cell i is at node i + 1.
# The symbol is (p^2 - kap^2) / 2, where gam^2 / 2 is the states' own kinetic energy. From wave nwave on the Fermi sea is empty.
def nwave(t: Nat) -> Nat: ...
def gam() -> Real: ...
def node(t: Nat, l: Nat, i: Nat) -> Real: ...
def amp(t: Nat, l: Nat, i: Nat) -> Real: ...
kap = sqrt(1 + gam() ** 2)
assert 0 < gam() and all(node(t, l, i) < node(t, l, i + 1) for t in range(2) for l in range(nwave(t)) for i in range(line(t) + 1)) and all(0 <= h(t, i) for t in range(2) for i in range(line(t)))
@table(2, nwave(0), longest)
def sig(t: Nat, l: Nat, i: Nat) -> Real:
    return (node(t, l, i + 2) - node(t, l, i)) / 2
# This is the integral of w(r) (p^2 - kap^2 k(r)^2)_- / 2 over dr dp / (2 pi), where k = ds/dr = sig / h and w = (amp h)^2 / k.
def phase_space(t: Nat, l: Nat) -> Real:
    return sum(h(t, i) * amp(t, l, i) ** 2 * (sig(t, l, i) ** 2 * (kap ** 3 / (3 * pi))) for i in range(line(t)))

# ---------------------------------------------------------------- The region within half a bohr
# Only here are levels counted in any other way: the functions core, and the changes join to the coherent states, vanish outside it.
def ncore(t: Nat) -> Nat: ...
def cores(t: Nat, l: Nat, k: Nat, i: Nat) -> Real: ...
def njoin(t: Nat) -> Nat: ...
def joins(t: Nat, l: Nat, k: Nat, i: Nat) -> Real: ...
def wave(t: Nat, l: Nat, k: Nat, i: Nat) -> Real: ...
@table(2, nwave(0), ncore(0), longest)
def core(t: Nat, l: Nat, k: Nat, i: Nat) -> Real:
    return cores(t, l, k, i) if r(t, i + 1) <= 1 / 2 else 0
@table(2, nwave(0), njoin(0), longest)
def join(t: Nat, l: Nat, k: Nat, i: Nat) -> Real:
    return joins(t, l, k, i) if r(t, i + 1) <= 1 / 2 else 0
@table(2, nwave(0), njoin(0), njoin(0))
def join_gram(t: Nat, l: Nat, k: Nat, m: Nat) -> Real:
    return sum(h(t, i) * join(t, l, k, i) * join(t, l, m, i) for i in range(line(t)))
@table(2, nwave(0), njoin(0), longest)
def join_image(t: Nat, l: Nat, k: Nat, i: Nat) -> Real:
    return h(t, i) * amp(t, l, i) * join(t, l, k, i) + sum(join_gram(t, l, k, m) * wave(t, l, m, i) for m in range(njoin(t))) / 2
# The Fermi sea has the kernel sea(s - s'). Its integral against two hat functions is estimated at their centres.
def sea(x: Real) -> Real:
    return exp(-gam() ** 2 * x ** 2 / 2) * ((sin(kap * x) - kap * x * cos(kap * x)) / (pi * x ** 3))
curve = kap ** 3 / (3 * pi) * (kap ** 2 / 5 + 2 * gam() * (gam() + kap)) / 2
@table(2, nwave(0), longest)
def centre(t: Nat, l: Nat, i: Nat) -> Real:
    return (node(t, l, i) + node(t, l, i + 1) + node(t, l, i + 2)) / 3
@table(2, nwave(0), longest)
def spread(t: Nat, l: Nat, i: Nat) -> Real:
    return ((node(t, l, i + 1) - node(t, l, i)) ** 2 + (node(t, l, i + 2) - node(t, l, i + 1)) ** 2 + (node(t, l, i + 2) - node(t, l, i)) ** 2) / 36
def join_term(t: Nat, l: Nat, i: Nat, j: Nat) -> Real:
    G = sum(wave(t, l, k, i) * join_image(t, l, k, j) + join_image(t, l, k, i) * wave(t, l, k, j) for k in range(njoin(t)))
    return sig(t, l, i) * sig(t, l, j) * (G * (kap ** 3 / (3 * pi) if i == j else sea(centre(t, l, i) - centre(t, l, j))) + abs(G) * curve * (spread(t, l, i) + spread(t, l, j)))
def inner_levels(t: Nat, l: Nat) -> Real:
    return sum(join_term(t, l, i, j) for i in range(line(t)) for j in range(line(t))) + sum(h(t, i) * core(t, l, k, i) ** 2 for k in range(ncore(t)) for i in range(line(t)))

# ---------------------------------------------------------------- The operator is above the symbol's quantization, less the core levels
@table(2, nwave(0), longest + 1)
def link(t: Nat, l: Nat, i: Nat) -> Real:
    return 1 / (2 * (node(t, l, i + 1) - node(t, l, i))) + (node(t, l, i + 1) - node(t, l, i)) / 12
def free(t: Nat, l: Nat, i: Nat, j: Nat) -> Real:
    return tri(i, j, link(t, l, i), link(t, l, i + 1)) - (sig(t, l, i) / 2 if i == j else 0)
@table(2, nwave(0), njoin(0), longest)
def free_wave(t: Nat, l: Nat, k: Nat, i: Nat) -> Real:
    return sum(free(t, l, i, j) * wave(t, l, k, j) for j in range(line(t)))
@table(2, nwave(0), njoin(0), njoin(0))
def free_gram(t: Nat, l: Nat, m: Nat, k: Nat) -> Real:
    return sum(wave(t, l, m, i) * free_wave(t, l, k, i) for i in range(line(t)))
@table(2, nwave(0), njoin(0), longest)
def free_join(t: Nat, l: Nat, k: Nat, i: Nat) -> Real:
    return 2 * amp(t, l, i) * free_wave(t, l, k, i) + sum(join(t, l, m, i) * free_gram(t, l, m, k) for m in range(njoin(t)))
def counted(t: Nat, l: Nat, i: Nat, j: Nat) -> Real:
    return amp(t, l, i) * free(t, l, i, j) * amp(t, l, j) + sum(free_join(t, l, k, i) * join(t, l, k, j) for k in range(njoin(t))) - sum(core(t, l, k, i) * core(t, l, k, j) for k in range(ncore(t))) if l < nwave(t) else 0
assert all(psd(n(t), lambda i, j: operator(t, l, i, j) - counted(t, l, i, j)) for t in range(2) for l in range(nside(t, 1)))
def levels(t: Nat, l: Nat) -> Real:
    return show(phase_space(t, l)) + show(inner_levels(t, l)) if l < nwave(t) else 0
def atom(t: Nat) -> Real:
    return sum(mean(t, k) ** 2 for k in range(NF(t))) / 2 + holes(t) + 2 * sum((2 * real(l) + 1) * levels(t, l) for l in range(nside(t, 1)))

# ---------------------------------------------------------------- The three atoms lie below the molecule
# The long-range mean field comes from pairs of Gaussian charges at z = +-gpos B.
def mu() -> Real: ...
def ng() -> Nat: ...
def gq(k: Nat) -> Real: ...
def gvar(k: Nat) -> Real: ...
def gpos(k: Nat) -> Real: ...
# The oxygen's share of the partition of unity is cos(angle(d^2)), at a distance d from it.
def nstep() -> Nat: ...
def stepw(k: Nat) -> Real: ...
def step0(k: Nat) -> Real: ...
def stepd(k: Nat) -> Real: ...
assert all(0 <= stepw(k) and 0 < stepd(k) and r(1, 0) ** 2 <= step0(k) and step0(k) + stepd(k) <= (B - r(0, 0)) ** 2 for k in range(nstep())) and sum(stepw(k) for k in range(nstep())) == 1
def ramp(x: Real) -> Real:
    return 2 * max(x, 0) ** 2 - 4 * max(x - 1 / 2, 0) ** 2 + 2 * max(x - 1, 0) ** 2
def angle(D: Real) -> Real:
    return pi / 2 * sum(stepw(k) * ramp((D - step0(k)) / stepd(k)) for k in range(nstep()))
# The check runs over pairs of intervals of the distances to the centre and to the nearer oxygen. Interval i lies in cell pc.
def nc(t: Nat) -> Nat: ...
def rc(t: Nat, i: Nat) -> Real: ...
def pc(t: Nat, i: Nat) -> Nat: ...
def lo(t: Nat, i: Nat) -> Real:
    return 0 if i == 0 else rc(t, i)
@table(nc(1) + 1)
def share(j: Nat) -> Real:
    return sin(angle(lo(1, j) ** 2)) ** 2
@table(nc(1))
def ims(j: Nat) -> Real:
    return 2 * rc(1, j + 1) ** 2 * (pi / 2 * sum(stepw(k) * (4 * max(min((rc(1, j + 1) ** 2 - step0(k)) / stepd(k), 1 - (lo(1, j) ** 2 - step0(k)) / stepd(k)), 0) / stepd(k)) for k in range(nstep()))) ** 2
def numax(t: Nat, i: Nat) -> Real:
    return nu(t, pc(t, i)) + max(nu1(t, pc(t, i)) * (rc(t, i) - mid(t, pc(t, i))), nu1(t, pc(t, i)) * (rc(t, i + 1) - mid(t, pc(t, i))))
def central(i: Nat) -> Real:
    return sum(gq(k) * smear(s0() + gvar(k), rc(0, i + 1) ** 2 if 0 <= gq(k) else lo(0, i) ** 2) if gpos(k) == 0 else 0 for k in range(ng()))
# Once the central charges are subtracted, the centre's potentials vary slowly, so its intervals can be taken in groups.
def nshell() -> Nat: ...
def shell(i: Nat) -> Real: ...
def group(i: Nat) -> Nat: ...
def net(s: Nat, i: Nat) -> Real: ...
def fast_smear(s: Real, D: Real) -> Real:
    return erf(sqrt(D) / sqrt(s)) / sqrt(D) if 0 < D else smear(s, D)
def field(a0: Real, b0: Real, a1: Real, b1: Real) -> Real:
    return sum(0 if gpos(k) == 0 else gq(k) * fast_smear(s0() + gvar(k), (max((1 - gpos(k)) * a0, (1 - gpos(k)) * b0) + gpos(k) * b1 if 0 <= gq(k) else min((1 - gpos(k)) * a0, (1 - gpos(k)) * b0) + gpos(k) * a1) - gpos(k) * (1 - gpos(k)) * B ** 2) for k in range(ng()))
def load(i: Nat, j: Nat, y: Real) -> Real:
    return y * (8 / rc(1, j) + net(0, i)) + (1 - y) * (net(1, i) + numax(1, j))
def slack(i: Nat, j: Nat) -> Real:
    a0 = shell(i) ** 2
    b0 = shell(i + 1) ** 2
    a1 = lo(1, j) ** 2
    b1 = rc(1, j + 1) ** 2
    a2 = max(2 * a0 + 2 * B ** 2 - b1, B ** 2)
    return field(a0, b0, a1, b1) + field(a0, b0, a2, 2 * b0 + 2 * B ** 2 - a1) - mu() - ims(j) - 8 / sqrt(a2) - max(load(i, j, share(j)), load(i, j, share(j + 1)))
assert all(shell(i + 1) + B < lo(1, j) or shell(i + 1) + rc(1, j + 1) < B or rc(1, j + 1) + B < shell(i) or shell(i + 1) ** 2 + B ** 2 < lo(1, j) ** 2 or 0 <= slack(i, j) for i in range(nshell()) for j in range(nc(1)))
far = r(0, n(0))
assert r(0, 0) < B and 2 * B < far and far + B <= r(1, n(1)) and all(0 <= gvar(k) and 0 <= gpos(k) and gpos(k) <= 2 for k in range(ng()))
assert Zc / far + 16 / (far - B) + mu() <= 2 * sum(min(gq(k), 0) * smear(s0() + gvar(k), (far - 2 * B) ** 2) for k in range(ng()))
hartree = sum(gq(k) * gq(m) * (smear(s0() + gvar(k) + gvar(m), ((gpos(k) - gpos(m)) * B) ** 2) + smear(s0() + gvar(k) + gvar(m), ((gpos(k) + gpos(m)) * B) ** 2)) for k in range(ng()) for m in range(ng()))
total = (16 * Zc + 32) / B + 106 * mu() - 53 * smear(s0(), 0) - hartree - atom(0) - 2 * atom(1)
claimed = -25894.565
assert claimed <= show(total)
assert all(0 < nc(t) and pc(t, 0) == 0 and nu1(t, 0) == 0 and rc(t, 0) <= r(t, 0) and r(t, 0) <= rc(t, 1) and r(t, n(t)) <= rc(t, nc(t)) and all(pc(t, i) < n(t) and r(t, pc(t, i)) <= rc(t, i) and rc(t, i + 1) <= r(t, pc(t, i) + 1) for i in range(nc(t))) for t in range(2))
assert all(group(i) < nshell() and 0 <= shell(group(i)) and shell(group(i)) <= lo(0, i) and rc(0, i + 1) <= shell(group(i) + 1) and max(numax(0, i) - net(0, group(i)), Zc / rc(0, i) - net(1, group(i))) <= 2 * central(i) for i in range(nc(0)))

# The proof doesn't need the last two facts. The first shows that holes are counted only within half a bohr.
assert all(hole(t, a) == 0 or r(t, i + 1) <= 1 / 2 or vec(t, 0, l, a, i) == 0 for t in range(2) for l in range(nside(t, 0)) for a in range(NS(t)) for i in range(n(t)))
# The second shows that the inner region's terms don't reach outside: there each wave is either absent, or
# lies on the Fermi surface, where the symbol vanishes. So outside half a bohr the operator `counted` is the local one of the symbol.
assert all(r(t, i + 1) <= 1 / 2 or amp(t, l, i) == 0 or abs(free_wave(t, l, k, i)) < 0.000001 for t in range(2) for l in range(nwave(t)) for k in range(njoin(t)) for i in range(line(t)))
```

The certificate's arrays, by value or by size: nc = [32280, 3764]; rc: 2 × 32281; pc: 2 × 32280; nshell = 4021; shell: 4022; group: 32280; net: 2 × 4021; mu = -0.8079341614401448; ng = 15; gq: 15; gvar = [0.02, 0.25, 0.7, 1.6, 4.0, 0.03, 0.6, 2.0, 0.3, 0.3, 0.3, 2.0, 0.0, 0.0, 0.0]; gpos = [0.0, 0.0, 0.0, 0.0, 0.0, 1.0, 1.0, 1.0, 0.400390625, 0.6884765625, 1.3115234375, 0.5, 0.84375, 0.5634765625, 1.15625]; nstep = 16; stepw: 16; step0: 16; stepd: 16; s0 = 1.0; gam = 0.00390625; nlev = 16; off = [0, 9, 26, 51, 84, 133, 198, 295, 424, 617, 874, 1259, 1772, 2541, 3566, 5103, 7152]; na = [8, 16, 24, 32, 48, 64, 96, 128, 192, 256, 384, 512, 768, 1024, 1536, 2048]; cn: 7153; perr: 16 × 37; node: 2 × 4 × 3256; amp: 2 × 4 × 3256; cores: 2 × 4 × 8 × 3256; joins: 2 × 4 × 16 × 3256; wave: 2 × 4 × 16 × 3256; nwave = [4, 2]; ncore = [8, 8]; njoin = [16, 8]; nu1: 2 × 2603; n = [2603, 1027]; more = [650, 256]; r: 2 × 3256; NL = [37, 15]; NF = [63, 32]; nk = [696, 216]; rk: 2 × 697; fk: 2 × 37 × 63 × 697; par: 2 × 2603; lev: 2 × 696 × 696; mean: 2 × 63; NS = [99, 40]; nside = [[5, 41], [3, 17]]; last = [9, 6]; coef: 2 × 2 × 10 × 63 × 99; knot: 2 × 2603; spline: 2 × 2603 × 6; sqC: 2 × 37 × 63 × 99; sqT: 2 × 37 × 99 × 99; nu: 2 × 2603; lam: 2 × 2 × 41 × 99; kk: 2 × 42 × 2603; hole: 2 × 99.

The calls to `show` printed:

```text
[-0.005076377551874401675693286 +/- 8.28e-17]
[0.005092174948012150836530216 +/- 2.16e-19]
[12.56470810735078850236407 +/- 2.90e-12]
[5.885588719877170257345489 +/- 1.91e-16]
[2.460691860688053860970956 +/- 4.52e-12]
[7.157250665597503627712861 +/- 2.78e-16]
[885.6643811542705081452098 +/- 7.93e-13]
[18.36842668230829287573380 +/- 9.60e-16]
[135.9523023276179363866278 +/- 5.44e-13]
[11.30657525982441102222614 +/- 5.54e-16]
[18.31925646929982372940193 +/- 1.33e-12]
[8.957629685241623079643147 +/- 4.92e-16]
[-25894.56360278207918668159 +/- 9.50e-11]
```

## Proof

Comments that start with `-->` or `/->` are Lean's own output: what is new in the first goal and its hypotheses before the next tactic, apart from very long entries. In them, … is a subterm that hasn't changed since that goal or hypothesis was last shown.

```lean
/-!
# A semiclassical lower bound by radial coherent states

1. `long_range`, `short_range` and `exchange_bound` put a one-electron operator below the repulsion.
2. `localize` splits it among the three nuclei, and `waves` separates the angular momenta about each.
3. `coherent_bound` is the coherent-state inequality, with its explicit error. With the Pauli principle (`State.pauli`) it
   replaces the sum over a wave's levels by the integral `phase_space`, plus terms from within half a bohr (`level_sum`).
4. `energy_bound` adds everything up.
-/

/-! ## The sphere: polar coordinates, Legendre polynomials and spherical harmonics -/
noncomputable section
namespace SC
open MeasureTheory Finset
open scoped RealInnerProductSpace

abbrev Sph := Metric.sphere (0 : Space) 1
def σ0 : Measure Sph := (volume : Measure Space).toSphere
instance : IsFiniteMeasure σ0 := by unfold σ0; infer_instance
instance : NeZero σ0 := ⟨Measure.toSphere_ne_zero _⟩
def S0 : ℝ := σ0.real Set.univ
lemma S0_pos : 0 < S0 := measureReal_univ_pos
/-- The average over the unit sphere. -/
def av (f : Space → ℝ) : ℝ := S0⁻¹ * ∫ x : Sph, f x ∂σ0

lemma sph_int {f : Space → ℝ} (h : Continuous f) : Integrable (fun x : Sph => f x) σ0 :=
  (h.comp continuous_subtype_val).integrable_of_hasCompactSupport (.of_compactSpace _)
lemma av_add {f g : Space → ℝ} (hf : Continuous f) (hg : Continuous g) :
    av (fun x => f x + g x) = av f + av g := by
  simp only [av, integral_add (sph_int hf) (sph_int hg), mul_add]
lemma av_sub {f g : Space → ℝ} (hf : Continuous f) (hg : Continuous g) :
    av (fun x => f x - g x) = av f - av g := by
  simp only [av, integral_sub (sph_int hf) (sph_int hg), mul_sub]
lemma av_mul (c : ℝ) (f : Space → ℝ) : av (fun x => c * f x) = c * av f := by
  simp only [av, integral_const_mul]; /-> ⊢ S0⁻¹ * (c * ∫ (a : ↑Sph), f ↑a ∂σ0) = c * (S0⁻¹ * ∫ (a : ↑Sph), f ↑a ∂σ0) -/ ring
lemma av_sum {ι} (s : Finset ι) {f : ι → Space → ℝ} (hf : ∀ i, Continuous (f i)) :
    av (fun x => ∑ i ∈ s, f i x) = ∑ i ∈ s, av (f i) := by
  simp only [av, integral_finset_sum s fun i _ => sph_int (hf i), mul_sum]
@[simp] lemma av_const (c : ℝ) : av (fun _ => c) = c := by
  simp only [av, integral_const, smul_eq_mul]; /-> ⊢ S0⁻¹ * (σ0.real Set.univ * c) = c -/ exact inv_mul_cancel_left₀ S0_pos.ne' c
lemma av_congr {f g : Space → ℝ} (h : ∀ x, ‖x‖ = 1 → f x = g x) : av f = av g := by
  unfold av; congr 2; ext x; /-> x : ↑Sph  ⊢ f ↑x = g ↑x -/ exact h _ (by simp)
lemma av_mono {f g : Space → ℝ} (hf : Continuous f) (hg : Continuous g) (h : ∀ x, ‖x‖ = 1 → f x ≤ g x) :
    av f ≤ av g :=
  mul_le_mul_of_nonneg_left (integral_mono (sph_int hf) (sph_int hg) fun x => h _ (by simp)) (inv_pos.2 S0_pos).le
lemma av_nonneg {f : Space → ℝ} (h : ∀ x, 0 ≤ f x) : 0 ≤ av f :=
  mul_nonneg (inv_pos.2 S0_pos).le (integral_nonneg fun x => h x)
lemma av_lin {ι} (s : Finset ι) (c : ι → ℝ) {f : ι → Space → ℝ} {g : Space → ℝ} (hf : ∀ i, Continuous (f i))
    (h : ∀ x, ‖x‖ = 1 → g x = ∑ i ∈ s, c i * f i x) : av g = ∑ i ∈ s, c i * av (f i) := by
  rw [av_congr h, av_sum s fun i => by have := hf i; fun_prop]; /-> ⊢ (∑ i ∈ s, av fun x => c i * f i x) = ∑ i ∈ s, c i * av (f i) -/ simp only [av_mul]
lemma av_lin2 (a b : ℝ) {f g k : Space → ℝ} (hf : Continuous f) (hg : Continuous g)
    (h : ∀ x, ‖x‖ = 1 → k x = a * f x + b * g x) : av k = a * av f + b * av g := by
  rw [av_congr h, av_add (by fun_prop) (by fun_prop), av_mul, av_mul]

lemma av_continuous {F : ℝ → Space → ℝ} (h : Continuous fun p : ℝ × Space => F p.1 p.2) :
    Continuous fun t => av (F t) := by
  refine continuous_const.mul ?_
  --> ⊢ Continuous fun t => ∫ (x : ↑Sph), F t ↑x ∂σ0
  simpa using continuous_parametric_integral_of_continuous (μ := σ0) (f := fun t (x : Sph) => F t x)
    (h.comp (continuous_id.prodMap continuous_subtype_val)) isCompact_univ

lemma av_deriv {F G : ℝ → Space → ℝ} (hF : ∀ t, Continuous (F t)) (hG : Continuous fun p : ℝ × Space => G p.1 p.2)
    (h : ∀ t x, HasDerivAt (F · x) (G t x) t) (t : ℝ) : HasDerivAt (fun t => av (F t)) (av (G t)) t := by
  obtain ⟨C, hC⟩ := ((isCompact_closedBall t 1).prod (isCompact_sphere (0 : Space) 1)).exists_bound_of_continuousOn hG.continuousOn
  --> C : ℝ;  hC : ∀ x ∈ Metric.closedBall t 1 ×ˢ Metric.sphere 0 1, ‖G x.1 x.2‖ ≤ C
  exact (hasDerivAt_integral_of_dominated_loc_of_deriv_le (μ := σ0) (F := fun t (x : Sph) => F t x)
    (F' := fun t (x : Sph) => G t x) (bound := fun _ => C) (Metric.closedBall_mem_nhds t one_pos)
    (.of_forall fun t => (sph_int (hF t)).1) (sph_int (hF t)) (sph_int (f := G t) (hG.comp (.prodMk_right t))).1
    (.of_forall fun x s hs => hC (s, x) ⟨hs, x.2⟩) (integrable_const C) (.of_forall fun x s _ => h s x)).2.const_mul _

lemma polar0 (f : Space → ℝ) :
    (∫ x, f x = ∫ p : Sph × Set.Ioi (0:ℝ), f (p.2.1 • p.1.1) ∂σ0.prod (.volumeIoiPow 2)) ∧
    (Integrable f → Integrable (fun p : Sph × Set.Ioi (0:ℝ) => f (p.2.1 • p.1.1)) (σ0.prod (.volumeIoiPow 2))) := …  -- left out, as it's proved elsewhere

lemma radial_measure (g : ℝ → ℝ) : ∫ r : Set.Ioi (0:ℝ), g r ∂.volumeIoiPow 2 = ∫ r in Set.Ioi 0, r ^ 2 * g r := by
  simp only [Measure.volumeIoiPow, ENNReal.ofReal]
  rw [integral_withDensity_eq_integral_smul (by fun_prop),
    integral_subtype_comap measurableSet_Ioi fun a ↦ Real.toNNReal (a ^ 2) • g a]
  simp [NNReal.smul_def, sq_nonneg]

lemma polar {f : Space → ℝ} (hf : Integrable f) :
    ∫ x, f x = S0 * ∫ r in Set.Ioi (0:ℝ), r ^ 2 * av fun x => f (r • x) := by
  rw [(polar0 f).1, integral_prod_symm _ ((polar0 f).2 hf), radial_measure fun r => ∫ x : Sph, f (r • x.1) ∂σ0,
    ← integral_const_mul]
  --> ⊢ ∫ (r : ℝ) in Set.Ioi 0, r ^ 2 * ∫ (x : ↑Sph), f (r • ↑x) ∂σ0 = ∫ (a : ℝ) in Set.Ioi 0, S0 * (a ^ 2 * av fun x => f (a • x))
  congr 1; ext r; have := S0_pos; unfold av; /-> r : ℝ;  this : 0 < S0  ⊢ r ^ 2 * ∫ (x : ↑Sph), f (r • ↑x) ∂σ0 = S0 * (r ^ 2 * (S0⁻¹ * ∫ (x : ↑Sph), (fun x => f (r • x)) ↑x ∂σ0)) -/ field_simp

lemma polar_int {f : Space → ℝ} (hf : Integrable f) :
    IntegrableOn (fun r : ℝ => r ^ 2 * av fun x => f (r • x)) (Set.Ioi 0) := by
  have h := ((polar0 f).2 hf).integral_prod_right.const_mul S0⁻¹
  --> h : Integrable (fun x => S0⁻¹ * ∫ (x_1 : ↑Sph), f (↑(x_1, x).2 • ↑(x_1, x).1) ∂σ0) (Measure.volumeIoiPow 2)
  simp only [Measure.volumeIoiPow, ENNReal.ofReal] at h
  --> h : Integrable (fun x => S0⁻¹ * ∫ (x_1 : ↑Sph), f (↑x • ↑x_1) ∂σ0) ((Measure.comap Subtype.val volume).withDensity fun r => ↑(↑r ^ 2).toNNReal)
  rw [integrable_withDensity_iff_integrable_smul (by fun_prop)] at h
  --> h : Integrable (fun x => (↑x ^ 2).toNNReal • (S0⁻¹ * ∫ (x_1 : ↑Sph), f (↑x • ↑x_1) ∂σ0)) (Measure.comap Subtype.val volume)
  rw [integrableOn_iff_comap_subtypeVal measurableSet_Ioi]
  --> ⊢ Integrable ((fun r => r ^ 2 * av fun x => f (r • x)) ∘ Subtype.val) (Measure.comap Subtype.val volume)
  simpa [NNReal.smul_def, sq_nonneg, av, Function.comp_def] using h

lemma av_rot (R : Space ≃ₗᵢ[ℝ] Space) (f : Space → ℝ) : av (fun x => f (R x)) = av f := by
  let g : ℝ → ℝ := (Set.Iic 1).indicator 1
  have key (f : Space → ℝ) : ∫ x : Space, f (‖x‖⁻¹ • x) * g ‖x‖ = (∫ x : Sph, f x ∂σ0) * (1 / 3) := by
    have : ∫ r in Set.Ioi 0, r ^ 2 * g r = 1 / 3 := by
      have : (fun r => r ^ 2 * g r) = (Set.Iic 1).indicator fun r => r ^ 2 := by ext r; /-> r : ℝ  ⊢ r ^ 2 * g r = (Set.Iic 1).indicator (fun r => r ^ 2) r -/ simp [g, Set.indicator]
      rw [this, setIntegral_indicator measurableSet_Iic, Set.Ioi_inter_Iic, ← intervalIntegral.integral_of_le zero_le_one]
      --> ⊢ ∫ (x : ℝ) in 0..1, x ^ 2 = 1 / 3
      norm_num
    rw [(polar0 _).1, ← this, ← radial_measure, ← integral_prod_mul]
    --> ⊢ ∫ (p : ↑Sph × ↑(Set.Ioi 0)), f (‖↑p.2 • ↑p.1‖⁻¹ • ↑p.2 • ↑p.1) * g ‖↑p.2 • ↑p.1‖ ∂σ0.prod (Measure.volumeIoiPow 2) = ∫ (z : ↑Sph × ↑(Set.Ioi 0)), f ↑z.1 * g ↑z.2 ∂σ0.prod (Measure.volumeIoiPow 2)
    congr 1; ext ⟨x, r, hr⟩
    --> x : ↑Sph;  r : ℝ;  hr : r ∈ Set.Ioi 0
    --> ⊢ f (‖↑(x, ⟨r, hr⟩).2 • ↑(x, ⟨r, hr⟩).1‖⁻¹ • ↑(x, ⟨r, hr⟩).2 • ↑(x, ⟨r, hr⟩).1) * g ‖↑(x, ⟨r, hr⟩).2 • ↑(x, ⟨r, hr⟩).1‖ = f ↑(x, ⟨r, hr⟩).1 * g ↑(x, ⟨r, hr⟩).2
    have hr : 0 < r := hr
    --> ⊢ f (‖↑(x, ⟨r, hr✝⟩).2 • ↑(x, ⟨r, hr✝⟩).1‖⁻¹ • ↑(x, ⟨r, hr✝⟩).2 • ↑(x, ⟨r, hr✝⟩).1) * g ‖↑(x, ⟨r, hr✝⟩).2 • ↑(x, ⟨r, hr✝⟩).1‖ = f ↑(x, ⟨r, hr✝⟩).1 * g ↑(x, ⟨r, hr✝⟩).2
    simp [norm_smul, abs_of_pos hr, hr.ne']
  have h := R.measurePreserving.integral_comp R.toHomeomorph.measurableEmbedding fun x => f (‖x‖⁻¹ • x) * g ‖x‖
  --> h : ∫ (x : Space), f (‖R x‖⁻¹ • R x) * g ‖R x‖ ∂volume = ∫ (y : Space), f (‖y‖⁻¹ • y) * g ‖y‖ ∂volume
  have h2 := key fun x => f (R x)
  --> h2 : ∫ (x : Space), f (R (‖x‖⁻¹ • x)) * g ‖x‖ = (∫ (x : ↑Sph), f (R ↑x) ∂σ0) * (1 / 3)
  simp only [LinearIsometryEquiv.norm_map, map_smul] at h h2
  --> h : ∫ (x : Space), f (‖x‖⁻¹ • R x) * g ‖x‖ ∂volume = ∫ (y : Space), f (‖y‖⁻¹ • y) * g ‖y‖ ∂volume
  --> h2 : ∫ (x : Space), f (‖x‖⁻¹ • R x) * g ‖x‖ = (∫ (x : ↑Sph), f (R ↑x) ∂σ0) * (1 / 3)
  unfold av; congr 1; /-> ⊢ ∫ (x : ↑Sph), (fun x => f (R x)) ↑x ∂σ0 = ∫ (x : ↑Sph), f ↑x ∂σ0 -/ linarith [key f]

def ee (k : Fin 3) : Space := EuclideanSpace.single k 1
lemma dot3 (a x : Space) : ⟪a, x⟫ = a 0 * x 0 + a 1 * x 1 + a 2 * x 2 := by
  simp [PiLp.inner_apply, Fin.sum_univ_three, mul_comm]
lemma norm3 (x : Space) : ‖x‖ ^ 2 = x 0 ^ 2 + x 1 ^ 2 + x 2 ^ 2 := by
  rw [← real_inner_self_eq_norm_sq, dot3]; ring
/-- The generator of rotations about axis `k`. -/
def rot (k : Fin 3) : Space →L[ℝ] Space :=
  (EuclideanSpace.proj (k + 1) : Space →L[ℝ] ℝ).smulRight (ee (k + 2)) - (EuclideanSpace.proj (k + 2) : Space →L[ℝ] ℝ).smulRight (ee (k + 1))
def J (k : Fin 3) (u : Space → ℝ) (x : Space) : ℝ := fderiv ℝ u x (rot k x)
lemma J_cont {u : Space → ℝ} (h : ContDiff ℝ 1 u) (k) : Continuous (J k u) :=
  (h.continuous_fderiv one_ne_zero).clm_apply (rot k).continuous

lemma av_J {u : Space → ℝ} (h : ContDiff ℝ 1 u) (k) : av (J k u) = 0 := by
  let R (t : ℝ) : Space →L[ℝ] Space := 1 + Real.sin t • rot k + (1 - Real.cos t) • (rot k * rot k)
  have hR t x : R t x = x + Real.sin t • rot k x + (1 - Real.cos t) • rot k (rot k x) := rfl
  have hn t x : ‖R t x‖ = ‖x‖ := by
    rw [← sq_eq_sq₀ (norm_nonneg _) (norm_nonneg _), norm3, norm3, hR]
    --> ⊢ (x + Real.sin t • (rot k) x + (1 - Real.cos t) • (rot k) ((rot k) x)).ofLp 0 ^ 2 + (x + Real.sin t • (rot k) x + (1 - Real.cos t) • (rot k) ((rot k) x)).ofLp 1 ^ 2 + (x + Real.sin t • (rot k) x + (1 - Real.cos t) • (rot k) ((rot k) x)).ofLp 2 ^ 2 = x.ofLp 0 ^ 2 + x.ofLp 1 ^ 2 + x.ofLp 2 ^ 2
    have := Real.sin_sq t
    --> this : Real.sin t ^ 2 = 1 - Real.cos t ^ 2
    fin_cases k <;> simp [rot, ee] <;> grind
  have e t : av (fun x => u (R t x)) = av u :=
    av_rot ((⟨(R t).toLinearMap, hn t⟩ : Space →ₗᵢ[ℝ] Space).toLinearIsometryEquiv rfl) u
  have hc := h.continuous_fderiv one_ne_zero
  --> hc : Continuous (fderiv ℝ u)
  have d := av_deriv (F := fun t x => u (R t x))
    (G := fun t x => fderiv ℝ u (R t x) (Real.cos t • rot k x + Real.sin t • rot k (rot k x)))
    (fun t => h.continuous.comp (R t).continuous) (by simp only [hR]; fun_prop) (fun t x => by
      --> t : ℝ;  x : Space
      --> ⊢ HasDerivAt (fun x_1 => u ((R x_1) x)) ((fderiv ℝ u ((R t) x)) (Real.cos t • (rot k) x + Real.sin t • (rot k) ((rot k) x))) t
      refine (h.differentiable one_ne_zero _).hasFDerivAt.comp_hasDerivAt t ?_
      --> ⊢ HasDerivAt (fun x_1 => (R x_1) x) (Real.cos t • (rot k) x + Real.sin t • (rot k) ((rot k) x)) t
      simpa [hR] using (((Real.hasDerivAt_sin t).smul_const (rot k x)).const_add x).fun_add
        (((Real.hasDerivAt_cos t).const_sub 1).smul_const (rot k (rot k x)))) 0
  --> d : HasDerivAt (fun t => av fun x => u ((R t) x)) (av fun x => (fderiv ℝ u ((R 0) x)) (Real.cos 0 • (rot k) x + Real.sin 0 • (rot k) ((rot k) x))) 0
  simp only [e] at d
  --> d : HasDerivAt (fun t => av u) … 0
  unfold J
  --> ⊢ (av fun x => (fderiv ℝ u x) ((rot k) x)) = 0
  simpa [hR] using d.unique (hasDerivAt_const _ _)

lemma grad_split (L : Space →L[ℝ] ℝ) {x : Space} (hx : ‖x‖ = 1) :
    ∑ k, L (ee k) ^ 2 = L x ^ 2 + ∑ k, L (rot k x) ^ 2 := by
  have h : L x = L (x 0 • ee 0 + x 1 • ee 1 + x 2 • ee 2) := by
    congr 1; ext i; /-> i : Fin 3  ⊢ x.ofLp i = (x.ofLp 0 • ee 0 + x.ofLp 1 • ee 1 + x.ofLp 2 • ee 2).ofLp i -/ fin_cases i <;> simp [ee]
  have n := norm3 x
  --> n : ‖x‖ ^ 2 = x.ofLp 0 ^ 2 + x.ofLp 1 ^ 2 + x.ofLp 2 ^ 2
  rw [hx] at n
  --> n : 1 ^ 2 = x.ofLp 0 ^ 2 + x.ofLp 1 ^ 2 + x.ofLp 2 ^ 2
  rw [h]; simp [Fin.sum_univ_three, rot]; /-> ⊢ L (ee 0) ^ 2 + L (ee 1) ^ 2 + L (ee 2) ^ 2 = (x.ofLp 0 * L (ee 0) + x.ofLp 1 * L (ee 1) + x.ofLp 2 * L (ee 2)) ^ 2 + ((x.ofLp 1 * L (ee 2) - x.ofLp 2 * L (ee 1)) ^ 2 + (x.ofLp 2 * L (ee 0) - x.ofLp 0 * L (ee 2)) ^ 2 + (x.ofLp 0 * L (ee 1) - x.ofLp 1 * L (ee 0)) ^ 2) -/ linear_combination (L (ee 0) ^ 2 + L (ee 1) ^ 2 + L (ee 2) ^ 2) * n

open Polynomial in
def Pp : ℕ → ℝ[X]
  | 0 => 1
  | n + 1 => X * Pp n - C (n + 1 : ℝ)⁻¹ * ((1 - X ^ 2) * derivative (Pp n))
/-- The Legendre polynomials. -/
def P (n : ℕ) (t : ℝ) : ℝ := (Pp n).eval t
@[fun_prop] lemma P_cont (n) : Continuous (P n) := (Pp n).continuous
@[simp] lemma P_zero (t) : P 0 t = 1 := by simp [P, Pp]
@[simp] lemma P_one (n) : P n 1 = 1 := by induction n <;> simp_all [P, Pp]

open Polynomial in
lemma Pp_ode (n : ℕ) : (1 - X ^ 2) * derivative (derivative (Pp n)) - 2 * X * derivative (Pp n) + (n : ℝ[X]) * (n + 1 : ℝ[X]) * Pp n = 0 ∧
    derivative (Pp (n + 1)) = X * derivative (Pp n) + (n + 1 : ℝ[X]) * Pp n := by
  have hc (n : ℕ) : C (n + 1 : ℝ)⁻¹ * (n + 1 : ℝ[X]) = 1 := by
    rw [show (n + 1 : ℝ[X]) = C (n + 1 : ℝ) by simp, ← C_mul, inv_mul_cancel₀ (by positivity), C_1]
  have A (n : ℕ) (h : (1 - X ^ 2) * derivative (derivative (Pp n)) - 2 * X * derivative (Pp n) + (n : ℝ[X]) * (n + 1 : ℝ[X]) * Pp n = 0) :
      derivative (Pp (n + 1)) = X * derivative (Pp n) + (n + 1 : ℝ[X]) * Pp n := by
    simp only [Pp, derivative_sub, derivative_mul, derivative_C, derivative_X, derivative_one, pow_two]
    --> ⊢ 1 * Pp n + X * derivative (Pp n) - (0 * ((1 - X * X) * derivative (Pp n)) + C (↑n + 1)⁻¹ * ((0 - (1 * X + X * 1)) * derivative (Pp n) + (1 - X * X) * derivative (derivative (Pp n)))) = …
    linear_combination (-C (n + 1 : ℝ)⁻¹) * h + (n : ℝ[X]) * Pp n * hc n
  refine (fun h => ⟨h, A n h⟩) ?_
  --> ⊢ (1 - X ^ 2) * derivative (derivative (Pp n)) - 2 * X * derivative (Pp n) + ↑n * (↑n + 1) * Pp n = 0
  induction n with
  --> ⊢ (1 - X ^ 2) * derivative (derivative (Pp 0)) - 2 * X * derivative (Pp 0) + ↑0 * (↑0 + 1) * Pp 0 = 0
  | zero => simp [Pp]
  | succ n ih =>
    --> ih : (1 - X ^ 2) * derivative (derivative (Pp n)) - 2 * X * derivative (Pp n) + ↑n * (↑n + 1) * Pp n = 0
    --> ⊢ (1 - X ^ 2) * derivative (derivative (Pp (n + 1))) - 2 * X * derivative (Pp (n + 1)) + ↑(n + 1) * (↑(n + 1) + 1) * Pp (n + 1) = 0
    rw [A n ih]
    --> ⊢ (1 - X ^ 2) * derivative (X * derivative (Pp n) + (↑n + 1) * Pp n) - 2 * X * (X * derivative (Pp n) + (↑n + 1) * Pp n) + … = 0
    simp only [Pp, derivative_add, derivative_mul, derivative_natCast, derivative_X, derivative_one, Nat.cast_succ]
    --> ⊢ (1 - X ^ 2) * (1 * derivative (Pp n) + X * derivative (derivative (Pp n)) + ((0 + 0) * Pp n + (↑n + 1) * derivative (Pp n))) - … + (↑n + 1) * (↑n + 1 + 1) * (X * Pp n - C (↑n + 1)⁻¹ * ((1 - X ^ 2) * derivative (Pp n))) = 0
    linear_combination X * ih - (n + 2 : ℝ[X]) * (1 - X ^ 2) * derivative (Pp n) * hc n

lemma P_rec (n : ℕ) (t : ℝ) : (2 * n + 1) * t * P n t = (n + 1) * P (n + 1) t + n * P (n - 1) t := by
  rcases n with _ | n
  --> ⊢ (2 * ↑0 + 1) * t * P 0 t = (↑0 + 1) * P (0 + 1) t + ↑0 * P (0 - 1) t
  · simp [P, Pp]
  --> ⊢ (2 * ↑(n + 1) + 1) * t * P (n + 1) t = (↑(n + 1) + 1) * P (n + 1 + 1) t + ↑(n + 1) * P (n + 1 - 1) t
  unfold P
  --> ⊢ (2 * ↑(n + 1) + 1) * t * Polynomial.eval t (Pp (n + 1)) = (↑(n + 1) + 1) * Polynomial.eval t (Pp (n + 1 + 1)) + ↑(n + 1) * Polynomial.eval t (Pp (n + 1 - 1))
  rw [Pp.eq_2 (n + 1), (Pp_ode n).2]
  --> ⊢ … = (↑(n + 1) + 1) * Polynomial.eval t (Polynomial.X * Pp (n + 1) - Polynomial.C (↑(n + 1) + 1)⁻¹ * ((1 - Polynomial.X ^ 2) * (Polynomial.X * Polynomial.derivative (Pp n) + (↑n + 1) * Pp n))) + …
  simp [Pp]; field_simp; ring

open Polynomial in
lemma Pp_span (p : ℝ[X]) : p ∈ Submodule.span ℝ (Set.range Pp) := by
  have m n : Pp n ∈ Submodule.span ℝ (Set.range Pp) := Submodule.subset_span ⟨n, rfl⟩
  induction p using Polynomial.induction_on with
  --> a : ℝ  ⊢ C a ∈ Submodule.span ℝ (Set.range Pp)
  | C a => simpa [Pp, smul_eq_C_mul] using Submodule.smul_mem _ a (m 0)
  --> q : ℝ[X];  hp : p ∈ Submodule.span ℝ (Set.range Pp);  hq : q ∈ Submodule.span ℝ (Set.range Pp)
  --> ⊢ p + q ∈ Submodule.span ℝ (Set.range Pp)
  | add p q hp hq => exact add_mem hp hq
  | monomial n a h =>
    --> n : ℕ;  a : ℝ;  h : C a * X ^ n ∈ Submodule.span ℝ (Set.range Pp)
    --> ⊢ C a * X ^ (n + 1) ∈ Submodule.span ℝ (Set.range Pp)
    rw [pow_succ, ← mul_assoc]; generalize C a * X ^ n = q at h
    --> q : ℝ[X];  h : q ∈ Submodule.span ℝ (Set.range Pp)  ⊢ q * X ∈ Submodule.span ℝ (Set.range Pp)
    induction h using Submodule.span_induction with
    | mem x h =>
      --> x : ℝ[X];  h : x ∈ Set.range Pp  ⊢ x * X ∈ Submodule.span ℝ (Set.range Pp)
      obtain ⟨l, rfl⟩ := h
      --> l : ℕ  ⊢ Pp l * X ∈ Submodule.span ℝ (Set.range Pp)
      rw [← Submodule.smul_mem_iff _ (show (2 * l + 1 : ℝ) ≠ 0 by positivity)]
      --> ⊢ (2 * ↑l + 1) • (Pp l * X) ∈ Submodule.span ℝ (Set.range Pp)
      convert add_mem (Submodule.smul_mem _ (l + 1 : ℝ) (m (l + 1))) (Submodule.smul_mem _ (l : ℝ) (m (l - 1))) using 1
      --> ⊢ (2 * ↑l + 1) • (Pp l * X) = (↑l + 1) • Pp (l + 1) + ↑l • Pp (l - 1)
      refine Polynomial.funext fun t => ?_
      --> t : ℝ  ⊢ eval t ((2 * ↑l + 1) • (Pp l * X)) = eval t ((↑l + 1) • Pp (l + 1) + ↑l • Pp (l - 1))
      have := P_rec l t; unfold P at this
      --> this : (2 * ↑l + 1) * t * eval t (Pp l) = (↑l + 1) * eval t (Pp (l + 1)) + ↑l * eval t (Pp (l - 1))
      simp only [eval_smul, eval_mul, eval_X, eval_add, smul_eq_mul]; /-> ⊢ (2 * ↑l + 1) * (eval t (Pp l) * t) = (↑l + 1) * eval t (Pp (l + 1)) + ↑l * eval t (Pp (l - 1)) -/ linarith
    --> ⊢ 0 * X ∈ Submodule.span ℝ (Set.range Pp)
    | zero => simp
    --> x y : ℝ[X];  hx✝ : x ∈ Submodule.span ℝ (Set.range Pp);  hy✝ : y ∈ Submodule.span ℝ (Set.range Pp)
    --> a : x * X ∈ Submodule.span ℝ (Set.range Pp);  b : y * X ∈ Submodule.span ℝ (Set.range Pp)
    --> ⊢ (x + y) * X ∈ Submodule.span ℝ (Set.range Pp)
    | add x y _ _ a b => rw [add_mul]; /-> ⊢ x * X + y * X ∈ Submodule.span ℝ (Set.range Pp) -/ exact add_mem a b
    --> c : ℝ;  x : ℝ[X];  hx✝ : x ∈ Submodule.span ℝ (Set.range Pp)
    --> a : x * X ∈ Submodule.span ℝ (Set.range Pp)  ⊢ c • x * X ∈ Submodule.span ℝ (Set.range Pp)
    | smul c x _ a => rw [smul_mul_assoc]; /-> ⊢ c • (x * X) ∈ Submodule.span ℝ (Set.range Pp) -/ exact Submodule.smul_mem _ _ a

lemma zonal_diff (p : Polynomial ℝ) (a : Space) : ContDiff ℝ 1 fun x => p.eval ⟪a, x⟫ :=
  (p.contDiff_aeval (𝕜 := ℝ) 1).comp (innerSL ℝ a).contDiff
lemma zonal_deriv (p : Polynomial ℝ) (a x : Space) :
    HasFDerivAt (fun x => p.eval ⟪a, x⟫) (p.derivative.eval ⟪a, x⟫ • innerSL ℝ a) x :=
  (p.hasDerivAt _).comp_hasFDerivAt x (innerSL ℝ a).hasFDerivAt

lemma zonal_parts (p : Polynomial ℝ) {a : Space} (ha : ‖a‖ = 1) {u : Space → ℝ} (hu : ContDiff ℝ 1 u) :
    av (fun x => ∑ k, p.eval ⟪a, x⟫ * ⟪a, rot k x⟫ * J k u x) =
    av fun x => (2 * ⟪a, x⟫ * p.eval ⟪a, x⟫ - (1 - ⟪a, x⟫ ^ 2) * p.derivative.eval ⟪a, x⟫) * u x := by
  have d k : ContDiff ℝ 1 fun x => p.eval ⟪a, x⟫ * ⟪a, rot k x⟫ * u x :=
    ((zonal_diff p a).mul ((innerSL ℝ a).comp (rot k)).contDiff).mul hu
  have := hu.continuous; have := J_cont hu
  --> this✝ : Continuous u;  this : ∀ (k : Fin 3), Continuous (J k u)
  have h := av_sum univ fun k => J_cont (d k) k
  --> h : (av fun x => ∑ i, J i (fun x => Polynomial.eval ⟪a, x⟫ p * ⟪a, (rot i) x⟫ * u x) x) = ∑ i, av (J i fun x => Polynomial.eval ⟪a, x⟫ p * ⟪a, (rot i) x⟫ * u x)
  simp only [av_J (d _), sum_const_zero] at h
  --> h : (av fun x => ∑ i, J i (fun x => Polynomial.eval ⟪a, x⟫ p * ⟪a, (rot i) x⟫ * u x) x) = 0
  rw [← sub_eq_zero, ← av_sub (by fun_prop) (by fun_prop), ← h]
  --> ⊢ (av fun x => … - …) = av fun x => ∑ i, J i (fun x => Polynomial.eval ⟪a, x⟫ p * ⟪a, (rot i) x⟫ * u x) x
  refine av_congr fun x hx => ?_
  --> x : Space;  hx : ‖x‖ = 1
  --> ⊢ ∑ k, Polynomial.eval ⟪a, x⟫ p * ⟪a, (rot k) x⟫ * J k u x - (2 * ⟪a, x⟫ * Polynomial.eval ⟪a, x⟫ p - (1 - ⟪a, x⟫ ^ 2) * Polynomial.eval ⟪a, x⟫ (Polynomial.derivative p)) * u x = ∑ i, J i (fun x => Polynomial.eval ⟪a, x⟫ p * ⟪a, (rot i) x⟫ * u x) x
  have e k : J k (fun x => p.eval ⟪a, x⟫ * ⟪a, rot k x⟫ * u x) x = p.eval ⟪a, x⟫ * ⟪a, rot k x⟫ * J k u x +
      u x * (p.eval ⟪a, x⟫ * ⟪a, rot k (rot k x)⟫ + p.derivative.eval ⟪a, x⟫ * ⟪a, rot k x⟫ ^ 2) := by
    have q : HasFDerivAt (fun x => ⟪a, rot k x⟫) _ x := ((innerSL ℝ a).comp (rot k)).hasFDerivAt
    --> q : HasFDerivAt (fun x => ⟪a, (rot k) x⟫) ((innerSL ℝ) a ∘SL rot k) x
    rw [J, (((zonal_deriv p a x).fun_mul q).fun_mul (hu.differentiable one_ne_zero x).hasFDerivAt).fderiv]
    --> ⊢ ((Polynomial.eval ⟪a, x⟫ p * ⟪a, (rot k) x⟫) • fderiv ℝ u x + u x • (Polynomial.eval ⟪a, x⟫ p • (innerSL ℝ) a ∘SL rot k + ⟪a, (rot k) x⟫ • … • (innerSL ℝ) a)) ((rot k) x) = Polynomial.eval ⟪a, x⟫ p * ⟪a, (rot k) x⟫ * J k u x + u x * (Polynomial.eval ⟪a, x⟫ p * ⟪a, (rot k) ((rot k) x)⟫ + Polynomial.eval ⟪a, x⟫ (Polynomial.derivative p) * ⟪a, (rot k) x⟫ ^ 2)
    simp [J]; /-> ⊢ u x * (Polynomial.eval ⟪a, x⟫ p * ⟪a, (rot k) ((rot k) x)⟫) + u x * (⟪a, (rot k) x⟫ * (… * ⟪a, (rot k) x⟫)) = … -/ ring
  have e1 : ∑ k, ⟪a, rot k (rot k x)⟫ = -2 * ⟪a, x⟫ := by simp [dot3, Fin.sum_univ_three, rot, ee]; /-> ⊢ -(a.ofLp 1 * x.ofLp 1) + -(a.ofLp 2 * x.ofLp 2) + (-(a.ofLp 0 * x.ofLp 0) + -(a.ofLp 2 * x.ofLp 2)) + (-(a.ofLp 0 * x.ofLp 0) + -(a.ofLp 1 * x.ofLp 1)) = -(2 * (a.ofLp 0 * x.ofLp 0 + a.ofLp 1 * x.ofLp 1 + a.ofLp 2 * x.ofLp 2)) -/ ring
  have e2 : ∑ k, ⟪a, rot k x⟫ ^ 2 = ‖a‖ ^ 2 * ‖x‖ ^ 2 - ⟪a, x⟫ ^ 2 := by simp [dot3, norm3, Fin.sum_univ_three, rot, ee]; /-> ⊢ (-(a.ofLp 1 * x.ofLp 2) + a.ofLp 2 * x.ofLp 1) ^ 2 + (a.ofLp 0 * x.ofLp 2 + -(a.ofLp 2 * x.ofLp 0)) ^ 2 + (-(a.ofLp 0 * x.ofLp 1) + a.ofLp 1 * x.ofLp 0) ^ 2 = (a.ofLp 0 ^ 2 + a.ofLp 1 ^ 2 + a.ofLp 2 ^ 2) * (x.ofLp 0 ^ 2 + x.ofLp 1 ^ 2 + x.ofLp 2 ^ 2) - (a.ofLp 0 * x.ofLp 0 + a.ofLp 1 * x.ofLp 1 + a.ofLp 2 * x.ofLp 2) ^ 2 -/ ring
  simp only [e, sum_add_distrib, ← mul_sum, e1, e2, ha, hx]; /-> ⊢ … = ∑ k, Polynomial.eval ⟪a, x⟫ p * ⟪a, (rot k) x⟫ * J k u x + u x * (Polynomial.eval ⟪a, x⟫ p * (-2 * ⟪a, x⟫) + Polynomial.eval ⟪a, x⟫ (Polynomial.derivative p) * (1 ^ 2 * 1 ^ 2 - ⟪a, x⟫ ^ 2)) -/ ring

def Dir (u v : Space → ℝ) : ℝ := av fun x => ∑ k, J k u x * J k v x
def ip (u v : Space → ℝ) : ℝ := av fun x => u x * v x
lemma ip_comm (u v) : ip u v = ip v u := by simp only [ip, mul_comm]
lemma Dir_comm (u v) : Dir u v = Dir v u := by simp only [Dir, mul_comm]
/-- An eigenfunction of the squared angular momentum. -/
def Eig (l : ℕ) (Y : Space → ℝ) : Prop := ContDiff ℝ 1 Y ∧ ∀ u, ContDiff ℝ 1 u → Dir Y u = l * (l + 1) * ip Y u

lemma ip_lin {u v w : Space → ℝ} (hu : Continuous u) (hv : Continuous v) (hw : Continuous w) (a b : ℝ) :
    ip (fun x => a * u x + b * v x) w = a * ip u w + b * ip v w :=
  av_lin2 a b (by fun_prop) (by fun_prop) fun x _ => by ring
lemma Dir_lin {u v w : Space → ℝ} (hu : ContDiff ℝ 1 u) (hv : ContDiff ℝ 1 v) (hw : ContDiff ℝ 1 w) (a b : ℝ) :
    Dir (fun x => a * u x + b * v x) w = a * Dir u w + b * Dir v w := by
  have := J_cont hu; have := J_cont hv; have := J_cont hw
  --> this✝¹ : ∀ (k : Fin 3), Continuous (J k u);  this✝ : ∀ (k : Fin 3), Continuous (J k v)
  --> this : ∀ (k : Fin 3), Continuous (J k w)
  refine av_lin2 a b (by fun_prop) (by fun_prop) fun x _ => ?_
  --> x : Space;  x✝ : ‖x‖ = 1
  --> ⊢ ∑ k, J k (fun x => a * u x + b * v x) x * J k w x = a * ∑ k, J k u x * J k w x + b * ∑ k, J k v x * J k w x
  simp only [J]
  --> ⊢ ∑ k, (fderiv ℝ (fun x => a * u x + b * v x) x) ((rot k) x) * (fderiv ℝ w x) ((rot k) x) = a * ∑ k, (fderiv ℝ u x) ((rot k) x) * (fderiv ℝ w x) ((rot k) x) + b * ∑ k, (fderiv ℝ v x) ((rot k) x) * (fderiv ℝ w x) ((rot k) x)
  rw [(((hu.differentiable one_ne_zero x).hasFDerivAt.const_mul a).fun_add ((hv.differentiable one_ne_zero x).hasFDerivAt.const_mul b)).fderiv]
  --> ⊢ ∑ k, (a • fderiv ℝ u x + b • fderiv ℝ v x) ((rot k) x) * (fderiv ℝ w x) ((rot k) x) = …
  simp [Fin.sum_univ_three]; ring
lemma Eig.lin {l u v} (hu : Eig l u) (hv : Eig l v) (a b : ℝ) : Eig l fun x => a * u x + b * v x := by
  refine ⟨by have := hu.1; have := hv.1; fun_prop, fun w hw => ?_⟩
  --> w : Space → ℝ;  hw : ContDiff ℝ 1 w
  --> ⊢ Dir (fun x => a * u x + b * v x) w = ↑l * (↑l + 1) * ip (fun x => a * u x + b * v x) w
  rw [Dir_lin hu.1 hv.1 hw, ip_lin hu.1.continuous hv.1.continuous hw.continuous, hu.2 w hw, hv.2 w hw]; /-> ⊢ a * (↑l * (↑l + 1) * ip u w) + b * (↑l * (↑l + 1) * ip v w) = ↑l * (↑l + 1) * (a * ip u w + b * ip v w) -/ ring
lemma Eig.orth {l m u v} (hu : Eig l u) (hv : Eig m v) (h : l ≠ m) : ip u v = 0 := by
  have a := hu.2 v hv.1
  --> a : Dir u v = ↑l * (↑l + 1) * ip u v
  rw [Dir_comm, hv.2 u hu.1, ip_comm] at a
  --> a : ↑m * (↑m + 1) * ip u v = ↑l * (↑l + 1) * ip u v
  have : (l - m : ℝ) * (l + m + 1) ≠ 0 := mul_ne_zero (sub_ne_zero.2 (mod_cast h)) (by positivity)
  exact mul_left_cancel₀ this (by linarith)
lemma eig_zonal (l : ℕ) {a : Space} (ha : ‖a‖ = 1) : Eig l fun x => P l ⟪a, x⟫ := by
  refine ⟨zonal_diff _ a, fun u hu => ?_⟩
  --> u : Space → ℝ;  hu : ContDiff ℝ 1 u
  --> ⊢ Dir (fun x => P l ⟪a, x⟫) u = ↑l * (↑l + 1) * ip (fun x => P l ⟪a, x⟫) u
  refine Eq.trans ?_ ((zonal_parts (Pp l).derivative ha hu).trans ?_)
  --> ⊢ Dir (fun x => P l ⟪a, x⟫) u = av fun x => ∑ k, Polynomial.eval ⟪a, x⟫ (Polynomial.derivative (Pp l)) * ⟪a, (rot k) x⟫ * J k u x
  · refine av_congr fun x _ => ?_
    --> x : Space;  x✝ : ‖x‖ = 1  ⊢ ∑ k, J k (fun x => P l ⟪a, x⟫) x * J k u x = …
    simp only [J, P, (zonal_deriv _ a x).fderiv]; /-> ⊢ ∑ k, (… • (innerSL ℝ) a) ((rot k) x) * (fderiv ℝ u x) ((rot k) x) = ∑ k, Polynomial.eval ⟪a, x⟫ (Polynomial.derivative (Pp l)) * ⟪a, (rot k) x⟫ * (fderiv ℝ u x) ((rot k) x) -/ simp
  --> ⊢ (av fun x => (2 * ⟪a, x⟫ * Polynomial.eval ⟪a, x⟫ (Polynomial.derivative (Pp l)) - (1 - ⟪a, x⟫ ^ 2) * Polynomial.eval ⟪a, x⟫ (Polynomial.derivative (Polynomial.derivative (Pp l)))) * u x) = …
  · rw [ip, ← av_mul]; refine av_congr fun x _ => ?_
    --> x : Space;  x✝ : ‖x‖ = 1  ⊢ … = ↑l * (↑l + 1) * (P l ⟪a, x⟫ * u x)
    have := congrArg (Polynomial.eval ⟪a, x⟫) (Pp_ode l).1
    --> this : Polynomial.eval ⟪a, x⟫ ((1 - Polynomial.X ^ 2) * Polynomial.derivative (Polynomial.derivative (Pp l)) - 2 * Polynomial.X * Polynomial.derivative (Pp l) + ↑l * (↑l + 1) * Pp l) = Polynomial.eval ⟪a, x⟫ 0
    simp at this; unfold P; /-> this : (1 - ⟪a, x⟫ ^ 2) * Polynomial.eval ⟪a, x⟫ (Polynomial.derivative (Polynomial.derivative (Pp l))) - 2 * ⟪a, x⟫ * Polynomial.eval ⟪a, x⟫ (Polynomial.derivative (Pp l)) + ↑l * (↑l + 1) * Polynomial.eval ⟪a, x⟫ (Pp l) = 0  ⊢ … = ↑l * (↑l + 1) * (Polynomial.eval ⟪a, x⟫ (Pp l) * u x) -/ linear_combination (-u x) * this

lemma P_norm (l : ℕ) {a : Space} (ha : ‖a‖ = 1) : (2 * l + 1) * ip (fun x => P l ⟪a, x⟫) (fun x => P l ⟪a, x⟫) = 1 := by
  induction l with
  --> ⊢ ((2 * ↑0 + 1) * ip (fun x => P 0 ⟪a, x⟫) fun x => P 0 ⟪a, x⟫) = 1
  | zero => simp [ip]
  | succ l ih =>
    --> ih : ((2 * ↑l + 1) * ip (fun x => P l ⟪a, x⟫) fun x => P l ⟪a, x⟫) = 1
    --> ⊢ ((2 * ↑(l + 1) + 1) * ip (fun x => P (l + 1) ⟪a, x⟫) fun x => P (l + 1) ⟪a, x⟫) = 1
    have k (n m : ℕ) : (2 * n + 1) * av (fun x => ⟪a, x⟫ * (P n ⟪a, x⟫ * P m ⟪a, x⟫)) =
        (n + 1) * ip (fun x => P (n + 1) ⟪a, x⟫) (fun x => P m ⟪a, x⟫) + n * ip (fun x => P (n - 1) ⟪a, x⟫) (fun x => P m ⟪a, x⟫) := by
      rw [← av_mul]; /-> ⊢ (av fun x => (2 * ↑n + 1) * (⟪a, x⟫ * (P n ⟪a, x⟫ * P m ⟪a, x⟫))) = … -/ exact av_lin2 _ _ (by fun_prop) (by fun_prop) fun x _ => by linear_combination P m ⟪a, x⟫ * P_rec n ⟪a, x⟫
    have k1 := k l (l + 1); have k2 := k (l + 1) l
    --> k1 : ((2 * ↑l + 1) * av fun x => ⟪a, x⟫ * (P l ⟪a, x⟫ * P (l + 1) ⟪a, x⟫)) = ((↑l + 1) * ip (fun x => P (l + 1) ⟪a, x⟫) fun x => P (l + 1) ⟪a, x⟫) + ↑l * ip (fun x => P (l - 1) ⟪a, x⟫) fun x => P (l + 1) ⟪a, x⟫
    --> k2 : ((2 * ↑(l + 1) + 1) * av fun x => ⟪a, x⟫ * (P (l + 1) ⟪a, x⟫ * P l ⟪a, x⟫)) = ((↑(l + 1) + 1) * ip (fun x => P (l + 1 + 1) ⟪a, x⟫) fun x => P l ⟪a, x⟫) + ↑(l + 1) * ip (fun x => P (l + 1 - 1) ⟪a, x⟫) fun x => P l ⟪a, x⟫
    rw [(eig_zonal (l - 1) ha).orth (eig_zonal _ ha) (by omega)] at k1
    --> k1 : … = … + ↑l * 0
    rw [(eig_zonal (l + 1 + 1) ha).orth (eig_zonal _ ha) (by omega)] at k2
    --> k2 : … = (↑(l + 1) + 1) * 0 + …
    simp only [mul_comm (P (l + 1) _), Nat.add_sub_cancel] at k2
    --> k2 : ((2 * ↑(l + 1) + 1) * av fun x => ⟪a, x⟫ * (P l ⟪a, x⟫ * P (l + 1) ⟪a, x⟫)) = (↑(l + 1) + 1) * 0 + ↑(l + 1) * ip (fun x => P l ⟪a, x⟫) fun x => P l ⟪a, x⟫
    push_cast at k2 ⊢
    --> k2 : ((2 * (↑l + 1) + 1) * …) = (↑l + 1 + 1) * 0 + (↑l + 1) * …
    --> ⊢ ((2 * (↑l + 1) + 1) * ip (fun x => P (l + 1) ⟪a, x⟫) fun x => P (l + 1) ⟪a, x⟫) = 1
    apply mul_left_cancel₀ (show (l + 1 : ℝ) ≠ 0 by positivity)
    --> ⊢ (↑l + 1) * ((2 * (↑l + 1) + 1) * ip (fun x => P (l + 1) ⟪a, x⟫) fun x => P (l + 1) ⟪a, x⟫) = (↑l + 1) * 1
    linear_combination (-(2 * l + 3 : ℝ)) * k1 + (2 * l + 1 : ℝ) * k2 + (l + 1 : ℝ) * ih

def conv (p : Polynomial ℝ) (u : Space → ℝ) (a : Space) : ℝ := ip (fun x => p.eval ⟪a, x⟫) u
lemma conv_add (p q) {u} (hu : Continuous u) (a) : conv (p + q) u a = conv p u a + conv q u a := by
  simp only [conv, ip, Polynomial.eval_add, add_mul]; /-> ⊢ (av fun x => Polynomial.eval ⟪a, x⟫ p * u x + Polynomial.eval ⟪a, x⟫ q * u x) = (av fun x => Polynomial.eval ⟪a, x⟫ p * u x) + av fun x => Polynomial.eval ⟪a, x⟫ q * u x -/ exact av_add (by fun_prop) (by fun_prop)
lemma conv_smul (c : ℝ) (p u a) : conv (c • p) u a = c * conv p u a := by simp [conv, ip, mul_assoc, av_mul]
def peak (n : ℕ) : Polynomial ℝ := ((n + 1) / 2 ^ n : ℝ) • (1 + .X) ^ n

lemma av_pow (n : ℕ) {a : Space} (ha : ‖a‖ = 1) : av (fun x => (1 + ⟪a, x⟫) ^ n) = 2 ^ n / (n + 1) := by
  induction n with
  --> ⊢ (av fun x => (1 + ⟪a, x⟫) ^ 0) = 2 ^ 0 / (↑0 + 1)
  | zero => simp
  | succ n ih =>
    --> ih : (av fun x => (1 + ⟪a, x⟫) ^ n) = 2 ^ n / (↑n + 1)
    --> ⊢ (av fun x => (1 + ⟪a, x⟫) ^ (n + 1)) = 2 ^ (n + 1) / (↑(n + 1) + 1)
    have h := (zonal_parts ((1 + .X) ^ n) ha (contDiff_const (c := (1:ℝ)))).trans
      (av_lin2 (n + 2) (-2 * (n + 1)) (f := fun x => (1 + ⟪a, x⟫) ^ (n + 1)) (g := fun x => (1 + ⟪a, x⟫) ^ n)
      (by fun_prop) (by fun_prop) fun x _ => by rcases n with _ | n <;> simp [Polynomial.derivative_pow] <;> ring)
    --> h : (av fun x => ∑ k, Polynomial.eval ⟪a, x⟫ ((1 + Polynomial.X) ^ n) * ⟪a, (rot k) x⟫ * J k (fun x => 1) x) = ((↑n + 2) * av fun x => (1 + ⟪a, x⟫) ^ (n + 1)) + -2 * (↑n + 1) * av fun x => (1 + ⟪a, x⟫) ^ n
    simp only [J, fderiv_fun_const, Pi.zero_apply, ContinuousLinearMap.zero_apply, mul_zero, sum_const_zero, av_const, ih] at h
    --> h : 0 = ((↑n + 2) * av fun x => (1 + ⟪a, x⟫) ^ (n + 1)) + -2 * (↑n + 1) * (2 ^ n / (↑n + 1))
    push_cast; field_simp at h ⊢; rw [pow_succ (2:ℝ)]; /-> h : 0 = ((↑n + 2) * av fun x => (1 + ⟪a, x⟫) ^ (n + 1)) + -(2 * 2 ^ n)  ⊢ (av fun x => (1 + ⟪a, x⟫) ^ (n + 1)) * (↑n + 1 + 1) = 2 ^ n * 2 -/ linarith

open Filter in
lemma peak_approx {u : Space → ℝ} (hu : ContDiff ℝ 1 u) {ε : ℝ} (hε : 0 < ε) :
    ∀ᶠ n in atTop, ∀ a, ‖a‖ = 1 → |conv (peak n) u a - u a| < ε := by
  obtain ⟨K, hK⟩ := hu.locallyLipschitz.locallyLipschitzOn.exists_lipschitzOnWith_of_compact (isCompact_sphere (0 : Space) 1)
  --> K : NNReal;  hK : LipschitzOnWith K u (Metric.sphere 0 1)
  have := hu.continuous
  --> this : Continuous u
  obtain ⟨C, hC⟩ : ∃ C : ℝ, ∀ a x : Space, ‖a‖ = 1 → ‖x‖ = 1 → |u x - u a| ≤ ε / 2 + C * (1 - ⟪a, x⟫) := by
    refine ⟨K ^ 2 / ε, fun a x ha hx => (hK.dist_le_mul x (by simpa) a (by simpa)).trans ?_⟩
    --> a x : Space;  ha : ‖a‖ = 1;  hx : ‖x‖ = 1  ⊢ ↑K * dist x a ≤ ε / 2 + ↑K ^ 2 / ε * (1 - ⟪a, x⟫)
    rw [show 1 - ⟪a, x⟫ = dist x a ^ 2 / 2 by rw [dist_comm, dist_eq_norm, norm_sub_sq_real, ha, hx]; /-> ⊢ 1 - ⟪a, x⟫ = (1 ^ 2 - 2 * ⟪a, x⟫ + 1 ^ 2) / 2 -/ ring]
    --> ⊢ ↑K * dist x a ≤ ε / 2 + ↑K ^ 2 / ε * (dist x a ^ 2 / 2)
    field_simp; /-> ⊢ ↑K * dist x a * ε * 2 ≤ ε ^ 2 + ↑K ^ 2 * dist x a ^ 2 -/ nlinarith [sq_nonneg (K * dist x a - ε)]
  filter_upwards [(tendsto_natCast_atTop_atTop (R := ℝ)).eventually_gt_atTop (4 * C / ε)] with n hn a ha
  --> n : ℕ;  hn : 4 * C / ε < ↑n;  a : Space;  ha : ‖a‖ = 1
  rw [div_lt_iff₀ hε] at hn
  --> hn : 4 * C < ↑n * ε
  have k (s : ℝ) (hs : |s| = 1) : s * conv (peak n) u a ≤ s * u a + ε / 2 + 2 * C / (n + 2) := by
    rw [conv, ip, ← av_mul]
    --> ⊢ (av fun x => s * (Polynomial.eval ⟪a, x⟫ (peak n) * u x)) ≤ s * u a + ε / 2 + 2 * C / (↑n + 2)
    refine (av_mono (g := fun x => (n + 1) / 2 ^ n * ((s * u a + ε / 2 + 2 * C) * (1 + ⟪a, x⟫) ^ n - C * (1 + ⟪a, x⟫) ^ (n + 1)))
      (by fun_prop) (by fun_prop) fun x hx => ?_).trans (le_of_eq ?_)
    --> x : Space;  hx : ‖x‖ = 1
    --> ⊢ … ≤ (↑n + 1) / 2 ^ n * ((s * u a + ε / 2 + 2 * C) * (1 + ⟪a, x⟫) ^ n - C * (1 + ⟪a, x⟫) ^ (n + 1))
    · have h1 : 0 ≤ 1 + ⟪a, x⟫ := by linarith [neg_one_le_real_inner_of_norm_eq_one ha hx]
      have h2 := le_abs_self (s * (u x - u a)); rw [abs_mul, hs, one_mul] at h2
      --> h2 : s * (u x - u a) ≤ |u x - u a|
      have := mul_le_mul_of_nonneg_left (h2.trans (hC a x ha hx)) (show 0 ≤ (n + 1) / 2 ^ n * (1 + ⟪a, x⟫) ^ n by positivity)
      --> this : (↑n + 1) / 2 ^ n * (1 + ⟪a, x⟫) ^ n * (s * (u x - u a)) ≤ (↑n + 1) / 2 ^ n * (1 + ⟪a, x⟫) ^ n * (ε / 2 + C * (1 - ⟪a, x⟫))
      simp only [peak, Polynomial.eval_smul, Polynomial.eval_pow, Polynomial.eval_add, Polynomial.eval_one, Polynomial.eval_X, smul_eq_mul, pow_succ]
      --> ⊢ s * ((↑n + 1) / 2 ^ n * (1 + ⟪a, x⟫) ^ n * u x) ≤ (↑n + 1) / 2 ^ n * (… - C * ((1 + ⟪a, x⟫) ^ n * (1 + ⟪a, x⟫)))
      linarith
    --> ⊢ (av fun x => (↑n + 1) / 2 ^ n * ((s * u a + ε / 2 + 2 * C) * (1 + ⟪a, x⟫) ^ n - C * (1 + ⟪a, x⟫) ^ (n + 1))) = s * u a + ε / 2 + 2 * C / (↑n + 2)
    · rw [av_mul, av_sub (by fun_prop) (by fun_prop), av_mul, av_mul, av_pow _ ha, av_pow _ ha]
      --> ⊢ (↑n + 1) / 2 ^ n * ((s * u a + ε / 2 + 2 * C) * (2 ^ n / (↑n + 1)) - C * (2 ^ (n + 1) / (↑(n + 1) + 1))) = s * u a + ε / 2 + 2 * C / (↑n + 2)
      push_cast; field_simp; /-> ⊢ (2 ^ n * (s * u a * 2 + ε + 2 ^ 2 * C) * (↑n + 1 + 1) - (↑n + 1) * 2 * C * 2 ^ (n + 1)) * (↑n + 2) = 2 ^ n * (↑n + 1 + 1) * ((s * u a * 2 + ε) * (↑n + 2) + 2 ^ 2 * C) -/ ring
  have : 2 * C / (n + 2) < ε / 2 := by rw [div_lt_iff₀ (by positivity)]; /-> ⊢ 2 * C < ε / 2 * (↑n + 2) -/ linarith
  rw [abs_lt]; /-> ⊢ -ε < conv (peak n) u a - u a ∧ conv (peak n) u a - u a < ε -/ constructor <;> linarith [k 1 (by simp), k (-1) (by simp)]

lemma Eig.repr {l u} (hu : Eig l u) {a : Space} (ha : ‖a‖ = 1) : (2 * l + 1) * ip (fun x => P l ⟪a, x⟫) u = u a := by
  have T {u : Space → ℝ} (hu : ContDiff ℝ 1 u) : Filter.Tendsto (fun n => conv (peak n) u a) .atTop (nhds (u a)) :=
    Metric.tendsto_nhds.2 fun ε hε => (peak_approx hu hε).mono fun n h => h a ha
  have k p : conv p u a = conv p (fun x => P l ⟪a, x⟫) a * ((2 * l + 1) * ip (fun x => P l ⟪a, x⟫) u) := by
    induction Pp_span p using Submodule.span_induction with
    | mem x h =>
      --> x : Polynomial ℝ;  h : x ∈ Set.range Pp
      --> ⊢ conv x u a = conv x (fun x => P l ⟪a, x⟫) a * ((2 * ↑l + 1) * ip (fun x => P l ⟪a, x⟫) u)
      obtain ⟨m, rfl⟩ := h
      --> m : ℕ
      --> ⊢ conv (Pp m) u a = conv (Pp m) (fun x => P l ⟪a, x⟫) a * ((2 * ↑l + 1) * ip (fun x => P l ⟪a, x⟫) u)
      change ip (fun x => P m ⟪a, x⟫) u = ip (fun x => P m ⟪a, x⟫) _ * _
      --> ⊢ ip (fun x => P m ⟪a, x⟫) u = (ip (fun x => P m ⟪a, x⟫) fun x => P l ⟪a, x⟫) * …
      by_cases h : m = l
      --> h : m = l
      · subst h; /-> hu : Eig m u  ⊢ ip (fun x => P m ⟪a, x⟫) u = (ip (fun x => P m ⟪a, x⟫) fun x => P m ⟪a, x⟫) * ((2 * ↑m + 1) * ip (fun x => P m ⟪a, x⟫) u) -/ linear_combination (-ip (fun x => P m ⟪a, x⟫) u) * P_norm m ha
      --> h : ¬m = l
      · rw [(eig_zonal m ha).orth hu h, (eig_zonal m ha).orth (eig_zonal l ha) h, zero_mul]
    --> ⊢ conv 0 u a = conv 0 (fun x => P l ⟪a, x⟫) a * ((2 * ↑l + 1) * ip (fun x => P l ⟪a, x⟫) u)
    | zero => simp [conv, ip]
    --> x y : Polynomial ℝ;  hx✝ : x ∈ Submodule.span ℝ (Set.range Pp)
    --> hy✝ : y ∈ Submodule.span ℝ (Set.range Pp)
    --> h1 : conv x u a = conv x (fun x => P l ⟪a, x⟫) a * ((2 * ↑l + 1) * ip (fun x => P l ⟪a, x⟫) u)
    --> h2 : conv y u a = conv y (fun x => P l ⟪a, x⟫) a * ((2 * ↑l + 1) * ip (fun x => P l ⟪a, x⟫) u)
    --> ⊢ conv (x + y) u a = conv (x + y) (fun x => P l ⟪a, x⟫) a * ((2 * ↑l + 1) * ip (fun x => P l ⟪a, x⟫) u)
    | add x y _ _ h1 h2 => rw [conv_add _ _ hu.1.continuous, conv_add _ _ (by fun_prop), h1, h2]; /-> ⊢ conv x (fun x => P l ⟪a, x⟫) a * … + conv y (fun x => P l ⟪a, x⟫) a * ((2 * ↑l + 1) * ip (fun x => P l ⟪a, x⟫) u) = (conv x (fun x => P l ⟪a, x⟫) a + conv y (fun x => P l ⟪a, x⟫) a) * ((2 * ↑l + 1) * ip (fun x => P l ⟪a, x⟫) u) -/ ring
    --> c : ℝ;  x : Polynomial ℝ;  hx✝ : x ∈ Submodule.span ℝ (Set.range Pp)
    --> h : conv x u a = conv x (fun x => P l ⟪a, x⟫) a * ((2 * ↑l + 1) * ip (fun x => P l ⟪a, x⟫) u)
    --> ⊢ conv (c • x) u a = conv (c • x) (fun x => P l ⟪a, x⟫) a * ((2 * ↑l + 1) * ip (fun x => P l ⟪a, x⟫) u)
    | smul c x _ h => rw [conv_smul, conv_smul, h]; /-> ⊢ c * (conv x (fun x => P l ⟪a, x⟫) a * …) = c * conv x (fun x => P l ⟪a, x⟫) a * ((2 * ↑l + 1) * ip (fun x => P l ⟪a, x⟫) u) -/ ring
  have h := (T (eig_zonal l ha).1).mul_const ((2 * l + 1) * ip (fun x => P l ⟪a, x⟫) u)
  --> h : Filter.Tendsto (fun x => conv (peak x) (fun x => P l ⟪a, x⟫) a * ((2 * ↑l + 1) * ip (fun x => P l ⟪a, x⟫) u)) Filter.atTop (nhds (P l ⟪a, a⟫ * ((2 * ↑l + 1) * ip (fun x => P l ⟪a, x⟫) u)))
  simp only [← k] at h
  --> h : Filter.Tendsto (fun x => conv (peak x) u a) Filter.atTop …
  simpa [ha] using tendsto_nhds_unique h (T hu.1)

/-- Subtracts a linear combination. -/
def less {ι} (u : Space → ℝ) (s : Finset ι) (c : ι → ℝ) (Y : ι → Space → ℝ) (x : Space) : ℝ := u x - ∑ i ∈ s, c i * Y i x
lemma less_cont {ι u} (s : Finset ι) (c) {Y : ι → Space → ℝ} (hu : Continuous u) (hY : ∀ i, Continuous (Y i)) :
    Continuous (less u s c Y) := by unfold less; /-> ⊢ Continuous fun x => u x - ∑ i ∈ s, c i * Y i x -/ fun_prop
lemma less_cons {ι u} (s : Finset ι) (c) {Y : ι → Space → ℝ} {i} (h : i ∉ s) :
    less u (cons i s h) c Y = fun x => 1 * less u s c Y x + (-c i) * Y i x := by ext x; simp only [less, sum_cons]; /-> x : Space  ⊢ u x - (c i * Y i x + ∑ i ∈ s, c i * Y i x) = 1 * (u x - ∑ i ∈ s, c i * Y i x) + -c i * Y i x -/ ring
@[simp] lemma less_empty {ι u} (c) {Y : ι → Space → ℝ} : less u ∅ c Y = u := by ext; /-> x✝ : Space  ⊢ less u ∅ c Y x✝ = u x✝ -/ simp [less]
lemma ip_less {ι u w} (s : Finset ι) (c) {Y : ι → Space → ℝ} (hu : Continuous u) (hY : ∀ i, Continuous (Y i)) (hw : Continuous w) :
    ip (less u s c Y) w = ip u w - ∑ i ∈ s, c i * ip (Y i) w := by
  induction s using Finset.cons_induction with
  --> ⊢ ip (less u ∅ c Y) w = ip u w - ∑ i ∈ ∅, c i * ip (Y i) w
  | empty => simp
  --> i : ι;  h : i ∉ s;  ih : ip (less u s c Y) w = ip u w - ∑ i ∈ s, c i * ip (Y i) w
  --> ⊢ ip (less u (cons i s h) c Y) w = ip u w - ∑ i ∈ cons i s h, c i * ip (Y i) w
  | cons i s h ih => rw [less_cons, ip_lin (less_cont s c hu hY) (hY i) hw, ih, sum_cons]; /-> ⊢ 1 * (ip u w - ∑ i ∈ s, c i * ip (Y i) w) + -c i * ip (Y i) w = ip u w - (c i * ip (Y i) w + ∑ x ∈ s, c x * ip (Y x) w) -/ ring
lemma less_perp {ι} [DecidableEq ι] {u} {s : Finset ι} {Y : ι → Space → ℝ} (hu : Continuous u) (hY : ∀ i, Continuous (Y i))
    (o : ∀ i ∈ s, ∀ j ∈ s, ip (Y i) (Y j) = if i = j then 1 else 0) :
    (∀ j ∈ s, ip (Y j) (less u s (fun i => ip (Y i) u) Y) = 0) ∧
    ip (less u s (fun i => ip (Y i) u) Y) (less u s (fun i => ip (Y i) u) Y) = ip u u - ∑ i ∈ s, ip (Y i) u ^ 2 := by
  have h : ∀ j ∈ s, ip (Y j) (less u s (fun i => ip (Y i) u) Y) = 0 := fun j hj => by
    --> j : ι;  hj : j ∈ s  ⊢ ip (Y j) (less u s (fun i => ip (Y i) u) Y) = 0
    rw [ip_comm, ip_less _ _ hu hY (hY j), sum_congr rfl fun i hi => by rw [o i hi j hj]]; /-> ⊢ (ip u (Y j) - ∑ i ∈ s, ip (Y i) u * if i = j then 1 else 0) = 0 -/ simp [hj, ip_comm]
  refine ⟨h, ?_⟩
  --> ⊢ ip (less u s (fun i => ip (Y i) u) Y) (less u s (fun i => ip (Y i) u) Y) = ip u u - ∑ i ∈ s, ip (Y i) u ^ 2
  rw [ip_less _ _ hu hY (less_cont _ _ hu hY), sum_eq_zero fun j hj => by rw [h j hj, mul_zero], ip_comm, ip_less _ _ hu hY hu]
  --> ⊢ ip u u - ∑ i ∈ s, ip (Y i) u * ip (Y i) u - 0 = ip u u - ∑ i ∈ s, ip (Y i) u ^ 2
  simp [pow_two]
lemma ip_self (u) : 0 ≤ ip u u := av_nonneg fun _ => mul_self_nonneg _

lemma exists_basis (l : ℕ) : ∃ Y : ℕ → Space → ℝ, (∀ i, Eig l (Y i)) ∧
    (∀ i ∈ range (2 * l + 1), ∀ j ∈ range (2 * l + 1), ip (Y i) (Y j) = if i = j then 1 else 0) ∧
    ∀ a b, ‖a‖ = 1 → ‖b‖ = 1 → ∑ i ∈ range (2 * l + 1), Y i a * Y i b = (2 * l + 1) * P l ⟪a, b⟫ := by
  let G (m : ℕ) (Y : ℕ → Space → ℝ) := (∀ i, Eig l (Y i)) ∧ ∀ i ∈ range m, ∀ j ∈ range m, ip (Y i) (Y j) = if i = j then 1 else 0
  have tr {m Y} (h : G m Y) : av (fun a => ∑ i ∈ range m, Y i a ^ 2) = m := by
    rw [av_sum _ fun i => (h.1 i).1.continuous.fun_pow 2, sum_congr rfl (g := fun _ => 1) fun i hi => by simpa [ip, pow_two] using h.2 i hi i hi]; /-> ⊢ ∑ x ∈ range m, 1 = ↑m -/ simp
  have res {m Y} (h : G m Y) {a : Space} (ha : ‖a‖ = 1) : ∃ R, Eig l R ∧ (∀ j < m, ip (Y j) R = 0) ∧
      ip R R = 2 * l + 1 - ∑ i ∈ range m, Y i a ^ 2 ∧ ∀ b, R b = (2 * l + 1) * P l ⟪a, b⟫ - ∑ i ∈ range m, Y i a * Y i b := by
    let Z := fun x => (2 * l + 1) * P l ⟪a, x⟫
    have hZ : Eig l Z := by simpa using (eig_zonal l ha).lin (eig_zonal l ha) (2 * l + 1) 0
    have r {u} (hu : Eig l u) : ip u Z = u a := by rw [← hu.repr ha, ip_comm]; /-> ⊢ ip Z u = (2 * ↑l + 1) * ip (fun x => P l ⟪a, x⟫) u -/ simp only [ip, Z, mul_assoc, av_mul]
    have p := less_perp hZ.1.continuous (fun i => (h.1 i).1.continuous) h.2
    --> p : (∀ j ∈ range m, ip (Y j) (less Z (range m) (fun i => ip (Y i) Z) Y) = 0) ∧ ip (less Z (range m) (fun i => ip (Y i) Z) Y) (less Z (range m) (fun i => ip (Y i) Z) Y) = ip Z Z - ∑ i ∈ range m, ip (Y i) Z ^ 2
    simp only [r (h.1 _), r hZ] at p
    --> p : (∀ j ∈ range m, ip (Y j) (less Z (range m) (fun i => Y i a) Y) = 0) ∧ ip (less Z (range m) (fun i => Y i a) Y) (less Z (range m) (fun i => Y i a) Y) = Z a - ∑ x ∈ range m, Y x a ^ 2
    refine ⟨less Z (range m) (fun i => Y i a) Y, ?_, by simpa using p.1, by simpa [Z, ha] using p.2, fun _ => rfl⟩
    --> ⊢ Eig l (less Z (range m) (fun i => Y i a) Y)
    induction range m using Finset.cons_induction with
    --> ⊢ Eig l (less Z ∅ (fun i => Y i a) Y)
    | empty => simpa
    --> i : ℕ;  s : Finset ℕ;  h✝ : i ∉ s;  ih : Eig l (less Z s (fun i => Y i a) Y)
    --> ⊢ Eig l (less Z (cons i s h✝) (fun i => Y i a) Y)
    | cons i s _ ih => rw [less_cons]; /-> ⊢ Eig l fun x => 1 * less Z s (fun i => Y i a) Y x + -Y i a * Y i x -/ exact ih.lin (h.1 i) _ _
  have cY {m Y} (h : G m Y) : Continuous fun a => ∑ i ∈ range m, Y i a ^ 2 := by
    have := fun i => (h.1 i).1.continuous; /-> this : ∀ (i : ℕ), Continuous (Y i) -/ fun_prop
  have ext {m Y} (h : G m Y) {a : Space} (ha : ‖a‖ = 1) (lt : ∑ i ∈ range m, Y i a ^ 2 < 2 * l + 1) : ∃ Y, G (m + 1) Y := by
    obtain ⟨R, e, o, n, -⟩ := res h ha
    --> R : Space → ℝ;  e : Eig l R;  o : ∀ j < m, ip (Y j) R = 0
    --> n : ip R R = 2 * ↑l + 1 - ∑ i ∈ range m, Y i a ^ 2
    have pos : 0 < ip R R := by linarith
    let R' := fun x => (√(ip R R))⁻¹ * R x
    have s u : ip R' u = (√(ip R R))⁻¹ * ip u R := by rw [ip_comm u]; /-> ⊢ ip R' u = (√(ip R R))⁻¹ * ip R u -/ simp only [ip, R', mul_assoc, av_mul]
    refine ⟨fun i => if i = m then R' else Y i, fun i => ?_, fun i hi j hj => ?_⟩
    --> i : ℕ  ⊢ Eig l ((fun i => if i = m then R' else Y i) i)
    · dsimp only; split_ifs; /-> h✝ : i = m  ⊢ Eig l R' -/ exacts [by simpa using e.lin e (√(ip R R))⁻¹ 0, h.1 i]
    --> i : ℕ;  hi : i ∈ range (m + 1);  j : ℕ;  hj : j ∈ range (m + 1)
    --> ⊢ ip ((fun i => if i = m then R' else Y i) i) ((fun i => if i = m then R' else Y i) j) = if i = j then 1 else 0
    rw [mem_range] at hi hj
    --> hi : i < m + 1;  hj : j < m + 1
    by_cases a : i = m <;> by_cases b : j = m <;> simp only [a, b, if_true, if_false]
    --> ha : ‖a✝‖ = 1;  lt : ∑ i ∈ range m, Y i a✝ ^ 2 < 2 * ↑l + 1
    --> n : ip R R = 2 * ↑l + 1 - ∑ i ∈ range m, Y i a✝ ^ 2;  a : i = m;  b : j = m  ⊢ ip R' R' = 1
    · rw [s, s]; field_simp; /-> ⊢ ip R R = √(ip R R) ^ 2 -/ rw [Real.sq_sqrt pos.le]
    --> ha : ‖a✝‖ = 1;  lt : ∑ i ∈ range m, Y i a✝ ^ 2 < 2 * ↑l + 1
    --> n : ip R R = 2 * ↑l + 1 - ∑ i ∈ range m, Y i a✝ ^ 2;  a : i = m;  b : ¬j = m
    --> ⊢ ip R' (Y j) = if m = j then 1 else 0
    · rw [s, o j (by omega)]; /-> ⊢ (√(ip R R))⁻¹ * 0 = if m = j then 1 else 0 -/ simp [Ne.symm b]
    --> ha : ‖a✝‖ = 1;  lt : ∑ i ∈ range m, Y i a✝ ^ 2 < 2 * ↑l + 1
    --> n : ip R R = 2 * ↑l + 1 - ∑ i ∈ range m, Y i a✝ ^ 2;  a : ¬i = m;  b : j = m  ⊢ ip (Y i) R' = 0
    · rw [ip_comm, s, o i (by omega)]; /-> ⊢ (√(ip R R))⁻¹ * 0 = 0 -/ simp
    --> ha : ‖a✝‖ = 1;  lt : ∑ i ∈ range m, Y i a✝ ^ 2 < 2 * ↑l + 1
    --> n : ip R R = 2 * ↑l + 1 - ∑ i ∈ range m, Y i a✝ ^ 2;  a : ¬i = m;  b : ¬j = m
    --> ⊢ ip (Y i) (Y j) = if i = j then 1 else 0
    · exact h.2 i (mem_range.2 (by omega)) j (mem_range.2 (by omega))
  have ex m (hm : m ≤ 2 * l + 1) : ∃ Y, G m Y := by
    induction m with
    --> hm : 0 ≤ 2 * l + 1  ⊢ ∃ Y, G 0 Y
    | zero => exact ⟨fun _ => _, fun _ => eig_zonal l (a := ee 0) (by simp [ee]), by simp⟩
    | succ m ih =>
      --> ih : m ≤ 2 * l + 1 → ∃ Y, G m Y;  hm : m + 1 ≤ 2 * l + 1  ⊢ ∃ Y, G (m + 1) Y
      obtain ⟨Y, h⟩ := ih (by omega)
      --> Y : ℕ → Space → ℝ;  h : G m Y
      by_contra c
      --> c : ¬∃ Y, G (m + 1) Y  ⊢ False
      have := av_mono continuous_const (cY h) fun a ha => not_lt.1 fun lt => c (ext h ha lt)
      --> this : (av fun x => 2 * ↑l + 1) ≤ av fun a => ∑ i ∈ range m, Y i a ^ 2
      rw [tr h, av_const] at this; norm_cast at this; /-> this : 2 * l + 1 ≤ m -/ omega
  obtain ⟨Y, h⟩ := ex _ le_rfl
  --> Y : ℕ → Space → ℝ;  h : G (2 * l + 1) Y
  refine ⟨Y, h.1, h.2, fun a b ha hb => ?_⟩
  --> a b : Space;  ha : ‖a‖ = 1;  hb : ‖b‖ = 1
  obtain ⟨R, e, -, n, v⟩ := res h ha
  --> R : Space → ℝ;  e : Eig l R;  n : ip R R = 2 * ↑l + 1 - ∑ i ∈ range (2 * l + 1), Y i a ^ 2
  --> v : ∀ (b : Space), R b = (2 * ↑l + 1) * P l ⟪a, b⟫ - ∑ i ∈ range (2 * l + 1), Y i a * Y i b
  have z : ip R R = 0 := by
    refine le_antisymm (not_lt.1 fun c => ?_) (ip_self R)
    --> c : 0 < ip R R  ⊢ False
    obtain ⟨Y', h'⟩ := ext h ha (by linarith)
    --> Y' : ℕ → Space → ℝ;  h' : G (2 * l + 1 + 1) Y'
    have := av_mono (g := fun _ => 2 * l + 1) (cY h') continuous_const fun a ha => by
      --> ha✝ : ‖a✝‖ = 1;  n : ip R R = 2 * ↑l + 1 - ∑ i ∈ range (2 * l + 1), Y i a✝ ^ 2
      --> v : ∀ (b : Space), R b = (2 * ↑l + 1) * P l ⟪a✝, b⟫ - ∑ i ∈ range (2 * l + 1), Y i a✝ * Y i b
      --> ⊢ ∑ i ∈ range (2 * l + 1 + 1), Y' i a ^ 2 ≤ 2 * ↑l + 1
      obtain ⟨R, -, -, n, -⟩ := res h' ha; /-> e : Eig l R✝;  n✝ : ip R✝ R✝ = 2 * ↑l + 1 - ∑ i ∈ range (2 * l + 1), Y i a✝ ^ 2;  v : ∀ (b : Space), R✝ b = (2 * ↑l + 1) * P l ⟪a✝, b⟫ - ∑ i ∈ range (2 * l + 1), Y i a✝ * Y i b;  c : 0 < ip R✝ R✝;  n : ip R R = 2 * ↑l + 1 - ∑ i ∈ range (2 * l + 1 + 1), Y' i a ^ 2 -/ linarith [ip_self R]
    --> this : (av fun a => ∑ i ∈ range (2 * l + 1 + 1), Y' i a ^ 2) ≤ av fun x => 2 * ↑l + 1
    rw [tr h', av_const] at this; norm_cast at this; /-> this : 2 * l + 1 + 1 ≤ 2 * l + 1 -/ omega
  have p := (less_perp e.1.continuous (fun i => (h.1 i).1.continuous) h.2).2
  --> p : ip (less R (range (2 * l + 1)) (fun i => ip (Y i) R) Y) (less R (range (2 * l + 1)) (fun i => ip (Y i) R) Y) = ip R R - ∑ i ∈ range (2 * l + 1), ip (Y i) R ^ 2
  have : ip (fun x => P l ⟪b, x⟫) R = 0 := by
    have c1 := e.1.continuous; have c2 := (eig_zonal l hb).1.continuous
    --> c1 : Continuous R;  c2 : Continuous fun x => P l ⟪b, x⟫
    generalize (fun x => P l ⟪b, x⟫) = Z at c2
    --> Z : Space → ℝ;  c2 : Continuous Z  ⊢ ip Z R = 0
    have := discrim_le_zero (a := 0) (b := 2 * ip Z R) (c := ip Z Z) fun t => by
      --> t : ℝ  ⊢ 0 ≤ 0 * (t * t) + 2 * ip Z R * t + ip Z Z
      have q := ip_self fun x => t * R x + 1 * Z x
      --> q : 0 ≤ ip (fun x => t * R x + 1 * Z x) fun x => t * R x + 1 * Z x
      rw [ip_lin c1 c2 (by fun_prop), ip_comm R, ip_comm Z, ip_lin c1 c2 c1, ip_lin c1 c2 c2, z, ip_comm R] at q; /-> q : 0 ≤ t * (t * 0 + 1 * ip Z R) + 1 * (t * ip Z R + 1 * ip Z Z) -/ linarith
    --> this : discrim 0 (2 * ip Z R) (ip Z Z) ≤ 0
    simpa [discrim] using this
  have q := e.repr hb
  --> q : (2 * ↑l + 1) * ip (fun x => P l ⟪b, x⟫) R = R b
  rw [this, v] at q; /-> q : (2 * ↑l + 1) * 0 = (2 * ↑l + 1) * P l ⟪a, b⟫ - ∑ i ∈ range (2 * l + 1), Y i a * Y i b -/ linarith

abbrev Ix := Σ _ : ℕ, ℕ
/-- The pairs `(l, m)` with `l < n`. -/
def II (n : ℕ) : Finset Ix := (range n).sigma fun l => range (2 * l + 1)
lemma mem_II {n a} : a ∈ II n ↔ a.1 < n ∧ a.2 < 2 * a.1 + 1 := by simp only [II, mem_sigma, mem_range]
lemma sum_II (n) (f : ℕ → ℝ) : ∑ a ∈ II n, f a.1 = ∑ l ∈ range n, (2 * l + 1) * f l := by simp [II, sum_sigma]
/-- Real spherical harmonics, orthonormal for the average. -/
def Y (a : Ix) : Space → ℝ := (exists_basis a.1).choose a.2
lemma Y_eig (a : Ix) : Eig a.1 (Y a) := (exists_basis a.1).choose_spec.1 _
@[fun_prop] lemma Y_cont (a : Ix) : Continuous (Y a) := (Y_eig a).1.continuous
lemma Y_orth (n) : ∀ a ∈ II n, ∀ b ∈ II n, ip (Y a) (Y b) = if a = b then 1 else 0 := by
  rintro ⟨l, m⟩ ha ⟨l', m'⟩ hb
  --> l m : ℕ;  ha : ⟨l, m⟩ ∈ II n;  l' m' : ℕ;  hb : ⟨l', m'⟩ ∈ II n
  --> ⊢ ip (Y ⟨l, m⟩) (Y ⟨l', m'⟩) = if ⟨l, m⟩ = ⟨l', m'⟩ then 1 else 0
  by_cases h : l = l'
  --> h : l = l'
  · subst h; /-> hb : ⟨l, m'⟩ ∈ II n  ⊢ ip (Y ⟨l, m⟩) (Y ⟨l, m'⟩) = if ⟨l, m⟩ = ⟨l, m'⟩ then 1 else 0 -/ simpa [Y] using (exists_basis l).choose_spec.2.1 m (mem_sigma.1 ha).2 m' (mem_sigma.1 hb).2
  --> h : ¬l = l'
  · rw [(Y_eig ⟨l, m⟩).orth (Y_eig ⟨l', m'⟩) h]; /-> ⊢ 0 = if ⟨l, m⟩ = ⟨l', m'⟩ then 1 else 0 -/ simp [h]
lemma Y_add (l : ℕ) {a b : Space} (ha : ‖a‖ = 1) (hb : ‖b‖ = 1) :
    ∑ m ∈ range (2 * l + 1), Y ⟨l, m⟩ a * Y ⟨l, m⟩ b = (2 * l + 1) * P l ⟪a, b⟫ := (exists_basis l).choose_spec.2.2 a b ha hb
lemma Y_sum (n) (f : ℕ → ℝ) {x y : Space} (hx : ‖x‖ = 1) (hy : ‖y‖ = 1) :
    ∑ a ∈ II n, f a.1 * (Y a x * Y a y) = ∑ l ∈ range n, (2 * l + 1) * f l * P l ⟪x, y⟫ := by
  simp only [II, sum_sigma, ← mul_sum, Y_add _ hx hy]; /-> ⊢ ∑ x_1 ∈ range n, f x_1 * ((2 * ↑x_1 + 1) * P x_1 ⟪x, y⟫) = ∑ l ∈ range n, (2 * ↑l + 1) * f l * P l ⟪x, y⟫ -/ exact sum_congr rfl fun _ _ => by ring
attribute [irreducible] Y

lemma bessel (n) {u} (hu : Continuous u) : ∑ a ∈ II n, ip (Y a) u ^ 2 ≤ ip u u :=
  sub_nonneg.1 ((less_perp hu Y_cont (Y_orth n)).2 ▸ ip_self _)

lemma II_mono {n m} (h : n ≤ m) : II n ⊆ II m := fun a ha => by rw [mem_II] at *; /-> ha : a.fst < n ∧ a.snd < 2 * a.fst + 1  ⊢ a.fst < m ∧ a.snd < 2 * a.fst + 1 -/ omega

open Filter in
lemma parseval {u : Space → ℝ} (hu : ContDiff ℝ 1 u) {ε : ℝ} (hε : 0 < ε) :
    ∀ᶠ n in atTop, ip u u - ∑ a ∈ II n, ip (Y a) u ^ 2 ≤ ε := by
  have hc := hu.continuous
  --> hc : Continuous u
  have k p : ∀ᶠ n in atTop, ∃ c : Ix → ℝ, ∀ x, ‖x‖ = 1 → conv p u x = ∑ a ∈ II n, c a * Y a x := by
    induction Pp_span p using Submodule.span_induction with
    | mem x h =>
      --> x : Polynomial ℝ;  h : x ∈ Set.range Pp
      --> ⊢ ∀ᶠ (n : ℕ) in atTop, ∃ c, ∀ (x_1 : Space), ‖x_1‖ = 1 → conv x u x_1 = ∑ a ∈ II n, c a * Y a x_1
      obtain ⟨l, rfl⟩ := h
      --> l : ℕ  ⊢ ∀ᶠ (n : ℕ) in atTop, ∃ c, ∀ (x : Space), ‖x‖ = 1 → conv (Pp l) u x = ∑ a ∈ II n, c a * Y a x
      filter_upwards [eventually_gt_atTop l] with n hn
      --> n : ℕ;  hn : l < n
      refine ⟨fun a => (if a.1 = l then (2 * l + 1 : ℝ)⁻¹ else 0) * ip (Y a) u, fun x hx => ?_⟩
      --> x : Space;  hx : ‖x‖ = 1
      --> ⊢ conv (Pp l) u x = ∑ a ∈ II n, (fun a => (if a.fst = l then (2 * ↑l + 1)⁻¹ else 0) * ip (Y a) u) a * Y a x
      simp only [mul_right_comm _ (ip _ _)]
      --> ⊢ conv (Pp l) u x = ∑ x_1 ∈ II n, (if x_1.fst = l then (2 * ↑l + 1)⁻¹ else 0) * Y x_1 x * ip (Y x_1) u
      unfold conv ip
      --> ⊢ (av fun x_1 => (fun x_2 => Polynomial.eval ⟪x, x_2⟫ (Pp l)) x_1 * u x_1) = ∑ x_1 ∈ II n, … * av fun x => Y x_1 x * u x
      refine av_lin (II n) _ (f := fun a y => Y a y * u y) (by fun_prop) fun y hy => ?_
      --> y : Space;  hy : ‖y‖ = 1
      --> ⊢ (fun x_1 => Polynomial.eval ⟪x, x_1⟫ (Pp l)) y * u y = ∑ i ∈ II n, (if i.fst = l then (2 * ↑l + 1)⁻¹ else 0) * Y i x * (Y i y * u y)
      have := Y_sum n (fun k => if k = l then (2 * l + 1 : ℝ)⁻¹ else 0) hx hy
      --> this : ∑ a ∈ II n, (if a.fst = l then (2 * ↑l + 1)⁻¹ else 0) * (Y a x * Y a y) = ∑ l_1 ∈ range n, ((2 * ↑l_1 + 1) * if l_1 = l then (2 * ↑l + 1)⁻¹ else 0) * P l_1 ⟪x, y⟫
      simp only [← mul_assoc] at this
      --> this : ∑ x_1 ∈ II n, (if x_1.fst = l then (2 * ↑l + 1)⁻¹ else 0) * Y x_1 x * Y x_1 y = …
      simp only [← mul_assoc, ← sum_mul, this]; /-> ⊢ Polynomial.eval ⟪x, y⟫ (Pp l) * u y = (∑ l_1 ∈ range n, ((2 * ↑l_1 + 1) * if l_1 = l then (2 * ↑l + 1)⁻¹ else 0) * P l_1 ⟪x, y⟫) * u y -/ simp [hn, P, show (2 * l + 1 : ℝ) ≠ 0 by positivity]
    --> ⊢ ∀ᶠ (n : ℕ) in atTop, ∃ c, ∀ (x : Space), ‖x‖ = 1 → conv 0 u x = ∑ a ∈ II n, c a * Y a x
    | zero => exact .of_forall fun n => ⟨0, by simp [conv, ip]⟩
    | add x y _ _ h1 h2 =>
      --> x y : Polynomial ℝ;  hx✝ : x ∈ Submodule.span ℝ (Set.range Pp)
      --> hy✝ : y ∈ Submodule.span ℝ (Set.range Pp)
      --> h1 : ∀ᶠ (n : ℕ) in atTop, ∃ c, ∀ (x_1 : Space), ‖x_1‖ = 1 → conv x u x_1 = ∑ a ∈ II n, c a * Y a x_1
      --> h2 : ∀ᶠ (n : ℕ) in atTop, ∃ c, ∀ (x : Space), ‖x‖ = 1 → conv y u x = ∑ a ∈ II n, c a * Y a x
      --> ⊢ ∀ᶠ (n : ℕ) in atTop, ∃ c, ∀ (x_1 : Space), ‖x_1‖ = 1 → conv (x + y) u x_1 = ∑ a ∈ II n, c a * Y a x_1
      filter_upwards [h1, h2] with n ⟨c, h⟩ ⟨d, k⟩
      --> n : ℕ;  c : Ix → ℝ;  h : ∀ (x_1 : Space), ‖x_1‖ = 1 → conv x u x_1 = ∑ a ∈ II n, c a * Y a x_1
      --> d : Ix → ℝ;  k : ∀ (x : Space), ‖x‖ = 1 → conv y u x = ∑ a ∈ II n, d a * Y a x
      exact ⟨c + d, fun x hx => by simp [conv_add _ _ hc, h x hx, k x hx, add_mul, sum_add_distrib]⟩
    | smul t x _ h =>
      --> t : ℝ;  x : Polynomial ℝ;  hx✝ : x ∈ Submodule.span ℝ (Set.range Pp)
      --> h : ∀ᶠ (n : ℕ) in atTop, ∃ c, ∀ (x_1 : Space), ‖x_1‖ = 1 → conv x u x_1 = ∑ a ∈ II n, c a * Y a x_1
      --> ⊢ ∀ᶠ (n : ℕ) in atTop, ∃ c, ∀ (x_1 : Space), ‖x_1‖ = 1 → conv (t • x) u x_1 = ∑ a ∈ II n, c a * Y a x_1
      filter_upwards [h] with n ⟨c, h⟩
      --> n : ℕ;  c : Ix → ℝ;  h : ∀ (x_1 : Space), ‖x_1‖ = 1 → conv x u x_1 = ∑ a ∈ II n, c a * Y a x_1
      exact ⟨t • c, fun x hx => by simp [conv_smul, h x hx, mul_sum, mul_assoc]⟩
  obtain ⟨m, hm⟩ := (peak_approx hu (Real.sqrt_pos.2 hε)).exists
  --> m : ℕ;  hm : ∀ (a : Space), ‖a‖ = 1 → |conv (peak m) u a - u a| < √ε
  filter_upwards [k (peak m)] with n ⟨c, h⟩
  --> n : ℕ;  c : Ix → ℝ;  h : ∀ (x : Space), ‖x‖ = 1 → conv (peak m) u x = ∑ a ∈ II n, c a * Y a x
  have cl := less_cont (II n) c hc Y_cont
  --> cl : Continuous (less u (II n) c Y)
  have h1 : ip (less u (II n) c Y) (less u (II n) c Y) ≤ ε := by
    rw [← av_const ε]; refine av_mono (by fun_prop) continuous_const fun x hx => ?_
    --> x : Space;  hx : ‖x‖ = 1  ⊢ less u (II n) c Y x * less u (II n) c Y x ≤ ε
    have := abs_lt.1 (hm x hx)
    --> this : -√ε < conv (peak m) u x - u x ∧ conv (peak m) u x - u x < √ε
    simp only [less, ← h x hx]; /-> ⊢ (u x - conv (peak m) u x) * (u x - conv (peak m) u x) ≤ ε -/ nlinarith [Real.sq_sqrt hε.le]
  rw [ip_less _ _ hc Y_cont cl, ip_comm, ip_less _ _ hc Y_cont hc, sub_sub, ← sum_add_distrib] at h1
  --> h1 : ip u u - ∑ x ∈ II n, (c x * ip (Y x) u + c x * ip (Y x) (less u (II n) c Y)) ≤ ε
  refine le_trans (sub_le_sub_left (sum_le_sum fun j hj => ?_) _) h1
  --> j : Ix;  hj : j ∈ II n  ⊢ c j * ip (Y j) u + c j * ip (Y j) (less u (II n) c Y) ≤ ip (Y j) u ^ 2
  rw [ip_comm _ (less _ _ _ _), ip_less _ _ hc Y_cont (Y_cont j), sum_congr rfl fun i hi => by rw [Y_orth n i hi j hj]]
  --> ⊢ c j * ip (Y j) u + c j * (ip u (Y j) - ∑ i ∈ II n, c i * if i = j then 1 else 0) ≤ ip (Y j) u ^ 2
  simp [hj, ip_comm u]; /-> ⊢ c j * ip (Y j) u + c j * (ip (Y j) u - c j) ≤ ip (Y j) u ^ 2 -/ nlinarith [sq_nonneg (c j - ip (Y j) u)]

/-- The angular kinetic energy, with all the waves from `n` on taken together. -/
lemma angular (n : ℕ) {u : Space → ℝ} (hu : ContDiff ℝ 1 u) :
    ∑ a ∈ II n, a.1 * (a.1 + 1) * ip (Y a) u ^ 2 + n * (n + 1) * (ip u u - ∑ a ∈ II n, ip (Y a) u ^ 2) ≤ Dir u u := by
  have B m : ∑ a ∈ II m, a.1 * (a.1 + 1) * ip (Y a) u ^ 2 ≤ Dir u u := by
    have d a := (Y_eig a).1
    --> d : ∀ (a : Ix), ContDiff ℝ 1 (Y a)
    have k s (hs : s ⊆ II m) : Dir (less u s (fun a => ip (Y a) u) Y) (less u s (fun a => ip (Y a) u) Y) =
        Dir u u - ∑ a ∈ s, a.1 * (a.1 + 1) * ip (Y a) u ^ 2 := by
      induction s using Finset.cons_induction with
      --> hs : ∅ ⊆ II m
      --> ⊢ Dir (less u ∅ (fun a => ip (Y a) u) Y) (less u ∅ (fun a => ip (Y a) u) Y) = Dir u u - ∑ a ∈ ∅, …
      | empty => simp
      | cons i s h ih =>
        --> i : Ix;  h : i ∉ s
        --> ih : s ⊆ II m → Dir (less u s (fun a => ip (Y a) u) Y) (less u s (fun a => ip (Y a) u) Y) = Dir u u - ∑ a ∈ s, ↑a.fst * (↑a.fst + 1) * ip (Y a) u ^ 2
        --> hs : cons i s h ⊆ II m
        --> ⊢ Dir (less u (cons i s h) (fun a => ip (Y a) u) Y) (less u (cons i s h) (fun a => ip (Y a) u) Y) = Dir u u - ∑ a ∈ cons i s h, …
        rw [cons_subset] at hs
        --> hs : i ∈ II m ∧ s ⊆ II m
        have dl : ContDiff ℝ 1 (less u s (fun a => ip (Y a) u) Y) := by unfold less; /-> ⊢ ContDiff ℝ 1 fun x => u x - ∑ i ∈ s, (fun a => ip (Y a) u) i * Y i x -/ fun_prop
        have o : ip (Y i) (less u s (fun a => ip (Y a) u) Y) = ip (Y i) u := by
          rw [ip_comm, ip_less _ _ hu.continuous Y_cont (Y_cont i), sum_congr rfl fun j hj => by rw [Y_orth m j (hs.2 hj) i hs.1]]
          --> ⊢ (ip u (Y i) - ∑ j ∈ s, ip (Y j) u * if j = i then 1 else 0) = ip (Y i) u
          simp [h, ip_comm]
        rw [less_cons, Dir_lin dl (d i) (by fun_prop), Dir_comm, Dir_comm (Y i), Dir_lin dl (d i) dl, Dir_lin dl (d i) (d i), ih hs.2,
          Dir_comm (less _ _ _ _), (Y_eig i).2 _ dl, (Y_eig i).2 _ (d i), o, Y_orth m i hs.1 i hs.1, sum_cons, if_pos rfl]
        --> ⊢ 1 * (1 * (Dir u u - ∑ a ∈ s, …) + -ip (Y i) u * (↑i.fst * (↑i.fst + 1) * ip (Y i) u)) + -ip (Y i) u * (1 * (↑i.fst * (↑i.fst + 1) * ip (Y i) u) + -ip (Y i) u * (↑i.fst * (↑i.fst + 1) * 1)) = Dir u u - (↑i.fst * (↑i.fst + 1) * ip (Y i) u ^ 2 + ∑ x ∈ s, ↑x.fst * (↑x.fst + 1) * ip (Y x) u ^ 2)
        ring
    exact sub_nonneg.1 (k _ subset_rfl ▸ av_nonneg fun _ => sum_nonneg fun _ _ => mul_self_nonneg _)
  refine le_of_forall_pos_le_add fun ε hε => ?_
  --> ε : ℝ;  hε : 0 < ε  ⊢ … ≤ Dir u u + ε
  obtain ⟨m, h, hm⟩ := ((parseval hu (show 0 < ε / (n * (n + 1) + 1) by positivity)).and (Filter.eventually_ge_atTop n)).exists
  --> m : ℕ;  h : ip u u - ∑ a ∈ II m, ip (Y a) u ^ 2 ≤ ε / (↑n * (↑n + 1) + 1);  hm : n ≤ m
  rw [le_div_iff₀ (by positivity)] at h
  --> h : (ip u u - ∑ a ∈ II m, ip (Y a) u ^ 2) * (↑n * (↑n + 1) + 1) ≤ ε
  have := sum_le_sum_of_subset_of_nonneg (f := fun a : Ix => (a.1 * (a.1 + 1) - n * (n + 1)) * ip (Y a) u ^ 2) (II_mono hm) fun a h1 h2 => by
    --> a : Ix;  h1 : a ∈ II m;  h2 : a ∉ II n
    --> ⊢ 0 ≤ (↑a.fst * (↑a.fst + 1) - ↑n * (↑n + 1)) * ip (Y a) u ^ 2
    have : n ≤ a.1 := by rw [mem_II] at *; /-> h1 : a.fst < m ∧ a.snd < 2 * a.fst + 1;  h2 : ¬(a.fst < n ∧ a.snd < 2 * a.fst + 1) -/ omega
    exact mul_nonneg (sub_nonneg.2 (by gcongr)) (sq_nonneg _)
  --> this : ∑ i ∈ II n, (↑i.fst * (↑i.fst + 1) - ↑n * (↑n + 1)) * ip (Y i) u ^ 2 ≤ ∑ i ∈ II m, (↑i.fst * (↑i.fst + 1) - ↑n * (↑n + 1)) * ip (Y i) u ^ 2
  simp only [sub_mul, sum_sub_distrib, ← mul_sum] at this
  --> this : ∑ x ∈ II n, ↑x.fst * (↑x.fst + 1) * ip (Y x) u ^ 2 - ↑n * (↑n + 1) * ∑ i ∈ II n, ip (Y i) u ^ 2 ≤ ∑ x ∈ II m, ↑x.fst * (↑x.fst + 1) * ip (Y x) u ^ 2 - ↑n * (↑n + 1) * ∑ i ∈ II m, ip (Y i) u ^ 2
  linarith [B m, bessel m hu.continuous]

end SC
end

/-! ## Bounded functions of compact support, quadratic forms and grids -/
noncomputable section
namespace SC
open MeasureTheory Finset

section
variable {X : Type*} [TopologicalSpace X] [MeasurableSpace X] {f g : X → ℝ}
structure Nice (f : X → ℝ) : Prop where
  meas : Measurable f
  supp : HasCompactSupport f
  bdd : ∃ C, ∀ x, |f x| ≤ C
lemma Nice.zero : Nice fun _ : X => (0 : ℝ) := ⟨measurable_const, .zero, 0, by simp⟩
lemma Nice.add (hf : Nice f) (hg : Nice g) : Nice fun x => f x + g x := by
  obtain ⟨a, ha⟩ := hf.bdd; obtain ⟨b, hb⟩ := hg.bdd
  --> a : ℝ;  ha : ∀ (x : X), |f x| ≤ a;  b : ℝ;  hb : ∀ (x : X), |g x| ≤ b
  exact ⟨hf.meas.add hg.meas, hf.supp.add hg.supp, a + b, fun x => (abs_add_le _ _).trans (add_le_add (ha x) (hb x))⟩
lemma Nice.bdd_mul (hf : Nice f) (hm : Measurable g) (hg : ∃ C, ∀ x ∈ tsupport f, |g x| ≤ C) : Nice fun x => g x * f x := by
  obtain ⟨a, ha⟩ := hf.bdd; obtain ⟨b, hb⟩ := hg
  --> a : ℝ;  ha : ∀ (x : X), |f x| ≤ a;  b : ℝ;  hb : ∀ x ∈ tsupport f, |g x| ≤ b
  refine ⟨hm.mul hf.meas, hf.supp.mul_left, |b| * |a|, fun x => ?_⟩
  --> x : X  ⊢ |g x * f x| ≤ |b| * |a|
  by_cases h : x ∈ tsupport f
  --> h : x ∈ tsupport f
  · rw [abs_mul]; /-> ⊢ |g x| * |f x| ≤ |b| * |a| -/ exact mul_le_mul ((hb x h).trans (le_abs_self _)) ((ha x).trans (le_abs_self _)) (abs_nonneg _) (abs_nonneg _)
  --> h : x ∉ tsupport f
  · rw [image_eq_zero_of_notMem_tsupport h]; simp; /-> ⊢ 0 ≤ |b| * |a| -/ positivity
lemma Nice.mul (hf : Nice f) (hg : Nice g) : Nice fun x => f x * g x :=
  hg.bdd_mul hf.meas (hf.bdd.imp fun _ h x _ => h x)
lemma Nice.const_mul (hf : Nice f) (c : ℝ) : Nice fun x => c * f x := hf.bdd_mul measurable_const ⟨|c|, fun _ _ => le_rfl⟩
variable (X) in
/-- The space of bounded measurable functions of compact support. -/
def Fn : Submodule ℝ (X → ℝ) where
  carrier := {f | Nice f}
  add_mem' := Nice.add
  zero_mem' := Nice.zero
  smul_mem' c _ h := Nice.const_mul h c
lemma nice (f : Fn X) : Nice f.1 := f.2
lemma Nice.sum {ι} (s : Finset ι) {f : ι → X → ℝ} (h : ∀ i ∈ s, Nice (f i)) : Nice fun x => ∑ i ∈ s, f i x := by
  rw [← Finset.sum_fn]; exact (Fn X).sum_mem h
variable [OpensMeasurableSpace X]
lemma Nice.cont_mul (hf : Nice f) (hg : Continuous g) : Nice fun x => g x * f x :=
  hf.bdd_mul hg.measurable (IsCompact.exists_bound_of_continuousOn hf.supp hg.continuousOn)
lemma Nice.mul_cont (hf : Nice f) (hg : Continuous g) : Nice fun x => f x * g x := by
  simpa only [mul_comm] using hf.cont_mul hg
lemma Nice.of_cont (h : Continuous f) (s : HasCompactSupport f) : Nice f := ⟨h.measurable, s, h.bounded_above_of_compact_support s⟩
lemma Nice.memLp {μ : Measure X} [IsFiniteMeasureOnCompacts μ] (hf : Nice f) (p) : MemLp f p μ := by
  obtain ⟨a, ha⟩ := hf.bdd
  --> a : ℝ;  ha : ∀ (x : X), |f x| ≤ a
  exact hf.supp.memLp_of_bound hf.meas.aestronglyMeasurable a (.of_forall ha)
lemma Nice.int {μ : Measure X} [IsFiniteMeasureOnCompacts μ] (hf : Nice f) : Integrable f μ :=
  memLp_one_iff_integrable.1 (hf.memLp 1)
end

/-- `f` is integrable, with integral `v`. -/
def HasInt {X : Type*} [MeasurableSpace X] (μ : Measure X) (f : X → ℝ) (v : ℝ) : Prop := Integrable f μ ∧ ∫ x, f x ∂μ = v
section
variable {X : Type*} [MeasurableSpace X] {μ : Measure X} {f g : X → ℝ} {a b : ℝ}
lemma hasInt (h : Integrable f μ) : HasInt μ f (∫ x, f x ∂μ) := ⟨h, rfl⟩
lemma HasInt.add (hf : HasInt μ f a) (hg : HasInt μ g b) : HasInt μ (fun x => f x + g x) (a + b) :=
  ⟨hf.1.add hg.1, by rw [integral_add hf.1 hg.1, hf.2, hg.2]⟩
lemma HasInt.sub (hf : HasInt μ f a) (hg : HasInt μ g b) : HasInt μ (fun x => f x - g x) (a - b) :=
  ⟨hf.1.sub hg.1, by rw [integral_sub hf.1 hg.1, hf.2, hg.2]⟩
lemma HasInt.mul (hf : HasInt μ f a) (c : ℝ) : HasInt μ (fun x => c * f x) (c * a) :=
  ⟨hf.1.const_mul c, by rw [integral_const_mul, hf.2]⟩
lemma HasInt.sum {ι} (s : Finset ι) {f : ι → X → ℝ} {a : ι → ℝ} (h : ∀ i ∈ s, HasInt μ (f i) (a i)) :
    HasInt μ (fun x => ∑ i ∈ s, f i x) (∑ i ∈ s, a i) := …  -- left out, as it's much like another proof
lemma HasInt.le_ae (hf : HasInt μ f a) (hg : HasInt μ g b) (h : ∀ᵐ x ∂μ, f x ≤ g x) : a ≤ b :=
  hf.2 ▸ hg.2 ▸ integral_mono_ae hf.1 hg.1 h
lemma HasInt.le (hf : HasInt μ f a) (hg : HasInt μ g b) (h : ∀ x, f x ≤ g x) : a ≤ b := hf.le_ae hg (.of_forall h)
lemma HasInt.le_on {s} (hf : HasInt (μ.restrict s) f a) (hg : HasInt (μ.restrict s) g b) (hs : MeasurableSet s) (h : ∀ x ∈ s, f x ≤ g x) : a ≤ b :=
  hf.le_ae hg (ae_restrict_of_forall_mem hs h)
lemma HasInt.nonneg (hf : HasInt μ f a) (h : ∀ x, 0 ≤ f x) : 0 ≤ a := hf.2 ▸ integral_nonneg h
lemma HasInt.congr (hf : HasInt μ f a) (h : ∀ x, g x = f x) (e : b = a) : HasInt μ g b := by rwa [funext h, e]
lemma HasInt.eq (hf : HasInt μ f a) (h : ∀ x, g x = f x) : ∫ x, g x ∂μ = a := (hf.congr h rfl).2
lemma HasInt.cs {c} (hf : HasInt μ (fun x => f x ^ 2) a) (hg : HasInt μ (fun x => g x ^ 2) b) (h : HasInt μ (fun x => f x * g x) c) :
    c ^ 2 ≤ a * b := by
  have := discrim_le_zero (a := a) (b := 2 * c) (c := b) fun t => by
    have := (((hf.mul (t * t)).add (h.mul (2 * t))).add hg).nonneg fun x => by nlinarith [sq_nonneg (t * f x + g x)]
    linarith
  unfold discrim at this; linarith
end

/-- A bilinear form. -/
def bil (n : ℕ) (M : ℕ → ℕ → ℝ) (x y : ℕ → ℝ) : ℝ := ∑ i ∈ range n, ∑ j ∈ range n, x i * M i j * y j

lemma psd_factor {n : ℕ} {M : ℕ → ℕ → ℝ} (s : ∀ i j, M i j = M j i) (p : ∀ x, 0 ≤ bil n M x x) :
    ∃ (m : ℕ) (z : Fin m → ℕ → ℝ), ∀ i < n, ∀ j < n, M i j = ∑ k, z k i * z k j := by
  have : (Matrix.of fun i j : Fin n => M i j).PosSemidef := by
    refine .of_dotProduct_mulVec_nonneg (by ext i j; exact s _ _) fun x => ?_
    --> x : Fin n → ℝ  ⊢ 0 ≤ star x ⬝ᵥ (Matrix.of fun i j => M ↑i ↑j).mulVec x
    simpa [bil, sum_range, dotProduct, Matrix.mulVec, mul_sum, mul_assoc] using p fun i => if h : i < n then x ⟨i, h⟩ else 0
  obtain ⟨m, z, h⟩ := Matrix.posSemidef_iff_eq_sum_vecMulVec.1 this
  --> m : ℕ;  z : Fin m → Fin n → ℝ
  --> h : (Matrix.of fun i j => M ↑i ↑j) = ∑ i, Matrix.vecMulVec (z i) (star (z i))
  refine ⟨m, fun k i => if h : i < n then z k ⟨i, h⟩ else 0, fun i hi j hj => ?_⟩
  --> i : ℕ;  hi : i < n;  j : ℕ;  hj : j < n
  --> ⊢ M i j = ∑ k, (fun k i => if h : i < n then z k ⟨i, h⟩ else 0) k i * (fun k i => if h : i < n then z k ⟨i, h⟩ else 0) k j
  simpa [hi, hj, Matrix.sum_apply, Matrix.vecMulVec] using congrFun₂ h ⟨i, hi⟩ ⟨j, hj⟩

lemma crossing (p : ℕ → Prop) {n : ℕ} (a : p 0) (b : ¬p n) : ∃ i < n, p i ∧ ¬p (i + 1) := by
  induction n with
  | zero => exact (b a).elim
  | succ n ih =>
    by_cases h : p n
    · exact ⟨n, by omega, h, b⟩
    · obtain ⟨i, hi, h⟩ := ih h; exact ⟨i, by omega, h⟩
lemma grid_mono {s : ℕ → ℝ} {n : ℕ} (h : ∀ i < n, s i < s (i + 1)) {i j : ℕ} (a : i ≤ j) (b : j ≤ n) : s i ≤ s j := by
  induction j, a using Nat.le_induction with
  | base => rfl
  | succ j _ ih => exact (ih (by omega)).trans (h j b).le

lemma HasInt.union {f : ℝ → ℝ} {s t u : Set ℝ} {a b : ℝ} (h : HasInt (volume.restrict s) f a) (k : HasInt (volume.restrict t) f b)
    (d : Disjoint s t) (m : MeasurableSet t) (e : s ∪ t = u) : HasInt (volume.restrict u) f (a + b) := by
  subst e; /-> ⊢ HasInt (volume.restrict (s ∪ t)) f (a + b) -/ exact ⟨IntegrableOn.union h.1 k.1, by rw [setIntegral_union d m h.1 k.1, h.2, k.2]⟩
lemma HasInt.grid {s : ℕ → ℝ} {n : ℕ} (hs : ∀ i < n, s i < s (i + 1)) {f : ℝ → ℝ} {v : ℕ → ℝ}
    (h : ∀ i < n, HasInt (volume.restrict (Set.Ioc (s i) (s (i + 1)))) f (v i)) :
    HasInt (volume.restrict (Set.Ioc (s 0) (s n))) f (∑ i ∈ range n, v i) := by
  induction n with
  --> hs : ∀ i < 0, s i < s (i + 1)
  --> h : ∀ i < 0, HasInt (volume.restrict (Set.Ioc (s i) (s (i + 1)))) f (v i)
  --> ⊢ HasInt (volume.restrict (Set.Ioc (s 0) (s 0))) f (∑ i ∈ range 0, v i)
  | zero => simp [HasInt]
  | succ n ih =>
    --> ih : (∀ i < n, s i < s (i + 1)) → (∀ i < n, HasInt (volume.restrict (Set.Ioc (s i) (s (i + 1)))) f (v i)) → HasInt (volume.restrict (Set.Ioc (s 0) (s n))) f (∑ i ∈ range n, v i)
    --> hs : ∀ i < n + 1, s i < s (i + 1)
    --> h : ∀ i < n + 1, HasInt (volume.restrict (Set.Ioc (s i) (s (i + 1)))) f (v i)
    --> ⊢ HasInt (volume.restrict (Set.Ioc (s 0) (s (n + 1)))) f (∑ i ∈ range (n + 1), v i)
    rw [sum_range_succ]
    --> ⊢ HasInt (volume.restrict (Set.Ioc (s 0) (s (n + 1)))) f (∑ x ∈ range n, v x + v n)
    exact (ih (fun i _ => hs i (by omega)) fun i _ => h i (by omega)).union (h n (by omega)) (Set.Ioc_disjoint_Ioc_of_le le_rfl) measurableSet_Ioc
      (Set.Ioc_union_Ioc_eq_Ioc (grid_mono hs (by omega) (by omega)) (hs n (by omega)).le)
lemma HasInt.on {f g : ℝ → ℝ} {s : Set ℝ} {a} (h : HasInt (volume.restrict s) f a) (m : MeasurableSet s) (e : ∀ x ∈ s, g x = f x) :
    HasInt (volume.restrict s) g a := ⟨IntegrableOn.congr_fun h.1 (fun x hx => (e x hx).symm) m, (setIntegral_congr_fun m e).trans h.2⟩
lemma cellInt (a b : ℝ) (f : ℝ → ℝ) (h : Continuous f := by fun_prop) :
    HasInt (volume.restrict (Set.Ioc a b)) f (∫ x in Set.Ioc a b, f x) := hasInt h.integrableOn_Ioc
lemma cellFTC {a b : ℝ} (l : a ≤ b) {F f : ℝ → ℝ} (d : ∀ x, HasDerivAt F (f x) x) (h : Continuous f) :
    HasInt (volume.restrict (Set.Ioc a b)) f (F b - F a) :=
  ⟨h.integrableOn_Ioc, by rw [← intervalIntegral.integral_of_le l]; /-> ⊢ ∫ (x : ℝ) in a..b, f x = F b - F a -/ exact intervalIntegral.integral_eq_sub_of_hasDerivAt (fun x _ => d x) (h.intervalIntegrable _ _)⟩
lemma cellCubic {a b : ℝ} (l : a ≤ b) (c0 c1 c2 c3 : ℝ) :
    HasInt (volume.restrict (Set.Ioc a b)) (fun x => c0 + c1 * (x - a) + c2 * (x - a) ^ 2 + c3 * (x - a) ^ 3)
      (c0 * (b - a) + c1 * (b - a) ^ 2 / 2 + c2 * (b - a) ^ 3 / 3 + c3 * (b - a) ^ 4 / 4) := by
  have k (n : ℕ) := cellFTC l (fun x => ((hasDerivAt_id' x).sub_const a).fun_pow n) (by fun_prop)
  --> k : ∀ (n : ℕ), HasInt (volume.restrict (Set.Ioc a b)) (fun x => ↑n * (x - a) ^ (n - 1) * 1) ((b - a) ^ n - (a - a) ^ n)
  exact (((((k 1).mul c0).add ((k 2).mul (c1 / 2))).add ((k 3).mul (c2 / 3))).add ((k 4).mul (c3 / 4))).congr
    (fun x => by push_cast; ring) (by ring)

/-- A vector, shifted by one place and padded with zeros. -/
def pad (n : ℕ) (v : ℕ → ℝ) (a : ℕ) : ℝ := ∑ i ∈ range n, if a = i + 1 then v i else 0
@[simp] lemma pad_zero (n v) : pad n v 0 = 0 := by simp [pad]
@[simp] lemma pad_succ (n v a) : pad n v (a + 1) = if a < n then v a else 0 := by simp [pad]
lemma tri_form (n : ℕ) (c v : ℕ → ℝ) :
    bil n (fun i j => Numerics.tri i j (c i) (c (i + 1))) v v = ∑ a ∈ range (n + 1), c a * (pad n v (a + 1) - pad n v a) ^ 2 := by
  have e a : c a * (pad n v (a + 1) - pad n v a) ^ 2 = pad n v (a + 1) * (c a * (pad n v (a + 1) - pad n v a)) - pad n v a * (c a * (pad n v (a + 1) - pad n v a)) := by ring
  simp only [e, sum_sub_distrib]
  --> ⊢ … = ∑ x ∈ range (n + 1), pad n v (x + 1) * (c x * (pad n v (x + 1) - pad n v x)) - ∑ x ∈ range (n + 1), pad n v x * (c x * (pad n v (x + 1) - pad n v x))
  rw [sum_range_succ, sum_range_succ' _ n, pad_zero, pad_succ n v n, if_neg (lt_irrefl n), zero_mul, zero_mul, add_zero, add_zero, ← sum_sub_distrib]
  --> ⊢ … = ∑ x ∈ range n, (… - pad n v (x + 1) * (c (x + 1) * (pad n v (x + 1 + 1) - pad n v (x + 1))))
  refine sum_congr rfl fun i hi => ?_
  --> i : ℕ;  hi : i ∈ range n
  --> ⊢ ∑ j ∈ range n, v i * … i j * v j = pad n v (i + 1) * (c i * (pad n v (i + 1) - pad n v i)) - pad n v (i + 1) * (c (i + 1) * (pad n v (i + 1 + 1) - pad n v (i + 1)))
  rw [← mul_sub]; nth_rw 1 [pad_succ]; rw [if_pos (mem_range.1 hi)]
  --> ⊢ … = v i * (c i * (pad n v (i + 1) - pad n v i) - c (i + 1) * …)
  simp only [pad, ← sum_sub_distrib, mul_sum]
  --> ⊢ ∑ x ∈ range n, v i * Numerics.tri i x (c i) (c (i + 1)) * v x = ∑ i_1 ∈ range n, v i * (c i * ((if i + 1 = i_1 + 1 then v i_1 else 0) - if i = i_1 + 1 then v i_1 else 0) - c (i + 1) * ((if i + 1 + 1 = i_1 + 1 then v i_1 else 0) - if i + 1 = i_1 + 1 then v i_1 else 0))
  refine sum_congr rfl fun j _ => ?_
  --> j : ℕ;  x✝ : j ∈ range n
  --> ⊢ v i * Numerics.tri i j (c i) (c (i + 1)) * v j = v i * (c i * ((if i + 1 = j + 1 then v j else 0) - if i = j + 1 then v j else 0) - c (i + 1) * ((if i + 1 + 1 = j + 1 then v j else 0) - if i + 1 = j + 1 then v j else 0))
  unfold Numerics.tri; /-> ⊢ (v i * if i = j then c i + c (i + 1) else if i = j + 1 then -c i else if i + 1 = j then -c (i + 1) else 0) * v j = … -/ split_ifs <;> first | omega | ring

end SC
end

/-! ## Coherent states on the line, and the phase-space integral -/
noncomputable section
namespace SC
open MeasureTheory Finset Real
open scoped FourierTransform

lemma plancherel {f : ℝ → ℂ} (h1 : Integrable f) (h2 : MemLp f 2) : HasInt volume (fun ξ => ‖𝓕 f ξ‖ ^ 2) (∫ x, ‖f x‖ ^ 2) := by
  have hc : Continuous (𝓕 f) := VectorFourier.fourierIntegral_continuous continuous_fourierChar continuous_inner h1
  have e : ∀ᵐ x, (𝓕 (h2.toLp f) : Lp ℂ 2 volume) x = 𝓕 f x := by
    refine ae_eq_of_integral_contDiff_smul_eq ((Lp.memLp _).locallyIntegrable one_le_two) hc.locallyIntegrable fun g d s => ?_
    --> g : ℝ → ℝ;  d : ContDiff ℝ (↑⊤) g;  s : HasCompactSupport g
    --> ⊢ ∫ (x : ℝ), g x • ↑↑(𝓕 (MemLp.toLp f h2)) x = ∫ (x : ℝ), g x • 𝓕 f x
    let φ : SchwartzMap ℝ ℂ := (s.comp_left Complex.ofReal_zero).toSchwartzMap (Complex.ofRealCLM.contDiff.comp d)
    have a := congrArg (fun T => T φ) (Lp.fourier_toTemperedDistribution_eq (h2.toLp f))
    --> a : (𝓕 (Lp.toTemperedDistribution (MemLp.toLp f h2))) φ = (Lp.toTemperedDistribution (𝓕 (MemLp.toLp f h2))) φ
    simp only [TemperedDistribution.fourier_apply, Lp.toTemperedDistribution_apply] at a
    --> a : ∫ (x : ℝ), (𝓕 φ) x • ↑↑(MemLp.toLp f h2) x = ∫ (x : ℝ), φ x • ↑↑(𝓕 (MemLp.toLp f h2)) x
    have b := VectorFourier.integral_fourierIntegral_smul_eq_flip (L := innerₗ ℝ) continuous_fourierChar continuous_inner (φ.integrable (μ := volume)) h1
    --> b : ∫ (ξ : ℝ), VectorFourier.fourierIntegral 𝐞 volume (innerₗ ℝ) (⇑φ) ξ • f ξ ∂volume = ∫ (x : ℝ), φ x • VectorFourier.fourierIntegral 𝐞 volume (innerₗ ℝ).flip f x ∂volume
    rw [flip_innerₗ] at b
    --> b : … = ∫ (x : ℝ), φ x • VectorFourier.fourierIntegral 𝐞 volume (innerₗ ℝ) f x ∂volume
    refine a.symm.trans (Eq.trans (integral_congr_ae ?_) b)
    --> ⊢ (fun x => (𝓕 φ) x • ↑↑(MemLp.toLp f h2) x) =ᵐ[volume] fun a => VectorFourier.fourierIntegral 𝐞 volume (innerₗ ℝ) (⇑φ) a • f a
    filter_upwards [h2.coeFn_toLp] with x hx
    --> x : ℝ;  hx : ↑↑(MemLp.toLp f h2) x = f x
    --> ⊢ (𝓕 φ) x • ↑↑(MemLp.toLp f h2) x = VectorFourier.fourierIntegral 𝐞 volume (innerₗ ℝ) (⇑φ) x • f x
    rw [hx]; /-> ⊢ (𝓕 φ) x • f x = VectorFourier.fourierIntegral 𝐞 volume (innerₗ ℝ) (⇑φ) x • f x -/ rfl
  have n (g : Lp ℂ 2 (volume : Measure ℝ)) {k : ℝ → ℂ} (h : ∀ᵐ x, g x = k x) : HasInt volume (fun x => ‖k x‖ ^ 2) (‖g‖ ^ 2) := by
    have h' : (fun x => ‖g x‖ ^ 2) =ᵐ[volume] fun x => ‖k x‖ ^ 2 := h.mono fun x hx => by simp only [hx]
    refine ⟨((memLp_two_iff_integrable_sq_norm (Lp.memLp g).1).1 (Lp.memLp g)).congr h', ?_⟩
    --> ⊢ ∫ (x : ℝ), (fun x => ‖k x‖ ^ 2) x = ‖g‖ ^ 2
    rw [← integral_congr_ae h', ← real_inner_self_eq_norm_sq, L2.inner_def]; /-> ⊢ ∫ (a : ℝ), ‖↑↑g a‖ ^ 2 = ∫ (a : ℝ), inner ℝ (↑↑g a) (↑↑g a) -/ simp only [real_inner_self_eq_norm_sq]
  rw [(n _ h2.coeFn_toLp).2, ← Lp.norm_fourier_eq]; /-> ⊢ HasInt volume (fun ξ => ‖𝓕 f ξ‖ ^ 2) (‖𝓕 (MemLp.toLp f h2)‖ ^ 2) -/ exact n _ e

/-- The squared modulus of the Fourier transform. -/
def power (f : ℝ → ℝ) (p : ℝ) : ℝ := (∫ x, cos (p * x) * f x) ^ 2 + (∫ x, sin (p * x) * f x) ^ 2

lemma power_int {f : ℝ → ℝ} (h : Nice f) : HasInt volume (power f) (2 * π * ∫ x, f x ^ 2) := by
  have k := plancherel (f := fun x => (f x : ℂ)) h.int.ofReal (h.memLp 2).ofReal
  --> k : HasInt volume (fun ξ => ‖𝓕 (fun x => ↑(f x)) ξ‖ ^ 2) (∫ (x : ℝ), ‖↑(f x)‖ ^ 2)
  have e ξ : ‖𝓕 (fun x => (f x : ℂ)) ξ‖ ^ 2 = power f (-2 * π * ξ) := by
    have : 𝓕 (fun x => (f x : ℂ)) ξ = (∫ x, cos (-2 * π * ξ * x) * f x : ℝ) + (∫ x, sin (-2 * π * ξ * x) * f x : ℝ) * Complex.I := by
      rw [fourier_real_eq_integral_exp_smul, ← integral_complex_ofReal, ← integral_complex_ofReal, ← integral_mul_const, ← integral_add]
      --> ⊢ ∫ (v : ℝ), Complex.exp (↑(-2 * π * v * ξ) * Complex.I) • ↑(f v) = ∫ (a : ℝ), ↑(cos (-2 * π * ξ * a) * f a) + ↑(sin (-2 * π * ξ * a) * f a) * Complex.I
      · congr 1; ext x; rw [Complex.exp_mul_I, mul_right_comm _ x]; push_cast; simp only [smul_eq_mul]; /-> x : ℝ  ⊢ (Complex.cos (-2 * ↑π * ↑ξ * ↑x) + Complex.sin (-2 * ↑π * ↑ξ * ↑x) * Complex.I) * ↑(f x) = Complex.cos (-2 * ↑π * ↑ξ * ↑x) * ↑(f x) + Complex.sin (-2 * ↑π * ↑ξ * ↑x) * ↑(f x) * Complex.I -/ ring
      --> ⊢ Integrable (fun x => ↑(cos (-2 * π * ξ * x) * f x)) volume
      · exact (h.cont_mul (by fun_prop)).int.ofReal
      --> ⊢ Integrable (fun a => ↑(sin (-2 * π * ξ * a) * f a) * Complex.I) volume
      · exact (h.cont_mul (by fun_prop)).int.ofReal.mul_const _
    rw [this, Complex.sq_norm, Complex.normSq_add_mul_I, power]
  simp only [e, Complex.norm_real, norm_eq_abs, sq_abs] at k
  --> k : HasInt volume (fun ξ => power f (-2 * π * ξ)) (∫ (x : ℝ), f x ^ 2)
  have p := pi_pos
  --> p : 0 < π
  refine ⟨(integrable_comp_mul_left_iff _ (by linarith)).1 k.1, ?_⟩
  --> ⊢ ∫ (x : ℝ), power f x = 2 * π * ∫ (x : ℝ), f x ^ 2
  rw [← k.2, Measure.integral_comp_mul_left, abs_inv, abs_of_neg (by linarith), smul_eq_mul]; /-> ⊢ ∫ (x : ℝ), power f x = 2 * π * ((-(-2 * π))⁻¹ * ∫ (y : ℝ), power f y) -/ field_simp

/-- A continuous function of compact support, and its right derivative. -/
structure H1 (v w : ℝ → ℝ) : Prop where
  cont : Continuous v
  nv : Nice v
  nw : Nice w
  deriv : ∀ x, HasDerivWithinAt v (w x) (Set.Ioi x) x
lemma H1.mul {v w g g' : ℝ → ℝ} (h : H1 v w) (d : ∀ x, HasDerivAt g (g' x) x) (c : Continuous g') :
    H1 (fun x => g x * v x) fun x => g' x * v x + g x * w x := by
  have : Continuous g := continuous_iff_continuousAt.2 fun x => (d x).continuousAt
  exact ⟨this.mul h.cont, h.nv.cont_mul this, (h.nv.cont_mul c).add (h.nw.cont_mul this), fun x => (d x).hasDerivWithinAt.mul (h.deriv x)⟩
lemma H1.zero {v w : ℝ → ℝ} (h : H1 v w) : ∫ x, w x = 0 := by
  have a := intervalIntegral_tendsto_integral (h.nw.int (μ := volume)) Filter.tendsto_neg_atTop_atBot Filter.tendsto_id
  --> a : Filter.Tendsto (fun i => ∫ (x : ℝ) in -i..id i, w x) Filter.atTop (nhds (∫ (x : ℝ), w x ∂volume))
  have z := h.nv.supp.is_zero_at_infty
  --> z : Filter.Tendsto v (Filter.cocompact ℝ) (nhds 0)
  simp only [intervalIntegral.integral_eq_sub_of_hasDeriv_right h.cont.continuousOn (fun x _ => h.deriv x) h.nw.int.intervalIntegrable] at a
  --> a : Filter.Tendsto (fun i => v (id i) - v (-i)) Filter.atTop (nhds (∫ (x : ℝ), w x ∂volume))
  simpa using tendsto_nhds_unique a ((z.mono_left atTop_le_cocompact).sub ((z.mono_left atBot_le_cocompact).comp Filter.tendsto_neg_atTop_atBot))
lemma H1.power {v w : ℝ → ℝ} (h : H1 v w) (p : ℝ) : power w p = p ^ 2 * power v p := by
  have a := (h.mul (fun x => ((hasDerivAt_id' x).const_mul p).cos) (by fun_prop)).zero
  --> a : ∫ (x : ℝ), -sin (p * x) * (p * 1) * v x + cos (p * x) * w x = 0
  have b := (h.mul (fun x => ((hasDerivAt_id' x).const_mul p).sin) (by fun_prop)).zero
  --> b : ∫ (x : ℝ), cos (p * x) * (p * 1) * v x + sin (p * x) * w x = 0
  have C {f : ℝ → ℝ} (h : Nice f) := hasInt ((h.cont_mul (g := fun x => cos (p * x)) (by fun_prop)).int (μ := volume))
  --> C : ∀ {f : ℝ → ℝ}, Nice f → HasInt volume (fun x => cos (p * x) * f x) (∫ (x : ℝ), cos (p * x) * f x)
  have S {f : ℝ → ℝ} (h : Nice f) := hasInt ((h.cont_mul (g := fun x => sin (p * x)) (by fun_prop)).int (μ := volume))
  --> S : ∀ {f : ℝ → ℝ}, Nice f → HasInt volume (fun x => sin (p * x) * f x) (∫ (x : ℝ), sin (p * x) * f x)
  rw [((C h.nw).sub ((S h.nv).mul p)).eq fun x => by ring, sub_eq_zero] at a
  --> a : ∫ (x : ℝ), cos (p * x) * w x = p * ∫ (x : ℝ), sin (p * x) * v x
  rw [((S h.nw).sub ((C h.nv).mul (-p))).eq fun x => by ring, sub_eq_zero] at b
  --> b : ∫ (x : ℝ), sin (p * x) * w x = -p * ∫ (x : ℝ), cos (p * x) * v x
  simp only [SC.power, a, b]; /-> ⊢ (p * ∫ (x : ℝ), sin (p * x) * v x) ^ 2 + (-p * ∫ (x : ℝ), cos (p * x) * v x) ^ 2 = p ^ 2 * ((∫ (x : ℝ), cos (p * x) * v x) ^ 2 + (∫ (x : ℝ), sin (p * x) * v x) ^ 2) -/ ring

/-- The negative part of the symbol `(p² - κ²) / 2`, over `2π`. -/
def fermi (κ : ℝ) : ℝ → ℝ := (Set.Ioc (-κ) κ).indicator fun p => (κ ^ 2 - p ^ 2) / (4 * π)
lemma fermi_ge {κ} (h : 0 ≤ κ) (p) : 0 ≤ fermi κ p ∧ (κ ^ 2 - p ^ 2) / (4 * π) ≤ fermi κ p := by
  simp only [fermi, Set.indicator_apply, Set.mem_Ioc]; split_ifs with c
  --> c : -κ < p ∧ p ≤ κ
  --> ⊢ 0 ≤ (κ ^ 2 - p ^ 2) / (4 * π) ∧ (κ ^ 2 - p ^ 2) / (4 * π) ≤ (κ ^ 2 - p ^ 2) / (4 * π)
  · exact ⟨div_nonneg (by nlinarith [c.1, c.2]) (by positivity), le_rfl⟩
  --> c : ¬(-κ < p ∧ p ≤ κ)  ⊢ 0 ≤ 0 ∧ (κ ^ 2 - p ^ 2) / (4 * π) ≤ 0
  · refine ⟨le_rfl, div_nonpos_of_nonpos_of_nonneg ?_ (by positivity)⟩
    --> ⊢ κ ^ 2 - p ^ 2 ≤ 0
    rcases not_and_or.1 c with c | c <;> push Not at c <;> nlinarith
lemma fermi_int {κ} (h : 0 ≤ κ) {F f : ℝ → ℝ} (c : Continuous f) (d : ∀ p, HasDerivAt F ((κ ^ 2 - p ^ 2) * f p) p) :
    HasInt volume (fun p => fermi κ p * f p) ((F κ - F (-κ)) / (4 * π)) := by
  have k := (cellFTC (show -κ ≤ κ by linarith) d (by fun_prop)).mul (4 * π)⁻¹
  --> k : HasInt (volume.restrict (Set.Ioc (-κ) κ)) (fun x => (4 * π)⁻¹ * ((κ ^ 2 - x ^ 2) * f x)) ((4 * π)⁻¹ * (F κ - F (-κ)))
  refine HasInt.congr ⟨(integrable_indicator_iff measurableSet_Ioc).2 k.1, (integral_indicator measurableSet_Ioc).trans k.2⟩ (fun p => ?_) (by ring)
  --> p : ℝ
  --> ⊢ fermi κ p * f p = (Set.Ioc (-κ) κ).indicator (fun x => (4 * π)⁻¹ * ((κ ^ 2 - x ^ 2) * f x)) p
  simp only [fermi, Set.indicator_apply]; /-> ⊢ (if p ∈ Set.Ioc (-κ) κ then (κ ^ 2 - p ^ 2) / (4 * π) else 0) * f p = if p ∈ Set.Ioc (-κ) κ then (4 * π)⁻¹ * ((κ ^ 2 - p ^ 2) * f p) else 0 -/ split_ifs <;> ring
lemma fermi_quad {κ} (h : 0 ≤ κ) (a b : ℝ) : HasInt volume (fun p => fermi κ p * (a * p ^ 2 + b)) (κ ^ 3 / (3 * π) * (a * κ ^ 2 / 5 + b)) :=
  (fermi_int h (f := fun p => a * p ^ 2 + b) (by fun_prop) fun p => ((((hasDerivAt_pow 5 p).const_mul (-a / 5)).fun_add ((hasDerivAt_pow 3 p).const_mul ((a * κ ^ 2 - b) / 3))).fun_add
    ((hasDerivAt_id' p).const_mul (b * κ ^ 2))).congr_deriv (by push_cast; ring)).congr (fun _ => rfl) (by ring)
lemma fermi_cont (κ) {f : ℝ → ℝ} (c : Continuous f) : Integrable fun p => fermi κ p * f p := by
  simp only [fermi, ← Set.indicator_mul_left]
  --> ⊢ Integrable (fun p => (Set.Ioc (-κ) κ).indicator (fun j => (κ ^ 2 - j ^ 2) / (4 * π) * f j) p) volume
  exact (integrable_indicator_iff measurableSet_Ioc).2 (Continuous.integrableOn_Ioc (by fun_prop))

/-- The Gaussian window. -/
def win (γ x : ℝ) : ℝ := (√√(π / (2 * γ ^ 2)))⁻¹ * exp (-γ ^ 2 * x ^ 2)
/-- The squared overlap of `v` with the coherent state at the point `z = (q, p)` of phase space. -/
def husimi (γ : ℝ) (v : ℝ → ℝ) (z : ℝ × ℝ) : ℝ := power (fun x => win γ (x - z.1) * v x) z.2
@[fun_prop] lemma win_cont (γ) : Continuous (win γ) := by unfold win; /-> ⊢ Continuous fun x => (√√(π / (2 * γ ^ 2)))⁻¹ * rexp (-γ ^ 2 * x ^ 2) -/ fun_prop
lemma win_deriv (γ x) : HasDerivAt (win γ) (-2 * γ ^ 2 * x * win γ x) x :=
  ((((hasDerivAt_pow 2 x).const_mul (-γ ^ 2)).exp).const_mul _).congr_deriv (by unfold win; push_cast; /-> ⊢ (√√(π / (2 * γ ^ 2)))⁻¹ * (rexp (-γ ^ 2 * x ^ 2) * (-γ ^ 2 * (2 * x ^ 1))) = -2 * γ ^ 2 * x * ((√√(π / (2 * γ ^ 2)))⁻¹ * rexp (-γ ^ 2 * x ^ 2)) -/ ring)
lemma gauss_int {b : ℝ} (h : 0 < b) (c : ℝ) : HasInt volume (fun x => exp (-b * (x - c) ^ 2)) (√(π / b)) :=
  ⟨(integrable_exp_neg_mul_sq h).comp_sub_right c, (integral_sub_right_eq_self (fun x => exp (-b * x ^ 2)) c).trans (integral_gaussian b)⟩
lemma win_overlap {γ} (h : 0 < γ) (x y : ℝ) : HasInt volume (fun q => win γ (x - q) * win γ (y - q)) (exp (-γ ^ 2 * (x - y) ^ 2 / 2)) := by
  refine ((gauss_int (show 0 < 2 * γ ^ 2 by positivity) ((x + y) / 2)).mul ((√√(π / (2 * γ ^ 2)))⁻¹ ^ 2 * exp (-γ ^ 2 * (x - y) ^ 2 / 2))).congr (fun q => ?_) ?_
  --> q : ℝ
  --> ⊢ win γ (x - q) * win γ (y - q) = (√√(π / (2 * γ ^ 2)))⁻¹ ^ 2 * rexp (-γ ^ 2 * (x - y) ^ 2 / 2) * rexp (-(2 * γ ^ 2) * (q - (x + y) / 2) ^ 2)
  · rw [win, win, mul_mul_mul_comm, mul_assoc _ (exp _), ← exp_add, ← exp_add, ← pow_two]; congr 2; /-> ⊢ -γ ^ 2 * (x - q) ^ 2 + -γ ^ 2 * (y - q) ^ 2 = -γ ^ 2 * (x - y) ^ 2 / 2 + -(2 * γ ^ 2) * (q - (x + y) / 2) ^ 2 -/ ring
  --> ⊢ rexp (-γ ^ 2 * (x - y) ^ 2 / 2) = (√√(π / (2 * γ ^ 2)))⁻¹ ^ 2 * rexp (-γ ^ 2 * (x - y) ^ 2 / 2) * √(π / (2 * γ ^ 2))
  · rw [inv_pow, sq_sqrt (sqrt_nonneg _), mul_right_comm, inv_mul_cancel₀ (by positivity), one_mul]
lemma win_moments {γ} (h : 0 < γ) : HasInt volume (fun x => win γ x ^ 2) 1 ∧ HasInt volume (fun x => x * win γ x ^ 2) 0 ∧
    HasInt volume (fun x => x ^ 2 * win γ x ^ 2) (1 / (4 * γ ^ 2)) := by
  have a : HasInt volume (fun x => win γ x ^ 2) 1 := (win_overlap h 0 0).congr (fun x => by simp [win]; ring) (by simp)
  have I (k : ℕ) : Integrable fun x => x ^ k * win γ x ^ 2 := by
    convert (integrable_rpow_mul_exp_neg_mul_sq (show 0 < 2 * γ ^ 2 by positivity) (s := k) (by linarith [k.cast_nonneg (α := ℝ)])).const_mul
      ((√√(π / (2 * γ ^ 2)))⁻¹ ^ 2) using 2 with x
    --> x : ℝ  ⊢ x ^ k * win γ x ^ 2 = (√√(π / (2 * γ ^ 2)))⁻¹ ^ 2 * (x ^ ↑k * rexp (-(2 * γ ^ 2) * x ^ 2))
    rw [win, mul_pow, ← exp_nat_mul, rpow_natCast, mul_left_comm]; congr 3; push_cast; /-> ⊢ 2 * (-γ ^ 2 * x ^ 2) = -(2 * γ ^ 2) * x ^ 2 -/ ring
  have Z {F f : ℝ → ℝ} {v} (d : ∀ x, HasDerivAt F (f x) x) (k : HasInt volume f v) (i : Integrable F) : v = 0 :=
    k.2 ▸ integral_eq_zero_of_hasDerivAt_of_integrable d k.1 i
  have b := Z (fun x => ((win_deriv γ x).fun_pow 2).congr_deriv (by push_cast; ring)) ((hasInt (I 1)).mul (-4 * γ ^ 2)) a.1
  --> b : -4 * γ ^ 2 * ∫ (x : ℝ), x ^ 1 * win γ x ^ 2 = 0
  have c := Z (fun x => ((hasDerivAt_pow 1 x).fun_mul ((win_deriv γ x).fun_pow 2)).congr_deriv (by push_cast; ring)) (a.sub ((hasInt (I 2)).mul (4 * γ ^ 2))) (I 1)
  --> c : 1 - 4 * γ ^ 2 * ∫ (x : ℝ), x ^ 2 * win γ x ^ 2 = 0
  refine ⟨a, ⟨by simpa using I 1, by simpa [h.ne'] using b⟩, I 2, ?_⟩
  --> ⊢ ∫ (x : ℝ), (fun x => x ^ 2 * win γ x ^ 2) x = 1 / (4 * γ ^ 2)
  rw [eq_div_iff (by positivity)]; /-> ⊢ (∫ (x : ℝ), (fun x => x ^ 2 * win γ x ^ 2) x) * (4 * γ ^ 2) = 1 -/ linarith

lemma conv_int {f g : ℝ → ℝ} {a b} (hf : HasInt volume f a) (hg : HasInt volume g b) :
    HasInt volume (fun q => ∫ x, f x * g (x - q)) (a * b) := by
  have k := hf.1.integrable_convolution (ContinuousLinearMap.mul ℝ ℝ) hg.1.comp_neg
  --> k : Integrable (MeasureTheory.convolution f (fun t => g (-t)) (ContinuousLinearMap.mul ℝ ℝ) volume) volume
  have e := integral_convolution (ContinuousLinearMap.mul ℝ ℝ) hf.1 hg.1.comp_neg
  --> e : ∫ (x : ℝ), MeasureTheory.convolution f (fun t => g (-t)) (ContinuousLinearMap.mul ℝ ℝ) volume x = ((ContinuousLinearMap.mul ℝ ℝ) (∫ (x : ℝ), f x)) (∫ (x : ℝ), g (-x))
  unfold MeasureTheory.convolution at k e
  --> k : Integrable (fun x => ∫ (t : ℝ), ((ContinuousLinearMap.mul ℝ ℝ) (f t)) ((fun t => g (-t)) (x - t))) volume
  --> e : ∫ (x : ℝ) (t : ℝ), ((ContinuousLinearMap.mul ℝ ℝ) (f t)) ((fun t => g (-t)) (x - t)) = …
  exact ⟨by simpa using k, by simpa [integral_neg_eq_self, hf.2, hg.2] using e⟩

/-- The kernel of the operator that integrates the coherent states' projections over the Fermi sea. -/
def seaK (γ κ x : ℝ) : ℝ := ∫ p, fermi κ p * (exp (-γ ^ 2 * x ^ 2 / 2) * cos (p * x))
@[fun_prop] lemma seaK_cont (γ κ) : Continuous (seaK γ κ) := by
  unfold seaK
  --> ⊢ Continuous fun x => ∫ (p : ℝ), fermi κ p * (rexp (-γ ^ 2 * x ^ 2 / 2) * cos (p * x))
  have e (f : ℝ → ℝ) : ∫ p, fermi κ p * f p = ∫ p in Set.Icc (-κ) κ, (κ ^ 2 - p ^ 2) / (4 * π) * f p := by
    simp only [fermi, ← Set.indicator_mul_left, integral_indicator measurableSet_Ioc, integral_Icc_eq_integral_Ioc]
  simp only [e]
  --> ⊢ Continuous fun x => ∫ (p : ℝ) in Set.Icc (-κ) κ, (κ ^ 2 - p ^ 2) / (4 * π) * …
  exact continuous_parametric_integral_of_continuous (by unfold Function.uncurry; fun_prop) isCompact_Icc

lemma Nice.prod {f g : ℝ → ℝ} (hf : Nice f) (hg : Nice g) : Nice fun z : ℝ × ℝ => f z.1 * g z.2 := by
  obtain ⟨a, ha⟩ := hf.bdd; obtain ⟨b, hb⟩ := hg.bdd
  --> a : ℝ;  ha : ∀ (x : ℝ), |f x| ≤ a;  b : ℝ;  hb : ∀ (x : ℝ), |g x| ≤ b
  refine ⟨(hf.meas.comp measurable_fst).mul (hg.meas.comp measurable_snd), .intro (IsCompact.prod hf.supp hg.supp) fun z hz => ?_, a * b, fun z => ?_⟩
  --> z : ℝ × ℝ;  hz : z ∉ tsupport f ×ˢ tsupport g  ⊢ f z.1 * g z.2 = 0
  · rcases not_and_or.1 hz with h | h <;> simp [image_eq_zero_of_notMem_tsupport h]
  --> z : ℝ × ℝ  ⊢ |f z.1 * g z.2| ≤ a * b
  · rw [abs_mul]; /-> ⊢ |f z.1| * |g z.2| ≤ a * b -/ exact mul_le_mul (ha _) (hb _) (abs_nonneg _) ((abs_nonneg _).trans (ha 0))
lemma HasInt.prod {f g : ℝ → ℝ} {a b} (hf : HasInt volume f a) (hg : HasInt volume g b) : HasInt volume (fun z : ℝ × ℝ => f z.1 * g z.2) (a * b) :=
  ⟨hf.1.mul_prod hg.1, by rw [← hf.2, ← hg.2]; /-> ⊢ ∫ (x : ℝ × ℝ), (fun z => f z.1 * g z.2) x = (∫ (x : ℝ), f x) * ∫ (x : ℝ), g x -/ exact integral_prod_mul f g⟩

lemma husimi_int {γ} (h : 0 < γ) (κ : ℝ) {v : ℝ → ℝ} (hv : Nice v) :
    HasInt volume (fun z : ℝ × ℝ => fermi κ z.2 * husimi γ v z) (∫ y : ℝ × ℝ, v y.1 * v y.2 * seaK γ κ (y.1 - y.2)) := by
  have f1 : Integrable (fermi κ) := by simpa using fermi_cont κ (continuous_const (y := (1:ℝ)))
  have mf : Measurable (fermi κ) := Measurable.indicator (by fun_prop) measurableSet_Ioc
  have mv := hv.meas
  --> mv : Measurable v
  have w x : |win γ x| = win γ x := abs_of_nonneg (by unfold win; /-> x : ℝ  ⊢ 0 ≤ (√√(π / (2 * γ ^ 2)))⁻¹ * rexp (-γ ^ 2 * x ^ 2) -/ positivity)
  have I0 : Integrable (fun u : (ℝ × ℝ) × ℝ × ℝ => v u.1.1 * v u.1.2 * (win γ (u.1.1 - u.2.1) * win γ (u.1.2 - u.2.1) * fermi κ u.2.2)) (volume.prod volume) := by
    refine (integrable_prod_iff (Measurable.aestronglyMeasurable (by fun_prop))).2 ⟨.of_forall fun y => (((win_overlap h y.1 y.2).prod (hasInt f1)).mul (v y.1 * v y.2)).1, ?_⟩
    --> ⊢ Integrable (fun x => ∫ (y : ℝ × ℝ), ‖v (x, y).1.1 * v (x, y).1.2 * (win γ ((x, y).1.1 - (x, y).2.1) * win γ ((x, y).1.2 - (x, y).2.1) * fermi κ (x, y).2.2)‖) volume
    convert (((hv.prod hv).mul_cont (g := fun y => exp (-γ ^ 2 * (y.1 - y.2) ^ 2 / 2)) (by fun_prop)).int (μ := volume)).abs.mul_const (∫ p, |fermi κ p|) using 2 with y
    --> y : ℝ × ℝ
    --> ⊢ ∫ (y_1 : ℝ × ℝ), ‖v (y, y_1).1.1 * v (y, y_1).1.2 * (win γ ((y, y_1).1.1 - (y, y_1).2.1) * win γ ((y, y_1).1.2 - (y, y_1).2.1) * fermi κ (y, y_1).2.2)‖ = |v y.1 * v y.2 * rexp (-γ ^ 2 * (y.1 - y.2) ^ 2 / 2)| * ∫ (p : ℝ), |fermi κ p|
    rw [(((win_overlap h y.1 y.2).prod (hasInt f1.abs)).mul |v y.1 * v y.2|).eq fun z => by simp [w]]; /-> ⊢ |v y.1 * v y.2| * (rexp (-γ ^ 2 * (y.1 - y.2) ^ 2 / 2) * ∫ (x : ℝ), |fermi κ x|) = … -/ simp [mul_assoc]
  have I := I0.mul_bdd (g := fun u => cos (u.2.2 * (u.1.1 - u.1.2))) (c := 1) (by fun_prop) (.of_forall fun _ => abs_cos_le_one _)
  --> I : Integrable (fun x => v x.1.1 * v x.1.2 * (win γ (x.1.1 - x.2.1) * win γ (x.1.2 - x.2.1) * fermi κ x.2.2) * cos (x.2.2 * (x.1.1 - x.1.2))) (volume.prod volume)
  refine HasInt.congr ⟨I.integral_prod_right, (integral_prod_symm _ I).symm.trans (integral_prod _ I)⟩ (fun z => ?_) ?_
  --> z : ℝ × ℝ
  --> ⊢ fermi κ z.2 * husimi γ v z = ∫ (x : ℝ × ℝ), v (x, z).1.1 * v (x, z).1.2 * (win γ ((x, z).1.1 - (x, z).2.1) * win γ ((x, z).1.2 - (x, z).2.1) * fermi κ (x, z).2.2) * cos ((x, z).2.2 * ((x, z).1.1 - (x, z).1.2))
  · have n := hv.cont_mul (g := fun x => win γ (x - z.1)) (by fun_prop)
    --> n : Nice fun x => win γ (x - z.1) * v x
    have C := hasInt ((n.cont_mul (g := fun x => cos (z.2 * x)) (by fun_prop)).int (μ := volume))
    --> C : HasInt volume (fun x => cos (z.2 * x) * (win γ (x - z.1) * v x)) (∫ (x : ℝ), cos (z.2 * x) * (win γ (x - z.1) * v x))
    have S := hasInt ((n.cont_mul (g := fun x => sin (z.2 * x)) (by fun_prop)).int (μ := volume))
    --> S : HasInt volume (fun x => sin (z.2 * x) * (win γ (x - z.1) * v x)) (∫ (x : ℝ), sin (z.2 * x) * (win γ (x - z.1) * v x))
    rw [(((C.prod C).add (S.prod S)).mul (fermi κ z.2)).eq fun y => by simp only [mul_sub, cos_sub]; /-> y : ℝ × ℝ  ⊢ v y.1 * v y.2 * (win γ (y.1 - z.1) * win γ (y.2 - z.1) * fermi κ z.2) * (cos (z.2 * y.1) * cos (z.2 * y.2) + sin (z.2 * y.1) * sin (z.2 * y.2)) = fermi κ z.2 * (cos (z.2 * y.1) * (win γ (y.1 - z.1) * v y.1) * (cos (z.2 * y.2) * (win γ (y.2 - z.1) * v y.2)) + sin (z.2 * y.1) * (win γ (y.1 - z.1) * v y.1) * (sin (z.2 * y.2) * (win γ (y.2 - z.1) * v y.2))) -/ ring]
    --> ⊢ fermi κ z.2 * husimi γ v z = fermi κ z.2 * (((∫ (x : ℝ), cos (z.2 * x) * (win γ (x - z.1) * v x)) * ∫ (x : ℝ), cos (z.2 * x) * (win γ (x - z.1) * v x)) + (∫ (x : ℝ), sin (z.2 * x) * (win γ (x - z.1) * v x)) * ∫ (x : ℝ), sin (z.2 * x) * (win γ (x - z.1) * v x))
    simp only [husimi, power, pow_two]
  --> ⊢ ∫ (y : ℝ × ℝ), … = ∫ (x : ℝ × ℝ) (y : ℝ × ℝ), v (x, y).1.1 * v (x, y).1.2 * (win γ ((x, y).1.1 - (x, y).2.1) * win γ ((x, y).1.2 - (x, y).2.1) * fermi κ (x, y).2.2) * cos ((x, y).2.2 * ((x, y).1.1 - (x, y).1.2))
  · congr 1; ext y
    --> y : ℝ × ℝ
    --> ⊢ … = ∫ (y_1 : ℝ × ℝ), v (y, y_1).1.1 * v (y, y_1).1.2 * (win γ ((y, y_1).1.1 - (y, y_1).2.1) * win γ ((y, y_1).1.2 - (y, y_1).2.1) * fermi κ (y, y_1).2.2) * cos ((y, y_1).2.2 * ((y, y_1).1.1 - (y, y_1).1.2))
    rw [(((win_overlap h y.1 y.2).prod (hasInt (fermi_cont κ (f := fun p => cos (p * (y.1 - y.2))) (by fun_prop)))).mul (v y.1 * v y.2)).eq fun z => by ring]
    --> ⊢ … = v y.1 * v y.2 * (rexp (-γ ^ 2 * (y.1 - y.2) ^ 2 / 2) * ∫ (x : ℝ), fermi κ x * cos (x * (y.1 - y.2)))
    simp only [seaK, mul_left_comm (fermi κ _), integral_const_mul]

/-- The coherent-state inequality. The kinetic energy is the phase-space integral of `p² / 2` against the Husimi function,
less the error `γ² / 2`, and the part of phase space where the symbol is positive is dropped. -/
theorem coherent_bound {γ} (h : 0 < γ) {v w : ℝ → ℝ} (hv : H1 v w) :
    0 ≤ (∫ x, (w x ^ 2 - v x ^ 2) / 2) + ∫ z : ℝ × ℝ, fermi (√(1 + γ ^ 2)) z.2 * husimi γ v z := by
  set κ := √(1 + γ ^ 2)
  --> ⊢ 0 ≤ (∫ (x : ℝ), (w x ^ 2 - v x ^ 2) / 2) + ∫ (z : ℝ × ℝ), fermi κ z.2 * husimi γ v z
  have hκ : κ ^ 2 = 1 + γ ^ 2 := sq_sqrt (by positivity)
  have H := (husimi_int h κ hv.nv).1
  --> H : Integrable (fun z => fermi κ z.2 * husimi γ v z) volume
  obtain ⟨m0, m1, m2⟩ := win_moments h
  --> m0 : HasInt volume (fun x => win γ x ^ 2) 1;  m1 : HasInt volume (fun x => x * win γ x ^ 2) 0
  --> m2 : HasInt volume (fun x => x ^ 2 * win γ x ^ 2) (1 / (4 * γ ^ 2))
  have i {f : ℝ → ℝ} (h : Nice f) := hasInt (h.int (μ := volume))
  --> i : ∀ {f : ℝ → ℝ}, Nice f → HasInt volume f (∫ (x : ℝ), f x)
  have vv := hv.nv.mul hv.nv; have vw := hv.nv.mul hv.nw; have ww := hv.nw.mul hv.nw
  --> vv : Nice fun x => v x * v x;  vw : Nice fun x => v x * w x;  ww : Nice fun x => w x * w x
  have k := (((((conv_int (i vv) m0).mul (κ ^ 2 / 2)).sub ((conv_int (i ww) m0).mul (1 / 2))).add ((conv_int (i vw) m1).mul (2 * γ ^ 2))).sub
    ((conv_int (i vv) m2).mul (2 * γ ^ 4))).le_ae ⟨H.integral_prod_left, (integral_prod _ H).symm⟩ (H.prod_right_ae.mono fun q hq => by
      --> q : ℝ;  hq : Integrable (fun y => fermi κ (q, y).2 * husimi γ v (q, y)) volume
      --> ⊢ (((κ ^ 2 / 2 * ∫ (x : ℝ), v x * v x * win γ (x - q) ^ 2) - 1 / 2 * ∫ (x : ℝ), w x * w x * win γ (x - q) ^ 2) + 2 * γ ^ 2 * ∫ (x : ℝ), v x * w x * ((x - q) * win γ (x - q) ^ 2)) - 2 * γ ^ 4 * ∫ (x : ℝ), v x * v x * ((x - q) ^ 2 * win γ (x - q) ^ 2) ≤ ∫ (y : ℝ), fermi κ (q, y).2 * husimi γ v (q, y)
      have u := hv.mul (fun x => (win_deriv γ (x - q)).comp_sub_const x q) (by fun_prop)
      --> u : H1 (fun x => win γ (x - q) * v x) fun x => -2 * γ ^ 2 * (x - q) * win γ (x - q) * v x + win γ (x - q) * w x
      have a := ((((power_int u.nv).mul (κ ^ 2)).sub (power_int u.nw)).mul (4 * π)⁻¹).le (hasInt hq) fun p => by
        --> p : ℝ
        --> ⊢ (4 * π)⁻¹ * (κ ^ 2 * power (fun x => win γ (x - q) * v x) p - power (fun x => -2 * γ ^ 2 * (x - q) * win γ (x - q) * v x + win γ (x - q) * w x) p) ≤ fermi κ (q, p).2 * husimi γ v (q, p)
        rw [u.power]
        --> ⊢ (4 * π)⁻¹ * (… - p ^ 2 * power (fun x => win γ (x - q) * v x) p) ≤ …
        refine le_trans (le_of_eq (by simp only [husimi]; ring)) (mul_le_mul_of_nonneg_right (fermi_ge (κ := κ) (sqrt_nonneg _) p).2 (by unfold husimi power; /-> ⊢ 0 ≤ (∫ (x : ℝ), cos ((q, p).2 * x) * (fun x => win γ (x - (q, p).1) * v x) x) ^ 2 + (∫ (x : ℝ), sin ((q, p).2 * x) * (fun x => win γ (x - (q, p).1) * v x) x) ^ 2 -/ positivity))
      --> a : (4 * π)⁻¹ * (κ ^ 2 * (2 * π * ∫ (x : ℝ), (win γ (x - q) * v x) ^ 2) - 2 * π * ∫ (x : ℝ), (-2 * γ ^ 2 * (x - q) * win γ (x - q) * v x + win γ (x - q) * w x) ^ 2) ≤ ∫ (x : ℝ), fermi κ (q, x).2 * husimi γ v (q, x)
      refine le_trans (le_of_eq ?_) a
      --> ⊢ … = (4 * π)⁻¹ * (κ ^ 2 * (2 * π * ∫ (x : ℝ), (win γ (x - q) * v x) ^ 2) - 2 * π * ∫ (x : ℝ), (-2 * γ ^ 2 * (x - q) * win γ (x - q) * v x + win γ (x - q) * w x) ^ 2)
      have j {f : ℝ → ℝ} (h : Nice f) (g : ℝ → ℝ) (c : Continuous g) := i (h.mul_cont c)
      --> j : ∀ {f : ℝ → ℝ}, Nice f → ∀ (g : ℝ → ℝ), Continuous g → HasInt volume (fun x => f x * g x) (∫ (x : ℝ), f x * g x)
      refine (((((j vv (fun x => win γ (x - q) ^ 2) (by fun_prop)).mul (κ ^ 2 / 2)).sub ((j ww (fun x => win γ (x - q) ^ 2) (by fun_prop)).mul (1 / 2))).add
        ((j vw (fun x => (x - q) * win γ (x - q) ^ 2) (by fun_prop)).mul (2 * γ ^ 2))).sub ((j vv (fun x => (x - q) ^ 2 * win γ (x - q) ^ 2) (by fun_prop)).mul (2 * γ ^ 4))).2.symm.trans ?_
      --> ⊢ ∫ (x : ℝ), (fun x => κ ^ 2 / 2 * (v x * v x * win γ (x - q) ^ 2) - 1 / 2 * (w x * w x * win γ (x - q) ^ 2) + 2 * γ ^ 2 * (v x * w x * ((x - q) * win γ (x - q) ^ 2)) - 2 * γ ^ 4 * (v x * v x * ((x - q) ^ 2 * win γ (x - q) ^ 2))) x = …
      rw [(((i (u.nv.mul u.nv)).mul (κ ^ 2 / 2)).sub ((i (u.nw.mul u.nw)).mul (1 / 2))).eq fun x => by ring]
      --> ⊢ (κ ^ 2 / 2 * ∫ (x : ℝ), win γ (x - q) * v x * (win γ (x - q) * v x)) - 1 / 2 * ∫ (x : ℝ), … * (-2 * γ ^ 2 * (x - q) * win γ (x - q) * v x + win γ (x - q) * w x) = (4 * π)⁻¹ * (κ ^ 2 * (2 * π * ∫ (x : ℝ), (win γ (x - q) * v x) ^ 2) - 2 * π * ∫ (x : ℝ), (-2 * γ ^ 2 * (x - q) * win γ (x - q) * v x + win γ (x - q) * w x) ^ 2)
      simp only [← pow_two]
      --> ⊢ (κ ^ 2 / 2 * …) - 1 / 2 * … = (4 * π)⁻¹ * (κ ^ 2 * (2 * π * ∫ (x : ℝ), (win γ (x - q) * v x) ^ 2) - 2 * π * ∫ (x : ℝ), (-2 * γ ^ 2 * (x - q) * win γ (x - q) * v x + win γ (x - q) * w x) ^ 2)
      have e (a b : ℝ) : κ ^ 2 / 2 * a - 1 / 2 * b = (4 * π)⁻¹ * (κ ^ 2 * (2 * π * a) - 2 * π * b) := by field_simp; /-> ⊢ (κ ^ 2 * a - b) * 4 = 2 ^ 2 * (κ ^ 2 * a - b) -/ ring
      exact e _ _)
  --> k : κ ^ 2 / 2 * ((∫ (x : ℝ), v x * v x) * 1) - 1 / 2 * ((∫ (x : ℝ), w x * w x) * 1) + 2 * γ ^ 2 * ((∫ (x : ℝ), v x * w x) * 0) - 2 * γ ^ 4 * ((∫ (x : ℝ), v x * v x) * (1 / (4 * γ ^ 2))) ≤ ∫ (z : ℝ × ℝ), fermi κ z.2 * husimi γ v z ∂volume.prod volume
  rw [(((i ww).sub (i vv)).mul (1 / 2)).eq fun x => by ring]
  --> ⊢ 0 ≤ 1 / 2 * ((∫ (x : ℝ), w x * w x) - ∫ (x : ℝ), v x * v x) + ∫ (z : ℝ × ℝ), fermi κ z.2 * husimi γ v z
  have e (a : ℝ) : 2 * γ ^ 4 * (a * (1 / (4 * γ ^ 2))) = γ ^ 2 / 2 * a := by field_simp; /-> ⊢ 2 ^ 2 * a = a * 4 -/ ring
  rw [e, hκ, ← Measure.volume_eq_prod] at k; /-> k : (1 + γ ^ 2) / 2 * ((∫ (x : ℝ), v x * v x) * 1) - … + … - γ ^ 2 / 2 * ∫ (x : ℝ), v x * v x ≤ ∫ (z : ℝ × ℝ), fermi κ z.2 * husimi γ v z ∂volume -/ linarith

lemma taylor2 {f g k : ℝ → ℝ} {M : ℝ} (d : ∀ x, HasDerivAt f (g x) x) (e : ∀ x, HasDerivAt g (k x) x) (b : ∀ x, |k x| ≤ M) (a x : ℝ) :
    |f (a + x) - f a - g a * x| ≤ M * x ^ 2 / 2 := by
  have D (t : ℝ) : HasDerivAt (fun t => f (a + t * x) - f a - g a * x * t) ((g (a + t * x) - g a) * x) t :=
    ((((d _).comp t (((hasDerivAt_id' t).mul_const x).const_add a)).sub_const _).fun_sub ((hasDerivAt_id' t).const_mul _)).congr_deriv (by ring)
  simpa using image_norm_le_of_norm_deriv_right_le_deriv_boundary (a := 0) (b := 1) (fun t _ => (D t).continuousAt.continuousWithinAt)
    (fun t _ => (D t).hasDerivWithinAt) (B := fun t => M * x ^ 2 / 2 * t ^ 2) (by simp) (fun t => (hasDerivAt_pow 2 t).const_mul _) (fun t ht => by
      --> t : ℝ;  ht : t ∈ Set.Ico 0 1  ⊢ ‖(g (a + t * x) - g a) * x‖ ≤ M * x ^ 2 / 2 * (↑2 * t ^ (2 - 1))
      have := convex_univ.norm_image_sub_le_of_norm_hasDerivWithin_le (fun x _ => (e x).hasDerivWithinAt) (fun x _ => b x) (Set.mem_univ a) (Set.mem_univ (a + t * x))
      --> this : ‖g (a + t * x) - g a‖ ≤ M * ‖a + t * x - a‖
      rw [norm_mul]; refine (mul_le_mul_of_nonneg_right this (norm_nonneg _)).trans (le_of_eq ?_)
      --> ⊢ M * ‖a + t * x - a‖ * ‖x‖ = M * x ^ 2 / 2 * (↑2 * t ^ (2 - 1))
      rw [← sq_abs x]; simp only [add_sub_cancel_left, norm_eq_abs, abs_mul, abs_of_nonneg ht.1]; push_cast; ring) (x := 1) (by simp)

lemma seaK_taylor {γ κ} (h : 0 < γ) (hκ : 0 ≤ κ) (a : ℝ) : ∃ c, ∀ x,
    |seaK γ κ (a + x) - seaK γ κ a - x * c| ≤ κ ^ 3 / (3 * π) * (κ ^ 2 / 5 + 2 * γ * (γ + κ)) / 2 * x ^ 2 := by
  have i (f : ℝ → ℝ) (c : Continuous f) := hasInt (fermi_cont κ c)
  --> i : ∀ (f : ℝ → ℝ), Continuous f → HasInt volume (fun p => fermi κ p * f p) (∫ (x : ℝ), fermi κ x * f x)
  let g (p x : ℝ) := exp (-γ ^ 2 * x ^ 2 / 2) * (-γ ^ 2 * x * cos (p * x) - p * sin (p * x))
  refine ⟨∫ p, fermi κ p * g p a, fun x => ?_⟩
  --> x : ℝ  ⊢ |seaK γ κ (a + x) - seaK γ κ a - x * ∫ (p : ℝ), fermi κ p * g p a| ≤ …
  have A := ((i (fun p => exp (-γ ^ 2 * (a + x) ^ 2 / 2) * cos (p * (a + x))) (by fun_prop)).sub
    (i (fun p => exp (-γ ^ 2 * a ^ 2 / 2) * cos (p * a)) (by fun_prop))).sub ((i (g · a) (by fun_prop)).mul x)
  --> A : HasInt volume (fun x_1 => fermi κ x_1 * (rexp (-γ ^ 2 * (a + x) ^ 2 / 2) * cos (x_1 * (a + x))) - fermi κ x_1 * (rexp (-γ ^ 2 * a ^ 2 / 2) * cos (x_1 * a)) - x * (fermi κ x_1 * g x_1 a)) (((∫ (x_1 : ℝ), fermi κ x_1 * (rexp (-γ ^ 2 * (a + x) ^ 2 / 2) * cos (x_1 * (a + x)))) - ∫ (x : ℝ), fermi κ x * (rexp (-γ ^ 2 * a ^ 2 / 2) * cos (x * a))) - x * ∫ (x : ℝ), fermi κ x * g x a)
  have Q := (fermi_quad hκ 1 (2 * γ * (γ + κ))).mul (x ^ 2 / 2)
  --> Q : HasInt volume (fun x_1 => x ^ 2 / 2 * (fermi κ x_1 * (1 * x_1 ^ 2 + 2 * γ * (γ + κ)))) (x ^ 2 / 2 * (κ ^ 3 / (3 * π) * (1 * κ ^ 2 / 5 + 2 * γ * (γ + κ))))
  unfold seaK; rw [← A.2]
  --> ⊢ |∫ (x_1 : ℝ), (fun x_2 => fermi κ x_2 * (rexp (-γ ^ 2 * (a + x) ^ 2 / 2) * cos (x_2 * (a + x))) - fermi κ x_2 * (rexp (-γ ^ 2 * a ^ 2 / 2) * cos (x_2 * a)) - x * (fermi κ x_2 * g x_2 a)) x_1| ≤ …
  rw [← norm_eq_abs]
  --> ⊢ ‖∫ (x_1 : ℝ), (fun x_2 => fermi κ x_2 * (rexp (-γ ^ 2 * (a + x) ^ 2 / 2) * cos (x_2 * (a + x))) - fermi κ x_2 * (rexp (-γ ^ 2 * a ^ 2 / 2) * cos (x_2 * a)) - x * (fermi κ x_2 * g x_2 a)) x_1‖ ≤ κ ^ 3 / (3 * π) * (κ ^ 2 / 5 + 2 * γ * (γ + κ)) / 2 * x ^ 2
  refine (norm_integral_le_of_norm_le Q.1 (.of_forall fun p => ?_)).trans ?_
  swap; rw [Q.2]; apply le_of_eq; /-> ⊢ x ^ 2 / 2 * (κ ^ 3 / (3 * π) * (1 * κ ^ 2 / 5 + 2 * γ * (γ + κ))) = … -/ ring
  --> p : ℝ
  --> ⊢ ‖fermi κ p * (rexp (-γ ^ 2 * (a + x) ^ 2 / 2) * cos (p * (a + x))) - fermi κ p * (rexp (-γ ^ 2 * a ^ 2 / 2) * cos (p * a)) - x * (fermi κ p * g p a)‖ ≤ x ^ 2 / 2 * (fermi κ p * (1 * p ^ 2 + 2 * γ * (γ + κ)))
  by_cases hp : p ∈ Set.Ioc (-κ) κ
  swap; /-> hp : p ∉ Set.Ioc (-κ) κ -/ simp [fermi, hp]
  --> hp : p ∈ Set.Ioc (-κ) κ
  have E x := (((hasDerivAt_pow 2 x).const_mul (-γ ^ 2)).div_const 2).exp
  --> E : ∀ (x : ℝ), HasDerivAt (fun x => rexp (-γ ^ 2 * x ^ 2 / 2)) (rexp (-γ ^ 2 * x ^ 2 / 2) * (-γ ^ 2 * (↑2 * x ^ (2 - 1)) / 2)) x
  have L x := (hasDerivAt_id' x).const_mul p
  --> L : ∀ (x : ℝ), HasDerivAt (fun y => p * y) (p * 1) x
  have T := taylor2 (g := g p) (M := p ^ 2 + 2 * γ * (γ + κ))
    (k := fun x => exp (-γ ^ 2 * x ^ 2 / 2) * ((γ ^ 4 * x ^ 2 - (γ ^ 2 + p ^ 2)) * cos (p * x) + γ * (2 * γ * x) * p * sin (p * x)))
    (fun x => ((E x).fun_mul (L x).cos).congr_deriv (by simp only [g]; push_cast; ring))
    (fun x => ((E x).fun_mul ((((hasDerivAt_id' x).const_mul _).fun_mul (L x).cos).fun_sub ((L x).sin.const_mul p))).congr_deriv (by push_cast; ring))
    (fun x => by
      --> A : HasInt volume (fun x => fermi κ x * (rexp (-γ ^ 2 * (a + x✝) ^ 2 / 2) * cos (x * (a + x✝))) - … - x✝ * (fermi κ x * g x a)) (((∫ (x : ℝ), fermi κ x * (rexp (-γ ^ 2 * (a + x✝) ^ 2 / 2) * cos (x * (a + x✝)))) - ∫ (x : ℝ), fermi κ x * (rexp (-γ ^ 2 * a ^ 2 / 2) * cos (x * a))) - x✝ * ∫ (x : ℝ), fermi κ x * g x a)
      --> Q : HasInt volume (fun x => x✝ ^ 2 / 2 * (fermi κ x * (1 * x ^ 2 + 2 * γ * (γ + κ)))) (x✝ ^ 2 / 2 * …)
      --> ⊢ |rexp (-γ ^ 2 * x ^ 2 / 2) * ((γ ^ 4 * x ^ 2 - (γ ^ 2 + p ^ 2)) * cos (p * x) + γ * (2 * γ * x) * p * sin (p * x))| ≤ p ^ 2 + 2 * γ * (γ + κ)
      have b1 : |γ ^ 4 * x ^ 2 - (γ ^ 2 + p ^ 2)| ≤ γ ^ 4 * x ^ 2 + (γ ^ 2 + p ^ 2) := abs_le.2 ⟨by nlinarith [sq_nonneg (γ ^ 2 * x)], by nlinarith [sq_nonneg p]⟩
      have b2 : |2 * γ * x| ≤ 1 + γ ^ 2 * x ^ 2 := abs_le.2 ⟨by nlinarith [sq_nonneg (γ * x + 1)], by nlinarith [sq_nonneg (γ * x - 1)]⟩
      have b3 : |p| ≤ κ := abs_le.2 ⟨hp.1.le, hp.2⟩
      rw [abs_mul, abs_exp, neg_mul, neg_div, exp_neg, inv_mul_le_iff₀ (exp_pos _)]
      --> ⊢ |… + γ * (2 * γ * x) * p * sin (p * x)| ≤ rexp (γ ^ 2 * x ^ 2 / 2) * (p ^ 2 + 2 * γ * (γ + κ))
      refine (abs_add_le _ _).trans ?_
      --> ⊢ |…| + |γ * (2 * γ * x) * p * sin (p * x)| ≤ …
      rw [abs_mul, abs_mul, abs_mul, abs_mul γ, abs_of_pos h]
      --> ⊢ |γ ^ 4 * x ^ 2 - (γ ^ 2 + p ^ 2)| * |cos (p * x)| + γ * |2 * γ * x| * |p| * |sin (p * x)| ≤ …
      grw [abs_cos_le_one, abs_sin_le_one, b1, b2, b3, ← add_one_le_exp]
      --> ⊢ (γ ^ 4 * x ^ 2 + (γ ^ 2 + p ^ 2)) * 1 + γ * (1 + γ ^ 2 * x ^ 2) * κ * 1 ≤ (γ ^ 2 * x ^ 2 / 2 + 1) * (p ^ 2 + 2 * γ * (γ + κ))
      nlinarith [sq_nonneg (γ * x * p), mul_nonneg h.le hκ]) a x
  --> T : |rexp (-γ ^ 2 * (a + x) ^ 2 / 2) * cos (p * (a + x)) - rexp (-γ ^ 2 * a ^ 2 / 2) * cos (p * a) - g p a * x| ≤ (p ^ 2 + 2 * γ * (γ + κ)) * x ^ 2 / 2
  have f0 := (fermi_ge hκ p).1
  --> f0 : 0 ≤ fermi κ p
  have := mul_le_mul_of_nonneg_left T (abs_nonneg (fermi κ p))
  --> this : |fermi κ p| * |rexp (-γ ^ 2 * (a + x) ^ 2 / 2) * cos (p * (a + x)) - rexp (-γ ^ 2 * a ^ 2 / 2) * cos (p * a) - g p a * x| ≤ |fermi κ p| * ((p ^ 2 + 2 * γ * (γ + κ)) * x ^ 2 / 2)
  rw [← abs_mul, abs_of_nonneg f0] at this
  --> this : |fermi κ p * (… - g p a * x)| ≤ fermi κ p * …
  rw [norm_eq_abs]; convert this using 1; congr 1; ring; /-> ⊢ x ^ 2 / 2 * (fermi κ p * (1 * p ^ 2 + 2 * γ * (γ + κ))) = fermi κ p * ((p ^ 2 + 2 * γ * (γ + κ)) * x ^ 2 / 2) -/ ring

lemma seaK_zero (γ) {κ} (h : 0 ≤ κ) : seaK γ κ 0 = κ ^ 3 / (3 * π) := by simpa [seaK] using (fermi_quad h 0 1).2
lemma seaK_le (γ) {κ} (h : 0 ≤ κ) (x) : seaK γ κ x ≤ κ ^ 3 / (3 * π) := by
  refine ((hasInt (fermi_cont κ (by fun_prop))).le (fermi_quad h 0 1) fun p => mul_le_mul_of_nonneg_left ?_ (fermi_ge h p).1).trans (by simp)
  --> p : ℝ  ⊢ rexp (-γ ^ 2 * x ^ 2 / 2) * cos (p * x) ≤ 0 * p ^ 2 + 1
  grw [cos_le_one]; simp; /-> ⊢ -(γ ^ 2 * x ^ 2) / 2 ≤ 0 -/ nlinarith [sq_nonneg (γ * x)]
lemma seaK_eq (γ) {κ x} (h : 0 ≤ κ) (hx : x ≠ 0) :
    seaK γ κ x = exp (-γ ^ 2 * x ^ 2 / 2) * ((sin (κ * x) - κ * x * cos (κ * x)) / (π * x ^ 3)) := by
  have L p := (hasDerivAt_id' p).mul_const x
  --> L : ∀ (p : ℝ), HasDerivAt (fun y => y * x) (1 * x) p
  have := (fermi_int h (f := fun p => cos (p * x)) (by fun_prop) fun p =>
    (((((hasDerivAt_pow 2 p).const_sub (κ ^ 2 + 2 / x ^ 2)).fun_mul (L p).sin).div_const x).fun_sub (((L p).fun_mul (L p).cos).const_mul (2 / x ^ 3))).congr_deriv
    (by push_cast; field_simp; ring)).2
  --> this : ∫ (x_1 : ℝ), (fun p => fermi κ p * cos (p * x)) x_1 = ((κ ^ 2 + 2 / x ^ 2 - κ ^ 2) * sin (κ * x) / x - 2 / x ^ 3 * (κ * x * cos (κ * x)) - ((κ ^ 2 + 2 / x ^ 2 - (-κ) ^ 2) * sin (-κ * x) / x - 2 / x ^ 3 * (-κ * x * cos (-κ * x)))) / (4 * π)
  simp only [seaK, mul_left_comm (fermi κ _), integral_const_mul, this]
  --> ⊢ rexp (-γ ^ 2 * x ^ 2 / 2) * (((κ ^ 2 + 2 / x ^ 2 - κ ^ 2) * sin (κ * x) / x - 2 / x ^ 3 * (κ * x * cos (κ * x)) - ((κ ^ 2 + 2 / x ^ 2 - (-κ) ^ 2) * sin (-κ * x) / x - 2 / x ^ 3 * (-κ * x * cos (-κ * x)))) / (4 * π)) = …
  congr 1; simp only [neg_mul, sin_neg, cos_neg]; field_simp; /-> ⊢ (κ ^ 2 * x ^ 2 + 2 - κ ^ 2 * x ^ 2) * sin (κ * x) - κ * 2 * x * cos (κ * x) - (-((κ ^ 2 * x ^ 2 + 2 - κ ^ 2 * x ^ 2) * sin (κ * x)) - -(κ * 2 * x * cos (κ * x))) = 4 * (sin (κ * x) - κ * x * cos (κ * x)) -/ ring

/-! Piecewise linear functions. -/
def up (a b x : ℝ) : ℝ := (max (x - a) 0 - max (x - b) 0) / (b - a)
def up' (a b x : ℝ) : ℝ := ((if a ≤ x then 1 else 0) - if b ≤ x then 1 else 0) / (b - a)
def hat (s : ℕ → ℝ) (i : ℕ) (x : ℝ) : ℝ := up (s i) (s (i + 1)) x - up (s (i + 1)) (s (i + 2)) x
def hat' (s : ℕ → ℝ) (i : ℕ) (x : ℝ) : ℝ := up' (s i) (s (i + 1)) x - up' (s (i + 1)) (s (i + 2)) x
lemma up_lt {a b x : ℝ} (h : a < b) (k : x < a) : up a b x = 0 ∧ up' a b x = 0 := by
  simp [up, up', k.le, (k.trans h).le, k.not_ge, (k.trans h).not_ge]
lemma up_ge {a b x : ℝ} (h : a < b) (k : b ≤ x) : up a b x = 1 ∧ up' a b x = 0 := by
  simp [up, up', k, h.le.trans k, sub_ne_zero.2 h.ne']
lemma up_mid {a b x : ℝ} (h : a ≤ x) (k : x < b) : up a b x = (x - a) / (b - a) ∧ up' a b x = 1 / (b - a) := by
  simp [up, up', h, k.le, k.not_ge]
lemma up_deriv (a b x : ℝ) : HasDerivWithinAt (up a b) (up' a b x) (Set.Ioi x) x := by
  have k a : HasDerivWithinAt (fun x => max (x - a) 0) (if a ≤ x then 1 else 0) (Set.Ioi x) x := by
    split_ifs with h
    --> h : a ≤ x  ⊢ HasDerivWithinAt (fun x => max (x - a) 0) 1 (Set.Ioi x) x
    · exact ((hasDerivAt_id' x).sub_const a).hasDerivWithinAt.congr (fun y hy => by simpa using h.trans (le_of_lt hy)) (by simpa)
    --> h : ¬a ≤ x  ⊢ HasDerivWithinAt (fun x => max (x - a) 0) 0 (Set.Ioi x) x
    · exact ((hasDerivAt_const x (0:ℝ)).congr_of_eventuallyEq ((eventually_lt_nhds (not_le.1 h)).mono fun y hy => by simpa using hy.le)).hasDerivWithinAt
  exact ((k a).sub (k b)).div_const _

lemma pieces {s : ℕ → ℝ} {n : ℕ} (hs : ∀ i < n, s i < s (i + 1)) {f : ℝ → ℝ} {g : ℕ → ℝ → ℝ} {v : ℕ → ℝ}
    (h : ∀ i < n, HasInt (volume.restrict (Set.Ioc (s i) (s (i + 1)))) (g i) (v i))
    (e : ∀ i < n, ∀ x, s i ≤ x → x < s (i + 1) → f x = g i x) (z : ∀ x, x < s 0 ∨ s n ≤ x → f x = 0) : ∫ x, f x = ∑ i ∈ range n, v i := by
  have c (a b : ℝ) : volume.restrict (Set.Ioc a b) = volume.restrict (Set.Ico a b) := (Measure.restrict_congr_set Ico_ae_eq_Ioc).symm
  rw [← (HasInt.grid hs (f := f) (v := v) fun i hi => by
    --> i : ℕ;  hi : i < n  ⊢ HasInt (volume.restrict (Set.Ioc (s i) (s (i + 1)))) f (v i)
    have := h i hi; rw [c] at this ⊢; exact this.on measurableSet_Ico fun x hx => e i hi x hx.1 hx.2).2, c]
  --> ⊢ ∫ (x : ℝ), f x = ∫ (x : ℝ) in Set.Ico (s 0) (s n), f x
  exact (setIntegral_eq_integral_of_forall_compl_eq_zero fun x hx => z x (by simpa [or_iff_not_imp_left] using hx)).symm

section
variable {s : ℕ → ℝ} {i : ℕ} (a : s i < s (i + 1)) (b : s (i + 1) < s (i + 2))
include a b
lemma hat_out {x} (h : x < s i ∨ s (i + 2) ≤ x) : hat s i x = 0 ∧ hat' s i x = 0 := by
  rcases h with h | h
  --> h : x < s i
  · simp [hat, hat', up_lt a h, up_lt b (h.trans a)]
  --> h : s (i + 2) ≤ x
  · simp [hat, hat', up_ge b h, up_ge a (b.le.trans h)]
lemma hat_nonneg (x) : 0 ≤ hat s i x := by
  by_cases h : x < s i ∨ s (i + 2) ≤ x
  --> h : x < s i ∨ s (i + 2) ≤ x
  · rw [(hat_out a b h).1]
  --> h : ¬(x < s i ∨ s (i + 2) ≤ x)
  push Not at h
  --> h : s i ≤ x ∧ x < s (i + 2)
  rcases lt_or_ge x (s (i + 1)) with k | k
  --> k : x < s (i + 1)
  · rw [hat, (up_lt b k).1, (up_mid h.1 k).1, sub_zero]; /-> ⊢ 0 ≤ (x - s i) / (s (i + 1) - s i) -/ apply div_nonneg <;> linarith
  --> k : s (i + 1) ≤ x
  · rw [hat, (up_ge a k).1, (up_mid k h.2).1, sub_nonneg, div_le_one] <;> linarith
lemma hat_H1 : H1 (hat s i) (hat' s i) := by
  have c : Continuous (hat s i) := by unfold hat up; /-> ⊢ Continuous fun x => (max (x - s i) 0 - max (x - s (i + 1)) 0) / (s (i + 1) - s i) - (max (x - s (i + 1)) 0 - max (x - s (i + 2)) 0) / (s (i + 2) - s (i + 1)) -/ fun_prop
  have o x (h : x ∉ Set.Icc (s i) (s (i + 2))) := hat_out a b (x := x) (by by_contra k; push Not at k; /-> x : ℝ;  h : x ∉ Set.Icc (s i) (s (i + 2));  k : s i ≤ x ∧ x < s (i + 2)  ⊢ False -/ exact h ⟨k.1, k.2.le⟩)
  --> o : ∀ x ∉ Set.Icc (s i) (s (i + 2)), hat s i x = 0 ∧ hat' s i x = 0
  have m (a : ℝ) : Measurable fun x => if a ≤ x then (1:ℝ) else 0 := Measurable.ite measurableSet_Ici measurable_const measurable_const
  have u a b x : |up' a b x| ≤ 1 / |b - a| := by rw [up', abs_div]; gcongr; /-> ⊢ |(if a ≤ x then 1 else 0) - if b ≤ x then 1 else 0| ≤ 1 -/ split_ifs <;> simp
  exact ⟨c, .of_cont c (.intro isCompact_Icc fun x h => (o x h).1), ⟨(((m _).sub (m _)).div_const _).sub (((m _).sub (m _)).div_const _),
    .intro isCompact_Icc fun x h => (o x h).2, _, fun x => (abs_sub _ _).trans (add_le_add (u _ _ x) (u _ _ x))⟩, fun x => (up_deriv _ _ x).sub (up_deriv _ _ x)⟩
lemma hat_moment (c0 c1 c2 : ℝ) {c : ℝ} (hc : c = (s i + s (i + 1) + s (i + 2)) / 3) :
    HasInt volume (fun x => hat s i x * (c0 + c1 * (x - c) + c2 * (x - c) ^ 2))
    ((s (i + 2) - s i) / 2 * (c0 + c2 * (((s (i + 1) - s i) ^ 2 + (s (i + 2) - s (i + 1)) ^ 2 + (s (i + 2) - s i) ^ 2) / 36))) := by
  refine ⟨((hat_H1 a b).nv.mul_cont (by fun_prop)).int, ?_⟩
  --> ⊢ ∫ (x : ℝ), … x = (s (i + 2) - s i) / 2 * …
  have hs : ∀ k < 2, s (i + k) < s (i + (k + 1)) := fun k hk => by interval_cases k <;> assumption
  let A (k : ℕ) := c0 + c1 * (s (i + k) - c) + c2 * (s (i + k) - c) ^ 2
  let B (k : ℕ) := c1 + 2 * c2 * (s (i + k) - c)
  let D (k : ℕ) : ℝ := (1 - 2 * k) / (s (i + (k + 1)) - s (i + k))
  rw [pieces (s := fun k => s (i + k)) hs (fun k hk => cellCubic (hs k hk).le (k * A k) (k * B k + D k * A k) (k * c2 + D k * B k) (D k * c2))]
  --> ⊢ ∑ i_1 ∈ range 2, (↑i_1 * A i_1 * (s (i + (i_1 + 1)) - s (i + i_1)) + (↑i_1 * B i_1 + D i_1 * A i_1) * (s (i + (i_1 + 1)) - s (i + i_1)) ^ 2 / 2 + (↑i_1 * c2 + D i_1 * B i_1) * (s (i + (i_1 + 1)) - s (i + i_1)) ^ 3 / 3 + D i_1 * c2 * (s (i + (i_1 + 1)) - s (i + i_1)) ^ 4 / 4) = …
  · have := sub_ne_zero.2 a.ne'; have := sub_ne_zero.2 b.ne'
    --> this✝ : s (i + 1) - s i ≠ 0;  this : s (i + 2) - s (i + 1) ≠ 0
    simp [sum_range_succ, A, B, D, hc]; field_simp; ring
  --> ⊢ ∀ i_1 < 2, ∀ (x : ℝ), s (i + i_1) ≤ x → x < s (i + (i_1 + 1)) → … = ↑i_1 * A i_1 + (↑i_1 * B i_1 + D i_1 * A i_1) * (x - s (i + i_1)) + (↑i_1 * c2 + D i_1 * B i_1) * (x - s (i + i_1)) ^ 2 + D i_1 * c2 * (x - s (i + i_1)) ^ 3
  · intro k hk x h1 h2
    --> k : ℕ;  hk : k < 2;  x : ℝ;  h1 : s (i + k) ≤ x;  h2 : x < s (i + (k + 1))
    --> ⊢ … = ↑k * A k + (↑k * B k + D k * A k) * (x - s (i + k)) + (↑k * c2 + D k * B k) * (x - s (i + k)) ^ 2 + D k * c2 * (x - s (i + k)) ^ 3
    interval_cases k
    --> hk : 0 < 2;  h1 : s (i + 0) ≤ x;  h2 : x < s (i + (0 + 1))
    --> ⊢ … = ↑0 * A 0 + (↑0 * B 0 + D 0 * A 0) * (x - s (i + 0)) + (↑0 * c2 + D 0 * B 0) * (x - s (i + 0)) ^ 2 + D 0 * c2 * (x - s (i + 0)) ^ 3
    · rw [hat, (up_lt b h2).1, (up_mid (a := s i) h1 h2).1]; simp [A, B, D]; /-> ⊢ (x - s i) / (s (i + 1) - s i) * … = (s (i + 1) - s i)⁻¹ * (c0 + c1 * (s i - c) + c2 * (s i - c) ^ 2) * (x - s i) + (s (i + 1) - s i)⁻¹ * (c1 + 2 * c2 * (s i - c)) * (x - s i) ^ 2 + (s (i + 1) - s i)⁻¹ * c2 * (x - s i) ^ 3 -/ ring
    --> hk : 1 < 2;  h1 : s (i + 1) ≤ x;  h2 : x < s (i + (1 + 1))
    --> ⊢ … = ↑1 * A 1 + (↑1 * B 1 + D 1 * A 1) * (x - s (i + 1)) + (↑1 * c2 + D 1 * B 1) * (x - s (i + 1)) ^ 2 + D 1 * c2 * (x - s (i + 1)) ^ 3
    · rw [hat, (up_ge a h1).1, (up_mid h1 h2).1]; simp [A, B, D]; /-> ⊢ (1 - (x - s (i + 1)) / (s (i + 2) - s (i + 1))) * … = c0 + c1 * (s (i + 1) - c) + c2 * (s (i + 1) - c) ^ 2 + (c1 + 2 * c2 * (s (i + 1) - c) + (1 - 2) / (s (i + 2) - s (i + 1)) * (c0 + c1 * (s (i + 1) - c) + c2 * (s (i + 1) - c) ^ 2)) * (x - s (i + 1)) + (c2 + (1 - 2) / (s (i + 2) - s (i + 1)) * (c1 + 2 * c2 * (s (i + 1) - c))) * (x - s (i + 1)) ^ 2 + (1 - 2) / (s (i + 2) - s (i + 1)) * c2 * (x - s (i + 1)) ^ 3 -/ ring
  --> ⊢ ∀ (x : ℝ), x < s (i + 0) ∨ s (i + 2) ≤ x → hat s i x * (c0 + c1 * (x - c) + c2 * (x - c) ^ 2) = 0
  · intro x h; /-> x : ℝ;  h : x < s (i + 0) ∨ s (i + 2) ≤ x -/ rw [(hat_out a b h).1, zero_mul]
end

lemma hats_energy {s : ℕ → ℝ} {n : ℕ} (hs : ∀ i < n + 1, s i < s (i + 1)) (v : ℕ → ℝ) :
    ∫ x, ((∑ i ∈ range n, v i * hat' s i x) ^ 2 - (∑ i ∈ range n, v i * hat s i x) ^ 2) / 2 =
    ∑ a ∈ range (n + 1), (1 / (2 * (s (a + 1) - s a)) + (s (a + 1) - s a) / 12) * (pad n v (a + 1) - pad n v a) ^ 2 -
    ∑ i ∈ range n, (s (i + 2) - s i) / 4 * v i ^ 2 := by
  let D a := (pad n v (a + 1) - pad n v a) / (s (a + 1) - s a)
  have e : ∑ i ∈ range n, (s (i + 2) - s i) / 4 * v i ^ 2 = ∑ a ∈ range (n + 1), ((s (a + 1) - s a) / 4 * pad n v (a + 1) ^ 2 + (s (a + 1) - s a) / 4 * pad n v a ^ 2) := by
    rw [sum_add_distrib, sum_range_succ, sum_range_succ' _ n, add_add_add_comm, ← sum_add_distrib]
    --> ⊢ … = ∑ x ∈ range n, ((s (x + 1) - s x) / 4 * pad n v (x + 1) ^ 2 + (s (x + 1 + 1) - s (x + 1)) / 4 * pad n v (x + 1) ^ 2) + ((s (n + 1) - s n) / 4 * pad n v (n + 1) ^ 2 + (s (0 + 1) - s 0) / 4 * pad n v 0 ^ 2)
    rw [sum_congr rfl fun i hi => (by rw [pad_succ, if_pos (mem_range.1 hi)]; ring : (s (i + 2) - s i) / 4 * v i ^ 2 =
      (s (i + 1) - s i) / 4 * pad n v (i + 1) ^ 2 + (s (i + 2) - s (i + 1)) / 4 * pad n v (i + 1) ^ 2)]
    --> ⊢ ∑ i ∈ range n, ((s (i + 1) - s i) / 4 * pad n v (i + 1) ^ 2 + (s (i + 2) - s (i + 1)) / 4 * pad n v (i + 1) ^ 2) = …
    simp
  rw [e, ← sum_sub_distrib, pieces hs fun a ha => cellCubic (hs a ha).le ((D a ^ 2 - pad n v a ^ 2) / 2) (-pad n v a * D a) (-D a ^ 2 / 2) 0]
  --> ⊢ ∑ i ∈ range (n + 1), ((D i ^ 2 - pad n v i ^ 2) / 2 * (s (i + 1) - s i) + -pad n v i * D i * (s (i + 1) - s i) ^ 2 / 2 + -D i ^ 2 / 2 * (s (i + 1) - s i) ^ 3 / 3 + 0 * (s (i + 1) - s i) ^ 4 / 4) = ∑ x ∈ range (n + 1), ((1 / (2 * (s (x + 1) - s x)) + (s (x + 1) - s x) / 12) * (pad n v (x + 1) - pad n v x) ^ 2 - ((s (x + 1) - s x) / 4 * pad n v (x + 1) ^ 2 + (s (x + 1) - s x) / 4 * pad n v x ^ 2))
  · refine sum_congr rfl fun a ha => ?_
    --> a : ℕ;  ha : a ∈ range (n + 1)
    --> ⊢ (D a ^ 2 - pad n v a ^ 2) / 2 * (s (a + 1) - s a) + -pad n v a * D a * (s (a + 1) - s a) ^ 2 / 2 + -D a ^ 2 / 2 * (s (a + 1) - s a) ^ 3 / 3 + 0 * (s (a + 1) - s a) ^ 4 / 4 = (1 / (2 * (s (a + 1) - s a)) + (s (a + 1) - s a) / 12) * (pad n v (a + 1) - pad n v a) ^ 2 - ((s (a + 1) - s a) / 4 * pad n v (a + 1) ^ 2 + (s (a + 1) - s a) / 4 * pad n v a ^ 2)
    have := sub_ne_zero.2 (hs a (mem_range.1 ha)).ne'
    --> this : s (a + 1) - s a ≠ 0
    simp only [D]; field_simp; /-> ⊢ ((((pad n v (a + 1) - pad n v a) ^ 2 - pad n v a ^ 2 * (s (a + 1) - s a) ^ 2 + -(pad n v a * (pad n v (a + 1) - pad n v a) * (s (a + 1) - s a) ^ 2)) * 3 + -((pad n v (a + 1) - pad n v a) ^ 2 * (s (a + 1) - s a) ^ 2)) * 4 + (s (a + 1) - s a) ^ 5 * 2 * 3 * 0) * 12 = 3 * ((pad n v (a + 1) - pad n v a) ^ 2 * 4 * (12 + (s (a + 1) - s a) ^ 2 * 2) - (s (a + 1) - s a) ^ 2 * 2 * 12 * (pad n v (a + 1) ^ 2 + pad n v a ^ 2)) -/ ring
  --> ⊢ ∀ i < n + 1, ∀ (x : ℝ), s i ≤ x → x < s (i + 1) → … = (D i ^ 2 - pad n v i ^ 2) / 2 + -pad n v i * D i * (x - s i) + -D i ^ 2 / 2 * (x - s i) ^ 2 + 0 * (x - s i) ^ 3
  · intro a ha x h1 h2
    --> a : ℕ;  ha : a < n + 1;  x : ℝ;  h1 : s a ≤ x;  h2 : x < s (a + 1)
    --> ⊢ … = (D a ^ 2 - pad n v a ^ 2) / 2 + -pad n v a * D a * (x - s a) + -D a ^ 2 / 2 * (x - s a) ^ 2 + 0 * (x - s a) ^ 3
    have u i (hi : i < n + 1) : up (s i) (s (i + 1)) x = (if i < a then 1 else if i = a then (x - s a) / (s (a + 1) - s a) else 0) ∧
        up' (s i) (s (i + 1)) x = if i = a then 1 / (s (a + 1) - s a) else 0 := by
      rcases lt_trichotomy i a with h | rfl | h
      --> h : i < a
      · simpa [h, h.ne] using up_ge (hs i hi) ((grid_mono hs h ha.le).trans h1)
      --> ha : i < n + 1;  h1 : s i ≤ x;  h2 : x < s (i + 1)
      --> ⊢ (up (s i) (s (i + 1)) x = if i < i then 1 else if i = i then (x - s i) / (s (i + 1) - s i) else 0) ∧ up' (s i) (s (i + 1)) x = if i = i then 1 / (s (i + 1) - s i) else 0
      · simpa using up_mid h1 h2
      --> h : a < i
      · simpa [h.not_gt, h.ne'] using up_lt (hs i hi) (h2.trans_le (grid_mono hs h hi.le))
    have e1 : ∑ i ∈ range n, v i * hat' s i x = D a := by
      simp only [D, pad, ← sum_sub_distrib, sum_div]
      --> ⊢ ∑ i ∈ range n, v i * hat' s i x = ∑ i ∈ range n, ((if a + 1 = i + 1 then v i else 0) - if a = i + 1 then v i else 0) / (s (a + 1) - s a)
      refine sum_congr rfl fun i hi => ?_
      --> i : ℕ;  hi : i ∈ range n
      --> ⊢ v i * hat' s i x = ((if a + 1 = i + 1 then v i else 0) - if a = i + 1 then v i else 0) / (s (a + 1) - s a)
      rw [mem_range] at hi
      --> hi : i < n
      rw [hat', (u i (by omega)).2, (u (i + 1) (by omega)).2]; /-> ⊢ v i * ((if i = a then 1 / (s (a + 1) - s a) else 0) - if i + 1 = a then 1 / (s (a + 1) - s a) else 0) = … -/ split_ifs <;> first | omega | ring
    have e2 : ∑ i ∈ range n, v i * hat s i x = pad n v a + D a * (x - s a) := by
      simp only [D, pad, ← sum_sub_distrib, sum_div, sum_mul, ← sum_add_distrib]
      --> ⊢ ∑ i ∈ range n, v i * hat s i x = ∑ x_1 ∈ range n, ((if a = x_1 + 1 then v x_1 else 0) + ((if a + 1 = x_1 + 1 then v x_1 else 0) - if a = x_1 + 1 then v x_1 else 0) / (s (a + 1) - s a) * (x - s a))
      refine sum_congr rfl fun i hi => ?_
      --> i : ℕ;  hi : i ∈ range n
      --> ⊢ v i * hat s i x = (if a = i + 1 then v i else 0) + ((if a + 1 = i + 1 then v i else 0) - if a = i + 1 then v i else 0) / (s (a + 1) - s a) * (x - s a)
      rw [mem_range] at hi
      --> hi : i < n
      rw [hat, (u i (by omega)).1, (u (i + 1) (by omega)).1]; /-> ⊢ v i * ((if i < a then 1 else if i = a then (x - s a) / (s (a + 1) - s a) else 0) - if i + 1 < a then 1 else if i + 1 = a then (x - s a) / (s (a + 1) - s a) else 0) = … -/ split_ifs <;> first | omega | ring
    rw [e1, e2]; /-> ⊢ (D a ^ 2 - (pad n v a + D a * (x - s a)) ^ 2) / 2 = … -/ ring
  --> ⊢ ∀ (x : ℝ), x < s 0 ∨ s (n + 1) ≤ x → … = 0
  · intro x h
    --> x : ℝ;  h : x < s 0 ∨ s (n + 1) ≤ x
    have z i (hi : i ∈ range n) := hat_out (x := x) (hs i (by simp at hi; omega)) (hs (i + 1) (by simpa using hi))
      (h.imp (fun h => h.trans_le (grid_mono hs (by omega) (by simp at hi; omega))) (grid_mono hs (by simp at hi; omega) le_rfl).trans)
    --> z : ∀ i ∈ range n, hat s i x = 0 ∧ hat' s i x = 0
    rw [sum_eq_zero fun i hi => by rw [(z i hi).2, mul_zero], sum_eq_zero fun i hi => by rw [(z i hi).1, mul_zero]]; /-> ⊢ (0 ^ 2 - 0 ^ 2) / 2 = 0 -/ simp

open Numerics in
/-- The Fermi sea, as a matrix between the cells of one radial wave. -/
theorem sea_matrix {t l : ℕ} (hg : 0 < gam) (hs : ∀ i < line t + 1, node t l i < node t l (i + 1)) : ∃ N : ℕ → ℕ → ℝ,
    (∀ i j, N i j = N j i) ∧ (∀ v, 0 ≤ bil (line t) N v v ∧ 0 ≤ bil (line t) (free t l) v v + bil (line t) N v v) ∧
    (∀ i < line t, N i i ≤ sig t l i ^ 2 * (kap ^ 3 / (3 * π))) ∧
    ∀ i < line t, ∀ j < line t, ∀ G, G * N i j ≤ sig t l i * sig t l j * (G * (if i = j then kap ^ 3 / (3 * π) else sea (centre t l i - centre t l j)) +
      |G| * curve * (spread t l i + spread t l j)) := by
  have hκ : 0 ≤ kap := sqrt_nonneg _
  have A {i} (h : i < line t) := hs i (by omega)
  --> A : ∀ {i : ℕ}, i < line t → node t l i < node t l (i + 1)
  have B {i} (h : i < line t) := hs (i + 1) (by omega)
  --> B : ∀ {i : ℕ}, i < line t → node t l (i + 1) < node t l (i + 1 + 1)
  have H {i} (h : i < line t) := hat_H1 (A h) (B h)
  --> H : ∀ {i : ℕ}, i < line t → H1 (hat (node t l) i) (hat' (node t l) i)
  let N (i j : ℕ) := ∫ y : ℝ × ℝ, hat (node t l) i y.1 * hat (node t l) j y.2 * seaK gam kap (y.1 - y.2)
  have I {i j} (hi : i < line t) (hj : j < line t) : HasInt volume (fun y : ℝ × ℝ => hat (node t l) i y.1 * hat (node t l) j y.2 * seaK gam kap (y.1 - y.2)) (N i j) :=
    hasInt (((H hi).nv.prod (H hj).nv).mul_cont (by fun_prop)).int
  have M {i} (h : i < line t) a b c := hat_moment (A h) (B h) a b c (c := centre t l i) rfl
  --> M : ∀ {i : ℕ}, i < line t → ∀ (a b c : ℝ), HasInt volume (fun x => hat (node t l) i x * (a + b * (x - centre t l i) + c * (x - centre t l i) ^ 2)) ((node t l (i + 2) - node t l i) / 2 * (a + c * (((node t l (i + 1) - node t l i) ^ 2 + (node t l (i + 2) - node t l (i + 1)) ^ 2 + (node t l (i + 2) - node t l i) ^ 2) / 36)))
  have P {i j} (hi : i < line t) (hj : j < line t) (y : ℝ × ℝ) := mul_nonneg (hat_nonneg (A hi) (B hi) y.1) (hat_nonneg (A hj) (B hj) y.2)
  --> P : ∀ {i j : ℕ}, i < line t → j < line t → ∀ (y : ℝ × ℝ), 0 ≤ hat (node t l) i y.1 * hat (node t l) j y.2
  refine ⟨N, fun i j => ?_, fun v => ?_, fun i hi => ?_, fun i hi j hj G => ?_⟩
  --> i j : ℕ  ⊢ N i j = N j i
  · refine Eq.trans (integral_congr_ae (.of_forall fun y => ?_)) (integral_prod_swap _)
    --> y : ℝ × ℝ
    --> ⊢ (fun y => hat (node t l) i y.1 * hat (node t l) j y.2 * seaK gam kap (y.1 - y.2)) y = hat (node t l) j y.swap.1 * hat (node t l) i y.swap.2 * seaK gam kap (y.swap.1 - y.swap.2)
    simp only [Prod.swap, seaK, ← neg_sub y.1 y.2, neg_sq, mul_neg, cos_neg]; /-> ⊢ … * ∫ (p : ℝ), fermi kap p * (rexp (-gam ^ 2 * (y.1 - y.2) ^ 2 / 2) * cos (p * (y.1 - y.2))) = hat (node t l) j y.2 * hat (node t l) i y.1 * ∫ (p : ℝ), fermi kap p * (rexp (-gam ^ 2 * (y.1 - y.2) ^ 2 / 2) * cos (p * (y.1 - y.2))) -/ ring
  --> v : ℕ → ℝ  ⊢ 0 ≤ bil (line t) N v v ∧ 0 ≤ bil (line t) (free t l) v v + bil (line t) N v v
  · have V : H1 (fun x => ∑ i ∈ range (line t), v i * hat (node t l) i x) fun x => ∑ i ∈ range (line t), v i * hat' (node t l) i x :=
      ⟨continuous_finset_sum _ fun i hi => continuous_const.mul (H (mem_range.1 hi)).cont, .sum _ fun i hi => (H (mem_range.1 hi)).nv.const_mul _,
        .sum _ fun i hi => (H (mem_range.1 hi)).nw.const_mul _, fun x => .fun_sum fun i hi => ((H (mem_range.1 hi)).deriv x).const_mul _⟩
    have e := (husimi_int hg kap V.nv).2.trans ((HasInt.sum _ fun i hi => HasInt.sum _ fun j hj => (I (mem_range.1 hi) (mem_range.1 hj)).mul (v i * v j)).eq fun y => by
      --> y : ℝ × ℝ
      --> ⊢ ((∑ i ∈ range (line t), v i * hat (node t l) i y.1) * ∑ i ∈ range (line t), v i * hat (node t l) i y.2) * seaK gam kap (y.1 - y.2) = ∑ i ∈ range (line t), ∑ i_1 ∈ range (line t), v i * v i_1 * (hat (node t l) i y.1 * hat (node t l) i_1 y.2 * seaK gam kap (y.1 - y.2))
      rw [sum_mul_sum]; simp only [sum_mul]; /-> ⊢ ∑ x ∈ range (line t), ∑ i ∈ range (line t), v x * hat (node t l) x y.1 * (v i * hat (node t l) i y.2) * seaK gam kap (y.1 - y.2) = … -/ exact sum_congr rfl fun _ _ => sum_congr rfl fun _ _ => by ring)
    --> e : ∫ (x : ℝ × ℝ), (fun z => fermi kap z.2 * husimi gam (fun x => ∑ i ∈ range (line t), v i * hat (node t l) i x) z) x = ∑ i ∈ range (line t), ∑ i_1 ∈ range (line t), v i * v i_1 * N i i_1
    simp only [mul_right_comm _ (v _) (N _ _)] at e
    --> e : ∫ (x : ℝ × ℝ), fermi kap x.2 * husimi gam … x = ∑ x ∈ range (line t), ∑ x_1 ∈ range (line t), v x * N x x_1 * v x_1
    rw [show bil (line t) N v v = _ from e.symm]
    --> ⊢ 0 ≤ ∫ (x : ℝ × ℝ), fermi kap x.2 * husimi gam (fun x => ∑ i ∈ range (line t), v i * hat (node t l) i x) x ∧ 0 ≤ bil (line t) (free t l) v v + ∫ (x : ℝ × ℝ), fermi kap x.2 * husimi gam (fun x => ∑ i ∈ range (line t), v i * hat (node t l) i x) x
    refine ⟨integral_nonneg fun z => mul_nonneg (fermi_ge hκ _).1 (by unfold husimi power; positivity), (coherent_bound hg V).trans (le_of_eq ?_)⟩
    --> ⊢ (∫ (x : ℝ), ((∑ i ∈ range (line t), v i * hat' (node t l) i x) ^ 2 - (∑ i ∈ range (line t), v i * hat (node t l) i x) ^ 2) / 2) + ∫ (z : ℝ × ℝ), fermi (√(1 + gam ^ 2)) z.2 * husimi gam … z = …
    congr 1
    --> ⊢ ∫ (x : ℝ), … = bil (line t) (free t l) v v
    rw [hats_energy hs, ← tri_form, bil, ← sum_sub_distrib]
    --> ⊢ ∑ x ∈ range (line t), (∑ j ∈ range (line t), v x * tri x j (1 / (2 * (node t l (x + 1) - node t l x)) + (node t l (x + 1) - node t l x) / 12) (1 / (2 * (node t l (x + 1 + 1) - node t l (x + 1))) + (node t l (x + 1 + 1) - node t l (x + 1)) / 12) * v j - (node t l (x + 2) - node t l x) / 4 * v x ^ 2) = bil (line t) (free t l) v v
    refine sum_congr rfl fun i hi => ?_
    --> i : ℕ;  hi : i ∈ range (line t)
    --> ⊢ ∑ j ∈ range (line t), v i * tri i j (1 / (2 * (node t l (i + 1) - node t l i)) + (node t l (i + 1) - node t l i) / 12) (1 / (2 * (node t l (i + 1 + 1) - node t l (i + 1))) + (node t l (i + 1 + 1) - node t l (i + 1)) / 12) * v j - (node t l (i + 2) - node t l i) / 4 * v i ^ 2 = ∑ j ∈ range (line t), v i * free t l i j * v j
    simp only [free, link, sig, mul_sub (v i), sub_mul _ _ (v _), sum_sub_distrib, mul_ite, ite_mul, mul_zero, zero_mul, sum_ite_eq, if_pos hi]; /-> ⊢ … = ∑ x ∈ range (line t), v i * tri i x (1 / (2 * (node t l (i + 1) - node t l i)) + (node t l (i + 1) - node t l i) / 12) (1 / (2 * (node t l (i + 1 + 1) - node t l (i + 1))) + (node t l (i + 1 + 1) - node t l (i + 1)) / 12) * v x - v i * ((node t l (i + 2) - node t l i) / 2 / 2) * v i -/ ring
  --> i : ℕ;  hi : i < line t  ⊢ N i i ≤ sig t l i ^ 2 * (kap ^ 3 / (3 * π))
  · refine ((I hi hi).le (((M hi 1 0 0).prod (M hi 1 0 0)).mul (kap ^ 3 / (3 * π))) fun y => ?_).trans (le_of_eq (by unfold sig; ring))
    --> y : ℝ × ℝ
    --> ⊢ hat (node t l) i y.1 * hat (node t l) i y.2 * seaK gam kap (y.1 - y.2) ≤ kap ^ 3 / (3 * π) * (hat (node t l) i y.1 * (1 + 0 * (y.1 - centre t l i) + 0 * (y.1 - centre t l i) ^ 2) * (hat (node t l) i y.2 * (1 + 0 * (y.2 - centre t l i) + 0 * (y.2 - centre t l i) ^ 2)))
    linarith [mul_le_mul_of_nonneg_left (seaK_le gam hκ (y.1 - y.2)) (P hi hi y)]
  --> i : ℕ;  hi : i < line t;  j : ℕ;  hj : j < line t;  G : ℝ
  · have e : (if i = j then kap ^ 3 / (3 * π) else sea (centre t l i - centre t l j)) = seaK gam kap (centre t l i - centre t l j) := by
      have m {i j} (hj : j < line t) (h : i < j) : centre t l i < centre t l j := by
        unfold centre
        --> ⊢ (node t l i + node t l (i + 1) + node t l (i + 2)) / 3 < (node t l j + node t l (j + 1) + node t l (j + 2)) / 3
        linarith [A (h.trans hj), grid_mono hs (show i + 1 ≤ j by omega) (by omega), A hj, grid_mono hs (show i + 2 ≤ j + 2 by omega) (by omega)]
      split_ifs with h
      --> h : i = j  ⊢ kap ^ 3 / (3 * π) = seaK gam kap (centre t l i - centre t l j)
      · rw [h, sub_self, seaK_zero _ hκ]
      --> h : ¬i = j  ⊢ sea (centre t l i - centre t l j) = seaK gam kap (centre t l i - centre t l j)
      · exact (seaK_eq _ hκ (sub_ne_zero.2 ((lt_or_gt_of_ne h).elim (fun h => (m hj h).ne) fun h => (m hi h).ne'))).symm
    rw [e]
    --> ⊢ G * N i j ≤ sig t l i * sig t l j * (G * seaK gam kap (centre t l i - centre t l j) + …)
    obtain ⟨c, T⟩ := seaK_taylor hg hκ (centre t l i - centre t l j)
    --> c : ℝ
    --> T : ∀ (x : ℝ), |seaK gam kap (centre t l i - centre t l j + x) - seaK gam kap (centre t l i - centre t l j) - x * c| ≤ kap ^ 3 / (3 * π) * (kap ^ 2 / 5 + 2 * gam * (gam + kap)) / 2 * x ^ 2
    refine ((((I hi hj).mul G).le (((M hi (G * seaK gam kap (centre t l i - centre t l j)) (G * c) (|G| * curve)).prod (M hj 1 0 0)).add
      (((M hi 1 0 0).prod (M hj 0 (-G * c) (|G| * curve))).add ((M hi 0 1 0).prod (M hj 0 (-2 * |G| * curve) 0))))) fun y => ?_).trans
      (le_of_eq (by unfold sig spread; ring))
    --> y : ℝ × ℝ  ⊢ (long)
    have T := mul_le_mul_of_nonneg_left (T (y.1 - y.2 - (centre t l i - centre t l j))) (abs_nonneg G)
    --> T : |G| * |seaK gam kap (centre t l i - centre t l j + (y.1 - y.2 - (centre t l i - centre t l j))) - … - (y.1 - y.2 - (centre t l i - centre t l j)) * c| ≤ |G| * (… * (y.1 - y.2 - (centre t l i - centre t l j)) ^ 2)
    --> ⊢ (long)
    rw [← abs_mul, add_sub_cancel] at T
    --> T : |G * (seaK gam kap (y.1 - y.2) - … - …)| ≤ …  ⊢ (long)
    have := mul_le_mul_of_nonneg_left ((le_abs_self _).trans T) (P hi hj y)
    --> this : hat (node t l) i y.1 * hat (node t l) j y.2 * (G * (seaK gam kap (y.1 - y.2) - seaK gam kap (centre t l i - centre t l j) - (y.1 - y.2 - (centre t l i - centre t l j)) * c)) ≤ hat (node t l) i y.1 * hat (node t l) j y.2 * (|G| * (kap ^ 3 / (3 * π) * (kap ^ 2 / 5 + 2 * gam * (gam + kap)) / 2 * (y.1 - y.2 - (centre t l i - centre t l j)) ^ 2))
    --> ⊢ (long)
    rw [← curve] at this; /-> this : … ≤ … * (|G| * (curve * …))  ⊢ (long) -/ linarith

end SC
end

/-! ## One radial wave -/
noncomputable section
namespace SC
open MeasureTheory Finset Numerics

section
variable {u w : ℝ → ℝ} (d : ∀ x, HasDerivAt u (w x) x) (cw : Continuous w)
include d cw
lemma increment {a x y b : ℝ} (h1 : a ≤ x) (h2 : x ≤ y) (h3 : y ≤ b) : (u y - u x) ^ 2 ≤ (y - x) * ∫ s in Set.Ioc a b, w s ^ 2 := by
  refine (HasInt.cs (f := fun _ => 1) (g := w) ((cellCubic h2 1 0 0 0).congr (by simp) (b := y - x) (by simp)) (cellInt x y _)
    ((cellFTC h2 d cw).congr (by simp) rfl)).trans (mul_le_mul_of_nonneg_left ?_ (by linarith))
  --> ⊢ ∫ (x : ℝ) in Set.Ioc x y, w x ^ 2 ≤ ∫ (s : ℝ) in Set.Ioc a b, w s ^ 2
  exact setIntegral_mono_set (cellInt a b _).1 (.of_forall fun _ => sq_nonneg _) (Set.Ioc_subset_Ioc h1 h3).eventuallyLE

lemma cell_bound {a b h m A B k ω g v : ℝ} (l : a < b) (hh : h = b - a) (hm : m = (a + b) / 2) (hk : 0 < k) (hω : 0 ≤ ω)
    (hg : g = (1 + min (A - |B| * (h / 2 + 1 / k) - ω) 0 * h ^ 2 / 4) / h) (g0 : 0 < g) {F : ℝ → ℝ}
    (hF : HasInt (volume.restrict (Set.Ioc a b)) F v) (le : ∀ x ∈ Set.Ioc a b, w x ^ 2 / 2 + (A + B * (x - m)) * u x ^ 2 ≤ F x)
    {X z : ℝ} (hX : X = ∫ x in Set.Ioc a b, u x) (hz : z = ∫ x in Set.Ioc a b, (x - m) * u x) :
    g * (X / h - u a) ^ 2 + g * (u b - X / h) ^ 2 + (A / h - |B| * k * h / 12) * X ^ 2 + ω * (12 * z ^ 2 / h ^ 3) ≤ v := by
  have cu : Continuous u := continuous_iff_continuousAt.2 fun x => (d x).continuousAt
  have h0 : 0 < h := by linarith
  obtain ⟨c, rfl⟩ : ∃ c, X = c * h := ⟨X / h, by field_simp⟩
  --> ⊢ g * (c * h / h - u a) ^ 2 + g * (u b - c * h / h) ^ 2 + (A / h - |B| * k * h / 12) * (c * h) ^ 2 + ω * (12 * z ^ 2 / h ^ 3) ≤ v
  rw [mul_div_cancel_right₀ _ h0.ne']
  --> ⊢ g * (c - u a) ^ 2 + g * (u b - c) ^ 2 + … + ω * (12 * z ^ 2 / h ^ 3) ≤ v
  have IX := cellInt a b u; have Iz := cellInt a b fun x => (x - m) * u x
  --> IX : HasInt (volume.restrict (Set.Ioc a b)) u (∫ (x : ℝ) in Set.Ioc a b, u x)
  --> Iz : HasInt (volume.restrict (Set.Ioc a b)) (fun x => (x - m) * u x) (∫ (x : ℝ) in Set.Ioc a b, (x - m) * u x)
  rw [← hX] at IX; rw [← hz] at Iz
  --> IX : HasInt (volume.restrict (Set.Ioc a b)) u (c * h)
  --> Iz : HasInt (volume.restrict (Set.Ioc a b)) (fun x => (x - m) * u x) z
  have Ie := cellInt a b fun x => (u x - c) ^ 2
  --> Ie : HasInt (volume.restrict (Set.Ioc a b)) (fun x => (u x - c) ^ 2) (∫ (x : ℝ) in Set.Ioc a b, (u x - c) ^ 2)
  have It := cellInt a b fun x => w x ^ 2
  --> It : HasInt (volume.restrict (Set.Ioc a b)) (fun x => w x ^ 2) (∫ (x : ℝ) in Set.Ioc a b, w x ^ 2)
  generalize ∫ x in Set.Ioc a b, (u x - c) ^ 2 = e at Ie
  --> e : ℝ;  Ie : HasInt (volume.restrict (Set.Ioc a b)) (fun x => (u x - c) ^ 2) e
  generalize ∫ x in Set.Ioc a b, w x ^ 2 = t at It
  --> t : ℝ;  It : HasInt (volume.restrict (Set.Ioc a b)) (fun x => w x ^ 2) t
  have e0 := Ie.nonneg fun _ => sq_nonneg _
  --> e0 : 0 ≤ e
  have Q := cellCubic l.le; simp only [← hh] at Q
  --> Q : ∀ (c0 c1 c2 c3 : ℝ), HasInt (volume.restrict (Set.Ioc a b)) (fun x => c0 + c1 * (x - a) + c2 * (x - a) ^ 2 + c3 * (x - a) ^ 3) (c0 * h + c1 * h ^ 2 / 2 + c2 * h ^ 3 / 3 + c3 * h ^ 4 / 4)
  have hb : b = a + h := by linarith
  have hm' : m = a + h / 2 := by linarith
  have e1 : 12 * z ^ 2 / h ^ 3 ≤ e := by
    have := HasInt.cs (f := fun x => x - m) ((Q (h ^ 2 / 4) (-h) 1 0).congr (fun x => by rw [hm']; ring) (b := h ^ 3 / 12) (by ring)) Ie
      ((Iz.add (Q (c * h / 2) (-c) 0 0)).congr (fun x => by rw [hm']; ring) (b := z) (by ring))
    --> this : z ^ 2 ≤ h ^ 3 / 12 * e
    rw [div_le_iff₀ (by positivity)]; /-> ⊢ 12 * z ^ 2 ≤ e * h ^ 3 -/ linarith
  have e2 : e ≤ h ^ 2 * t / 8 := by
    have am : a ≤ m := by linarith
    have mb : m ≤ b := by linarith
    have U f (c : Continuous f) := ((cellInt a m f c).union (cellInt m b f c) (Set.Ioc_disjoint_Ioc_of_le le_rfl) measurableSet_Ioc (Set.Ioc_union_Ioc_eq_Ioc am mb))
    --> U : ∀ (f : ℝ → ℝ), Continuous f → HasInt (volume.restrict (Set.Ioc a b)) f ((∫ (x : ℝ) in Set.Ioc a m, f x) + ∫ (x : ℝ) in Set.Ioc m b, f x)
    have p := (cellInt a m fun x => (u x - u m) ^ 2).le_on ((cellCubic am (m - a) (-1) 0 0).mul (∫ s in Set.Ioc a m, w s ^ 2)) measurableSet_Ioc
      fun x hx => by linarith [increment d cw hx.1.le hx.2 le_rfl]
    --> p : ∫ (x : ℝ) in Set.Ioc a m, (u x - u m) ^ 2 ≤ (∫ (s : ℝ) in Set.Ioc a m, w s ^ 2) * ((m - a) * (m - a) + -1 * (m - a) ^ 2 / 2 + 0 * (m - a) ^ 3 / 3 + 0 * (m - a) ^ 4 / 4)
    have q := (cellInt m b fun x => (u x - u m) ^ 2).le_on ((cellCubic mb 0 1 0 0).mul (∫ s in Set.Ioc m b, w s ^ 2)) measurableSet_Ioc
      fun x hx => by linarith [increment d cw le_rfl hx.1.le hx.2]
    --> q : ∫ (x : ℝ) in Set.Ioc m b, (u x - u m) ^ 2 ≤ (∫ (s : ℝ) in Set.Ioc m b, w s ^ 2) * (0 * (b - m) + 1 * (b - m) ^ 2 / 2 + 0 * (b - m) ^ 3 / 3 + 0 * (b - m) ^ 4 / 4)
    have s := (Ie.add ((IX.sub (Q c 0 0 0)).mul (2 * (c - u m)))).le (U (fun x => (u x - u m) ^ 2) (by fun_prop)) fun x => by nlinarith [sq_nonneg (c - u m)]
    --> s : e + 2 * (c - u m) * (c * h - (c * h + 0 * h ^ 2 / 2 + 0 * h ^ 3 / 3 + 0 * h ^ 4 / 4)) ≤ (∫ (x : ℝ) in Set.Ioc a m, (u x - u m) ^ 2) + ∫ (x : ℝ) in Set.Ioc m b, (u x - u m) ^ 2
    rw [← It.2, (U (fun x => w x ^ 2) (by fun_prop)).2]
    --> ⊢ e ≤ h ^ 2 * ((∫ (x : ℝ) in Set.Ioc a m, w x ^ 2) + ∫ (x : ℝ) in Set.Ioc m b, w x ^ 2) / 8
    rw [show m - a = h / 2 by linarith] at p; rw [show b - m = h / 2 by linarith] at q
    --> p : … ≤ (∫ (s : ℝ) in Set.Ioc a m, w s ^ 2) * (h / 2 * (h / 2) + -1 * (h / 2) ^ 2 / 2 + 0 * (h / 2) ^ 3 / 3 + 0 * (h / 2) ^ 4 / 4)
    --> q : … ≤ (∫ (s : ℝ) in Set.Ioc m b, w s ^ 2) * (0 * (h / 2) + 1 * (h / 2) ^ 2 / 2 + 0 * (h / 2) ^ 3 / 3 + 0 * (h / 2) ^ 4 / 4)
    linarith
  have e3 : (c - u a) ^ 2 + (u b - c) ^ 2 ≤ h * t / 2 := by
    have I1 := cellFTC l.le (fun x => ((hasDerivAt_id' x).sub_const a).fun_mul (d x)) (by fun_prop)
    --> I1 : HasInt (volume.restrict (Set.Ioc a b)) (fun x => 1 * u x + (x - a) * w x) ((b - a) * u b - (a - a) * u a)
    have K (α β : ℝ) := (((It.sub ((cellFTC l.le d cw).mul (2 * α))).sub ((I1.sub IX).mul (2 * β))).add (Q (α ^ 2) (2 * α * β) (β ^ 2) 0)).nonneg
      fun x => by linarith [sq_nonneg (w x - α - β * (x - a))]
    --> K : ∀ (α β : ℝ), 0 ≤ t - 2 * α * (u b - u a) - 2 * β * ((b - a) * u b - (a - a) * u a - c * h) + (α ^ 2 * h + 2 * α * β * h ^ 2 / 2 + β ^ 2 * h ^ 3 / 3 + 0 * h ^ 4 / 4)
    have := mul_nonneg h0.le (K ((4 * (c - u a) - 2 * (u b - c)) / h) (6 * (u b + u a - 2 * c) / h ^ 2))
    --> this : 0 ≤ h * (t - 2 * ((4 * (c - u a) - 2 * (u b - c)) / h) * (u b - u a) - 2 * (6 * (u b + u a - 2 * c) / h ^ 2) * ((b - a) * u b - (a - a) * u a - c * h) + (((4 * (c - u a) - 2 * (u b - c)) / h) ^ 2 * h + 2 * ((4 * (c - u a) - 2 * (u b - c)) / h) * (6 * (u b + u a - 2 * c) / h ^ 2) * h ^ 2 / 2 + (6 * (u b + u a - 2 * c) / h ^ 2) ^ 2 * h ^ 3 / 3 + 0 * h ^ 4 / 4))
    rw [← hh] at this
    --> this : 0 ≤ h * (… - … * (h * u b - (a - a) * u a - c * h) + …)
    have : 0 ≤ h * t - 2 * ((c - u a) ^ 2 + (u b - c) ^ 2) - 2 * (u a + u b - 2 * c) ^ 2 := this.trans (le_of_eq (by field_simp; /-> ⊢ 4 * (h * (h * t - 2 * (4 * (c - u a) - 2 * (u b - c)) * (u b - u a)) - 2 * 6 * (u b + u a - 2 * c) * (h * u b - u a * a * (1 - 1) - h * c)) * 3 + h * (4 * ((4 * (c - u a) - 2 * (u b - c)) * (4 * (c - u a) - 2 * (u b - c) + 6 * (u b + u a - 2 * c)) * 3 + 6 ^ 2 * (u b + u a - 2 * c) ^ 2) + h ^ 5 * 3 * 0) = h * 4 * 3 * (h * t - 2 * ((c - u a) ^ 2 + (u b - c) ^ 2) - 2 * (u a + u b - 2 * c) ^ 2) -/ ring))
    linarith [sq_nonneg (u a + u b - 2 * c)]
  have e4 := (((((It.mul (1 / 2)).add (Ie.mul (A - |B| * h / 2))).add (IX.mul (2 * A * c))).add (Iz.mul (2 * B * c))).sub
    ((Q (A - B * h / 2) B 0 0).mul (c ^ 2))).le_on hF measurableSet_Ioc fun x hx => by
      --> x : ℝ;  hx : x ∈ Set.Ioc a b
      --> ⊢ 1 / 2 * w x ^ 2 + (A - |B| * h / 2) * (u x - c) ^ 2 + 2 * A * c * u x + 2 * B * c * ((x - m) * u x) - c ^ 2 * (A - B * h / 2 + B * (x - a) + 0 * (x - a) ^ 2 + 0 * (x - a) ^ 3) ≤ F x
      have : |B * (x - m)| ≤ |B| * (h / 2) := by rw [abs_mul]; gcongr; /-> ⊢ |x - m| ≤ h / 2 -/ exact abs_le.2 ⟨by linarith [hx.1], by linarith [hx.2]⟩
      have := mul_le_mul_of_nonneg_right (abs_le.1 this).1 (sq_nonneg (u x - c))
      --> this : -(|B| * (h / 2)) * (u x - c) ^ 2 ≤ B * (x - m) * (u x - c) ^ 2
      have le := le x hx; rw [hm'] at *; /-> hm' : a + h / 2 = a + h / 2;  this✝ : |B * (x - (a + h / 2))| ≤ |B| * (h / 2);  this : -(|B| * (h / 2)) * (u x - c) ^ 2 ≤ B * (x - (a + h / 2)) * (u x - c) ^ 2;  le : w x ^ 2 / 2 + (A + B * (x - (a + h / 2))) * u x ^ 2 ≤ F x  ⊢ … + 2 * B * c * ((x - (a + h / 2)) * u x) - … ≤ F x -/ linarith
  --> e4 : 1 / 2 * t + (A - |B| * h / 2) * e + 2 * A * c * (c * h) + 2 * B * c * z - c ^ 2 * ((A - B * h / 2) * h + B * h ^ 2 / 2 + 0 * h ^ 3 / 3 + 0 * h ^ 4 / 4) ≤ v
  have e5 : -(2 * B * c * z) ≤ |B| * (k * h ^ 3 * c ^ 2 / 12 + e / k) := by
    have : |2 * c * z| ≤ k * h ^ 3 * c ^ 2 / 12 + e / k := by
      grw [← e1]; rw [abs_le]; /-> ⊢ -(k * h ^ 3 * c ^ 2 / 12 + 12 * z ^ 2 / h ^ 3 / k) ≤ 2 * c * z ∧ 2 * c * z ≤ k * h ^ 3 * c ^ 2 / 12 + 12 * z ^ 2 / h ^ 3 / k -/ constructor <;> field_simp <;> nlinarith [sq_nonneg (k * h ^ 3 * c + 12 * z), sq_nonneg (k * h ^ 3 * c - 12 * z)]
    grw [← this]; rw [← abs_mul]; /-> ⊢ -(2 * B * c * z) ≤ |B * (2 * c * z)| -/ linarith [neg_le_abs (B * (2 * c * z))]
  have e6 := mul_le_mul_of_nonneg_right (min_le_left (A - |B| * (h / 2 + 1 / k) - ω) 0) e0
  --> e6 : min (A - |B| * (h / 2 + 1 / k) - ω) 0 * e ≤ (A - |B| * (h / 2 + 1 / k) - ω) * e
  have e7 := mul_le_mul_of_nonpos_left e2 (min_le_right (A - |B| * (h / 2 + 1 / k) - ω) 0)
  --> e7 : min (A - |B| * (h / 2 + 1 / k) - ω) 0 * (h ^ 2 * t / 8) ≤ min (A - |B| * (h / 2 + 1 / k) - ω) 0 * e
  rw [eq_div_iff h0.ne'] at hg
  --> hg : g * h = 1 + min (A - |B| * (h / 2 + 1 / k) - ω) 0 * h ^ 2 / 4
  have e8 : A / h * (c * h) ^ 2 = A * c ^ 2 * h := by field_simp
  linear_combination e4 + e5 + e6 + e7 + e8 + g * e3 + ω * e1 + t / 2 * hg
end

/-- The radial function with the value `c 0 i` and the slope `c 1 i` at the middle of cell `i`. -/
def rad (t : ℕ) (c : ℕ → ℕ → ℝ) (x : ℝ) : ℝ :=
  ∑ i ∈ range (n t), (c 0 i + c 1 i * (x - mid t i)) * (Set.Ioc (r t i) (r t (i + 1))).indicator 1 x
def flat (e : ℕ → ℝ) (d i : ℕ) : ℝ := if d = 0 then e i else 0
def nuF (t : ℕ) (x : ℝ) : ℝ := if x ≤ r t 0 then nu t 0 else if x ≤ r t (n t) then rad t (fun d i => if d = 0 then nu t i else nu1 t i) x else Z t / r t (n t)
/-- The short-range mean field, less the self-energy. -/
def own (t : ℕ) (x : ℝ) : ℝ := ∑ k ∈ range (NF t), mean t k * rad t (feat t 0 k) x -
  (∑ L ∈ range (NL t), (2 * (L : ℝ) + 1) * ∑ k ∈ range (NF t), rad t (feat t L k) x ^ 2) / 2
def Vat (t : ℕ) (x : ℝ) : ℝ := nuF t x + own t x - Z t / x
def mom (t : ℕ) (c : ℕ → ℕ → ℝ) (R : ℝ → ℝ) : ℝ := ∫ x in Set.Ioi 0, rad t c x * (x * R x)

lemma rad_nice (t c) : Nice (rad t c) := by
  refine .sum _ fun i _ => Nice.cont_mul ⟨measurable_const.indicator measurableSet_Ioc, .intro (isCompact_Icc (a := r t i) (b := r t (i + 1)))
    fun x hx => Set.indicator_of_notMem (fun h => hx (Set.Ioc_subset_Icc_self h)) _, 1, fun x => ?_⟩ (by fun_prop)
  --> i : ℕ;  x✝ : i ∈ range (n t);  x : ℝ  ⊢ |(Set.Ioc (r t i) (r t (i + 1))).indicator 1 x| ≤ 1
  rw [Set.indicator_apply]; /-> ⊢ |if x ∈ Set.Ioc (r t i) (r t (i + 1)) then 1 x else 0| ≤ 1 -/ split_ifs <;> simp
lemma own_nice (t) : Nice (own t) := by
  convert (Nice.sum (range (NF t)) fun k _ => (rad_nice t (feat t 0 k)).const_mul (mean t k)).add ((Nice.sum (range (NL t)) fun L _ =>
    (Nice.sum (range (NF t)) fun k _ => (rad_nice t (feat t L k)).mul (rad_nice t (feat t L k))).const_mul (2 * L + 1)).const_mul (-1 / 2)) using 2
  --> x✝ : ℝ
  --> ⊢ own t x✝ = ∑ i ∈ range (NF t), mean t i * rad t (feat t 0 i) x✝ + -1 / 2 * ∑ i ∈ range (NL t), (2 * ↑i + 1) * ∑ i_1 ∈ range (NF t), rad t (feat t i i_1) x✝ * rad t (feat t i i_1) x✝
  simp only [own, pow_two]; /-> ⊢ ∑ k ∈ range (NF t), mean t k * rad t (feat t 0 k) x✝ - (∑ x ∈ range (NL t), (2 * ↑x + 1) * ∑ x_1 ∈ range (NF t), rad t (feat t x x_1) x✝ * rad t (feat t x x_1) x✝) / 2 = ∑ k ∈ range (NF t), mean t k * rad t (feat t 0 k) x✝ + … -/ ring
@[fun_prop] lemma nuF_meas (t) : Measurable (nuF t) :=
  .ite measurableSet_Iic measurable_const (.ite measurableSet_Iic (rad_nice _ _).meas measurable_const)
lemma nuF_bdd (t) : ∃ C, ∀ x, |nuF t x| ≤ C := by
  obtain ⟨C, h⟩ := (rad_nice t fun d i => if d = 0 then nu t i else nu1 t i).bdd
  --> C : ℝ;  h : ∀ (x : ℝ), |rad t (fun d i => if d = 0 then nu t i else nu1 t i) x| ≤ C
  exact ⟨max (max |nu t 0| |Z t / r t (n t)|) C, fun x => by unfold nuF; /-> x : ℝ  ⊢ |if x ≤ r t 0 then nu t 0 else if x ≤ r t (n t) then rad t (fun d i => if d = 0 then nu t i else nu1 t i) x else Z t / r t (n t)| ≤ max (max |nu t 0| |Z t / r t (n t)|) C -/ split_ifs <;> simp [h x]⟩

section
variable (F : Facts) {t : ℕ} (ht : t < 2)
include F ht
lemma r_lt : ∀ i < n t, r t i < r t (i + 1) := (F.1 t ht).2.2
lemma r_mono {i j} (a : i ≤ j) (b : j ≤ n t) : r t i ≤ r t j := grid_mono (r_lt F ht) a b
lemma r_pos {i} (b : i ≤ n t) : 0 < r t i := (F.1 t ht).2.1.trans_le (r_mono F ht i.zero_le b)
lemma rad_cell {i x} (hi : i < n t) (hx : x ∈ Set.Ioc (r t i) (r t (i + 1))) (c) : rad t c x = c 0 i + c 1 i * (x - mid t i) := by
  rw [rad, sum_eq_single_of_mem i (mem_range.2 hi), Set.indicator_of_mem hx, Pi.one_apply, mul_one]
  --> ⊢ ∀ b ∈ range (n t), b ≠ i → (c 0 b + c 1 b * (x - mid t b)) * (Set.Ioc (r t b) (r t (b + 1))).indicator 1 x = 0
  intro j hj ne
  --> j : ℕ;  hj : j ∈ range (n t);  ne : j ≠ i
  --> ⊢ (c 0 j + c 1 j * (x - mid t j)) * (Set.Ioc (r t j) (r t (j + 1))).indicator 1 x = 0
  rw [Set.indicator_of_notMem, mul_zero]
  --> ⊢ x ∉ Set.Ioc (r t j) (r t (j + 1))
  rintro ⟨a, b⟩
  --> a : r t j < x;  b : x ≤ r t (j + 1)  ⊢ False
  rcases lt_or_gt_of_ne ne with k | k
  --> k : j < i
  · linarith [hx.1, r_mono F ht (show j + 1 ≤ i from k) hi.le]
  --> k : i < j
  · linarith [hx.2, r_mono F ht (show i + 1 ≤ j from k) (mem_range.1 hj).le]
lemma rad_out {x} (hx : x ≤ r t 0 ∨ r t (n t) < x) (c) : rad t c x = 0 := by
  refine sum_eq_zero fun j hj => ?_
  --> j : ℕ;  hj : j ∈ range (n t)
  --> ⊢ (c 0 j + c 1 j * (x - mid t j)) * (Set.Ioc (r t j) (r t (j + 1))).indicator 1 x = 0
  rw [Set.indicator_of_notMem, mul_zero]
  --> ⊢ x ∉ Set.Ioc (r t j) (r t (j + 1))
  rintro ⟨a, b⟩
  --> a : r t j < x;  b : x ≤ r t (j + 1)  ⊢ False
  rcases hx with k | k <;> linarith [r_mono F ht j.zero_le (mem_range.1 hj).le, r_mono F ht (show j + 1 ≤ _ from mem_range.1 hj) le_rfl]
omit F ht in
lemma where_is (t : ℕ) (x : ℝ) : (x ≤ r t 0 ∨ r t (n t) < x) ∨ ∃ i < n t, x ∈ Set.Ioc (r t i) (r t (i + 1)) := by
  rw [or_iff_not_imp_left, not_or]; rintro ⟨a, b⟩
  --> a : ¬x ≤ r t 0;  b : ¬r t (n t) < x  ⊢ ∃ i < n t, x ∈ Set.Ioc (r t i) (r t (i + 1))
  simpa using crossing (fun i => r t i < x) (not_le.1 a) b
lemma nuF_cell {i x} (hi : i < n t) (hx : x ∈ Set.Ioc (r t i) (r t (i + 1))) : nuF t x = nu t i + nu1 t i * (x - mid t i) := by
  rw [nuF, if_neg ((r_mono F ht i.zero_le hi.le).trans_lt hx.1).not_ge, if_pos (hx.2.trans (r_mono F ht hi le_rfl)), rad_cell F ht hi hx]; /-> ⊢ (if 0 = 0 then nu t i else nu1 t i) + (if 1 = 0 then nu t i else nu1 t i) * (x - mid t i) = nu t i + nu1 t i * (x - mid t i) -/ simp [flat]

lemma rad_int (c) {f : ℝ → ℝ} {v : ℕ → ℝ}
    (k : ∀ i < n t, HasInt (volume.restrict (Set.Ioc (r t i) (r t (i + 1)))) (fun x => rad t c x * f x) (v i)) :
    ∫ x in Set.Ioi 0, rad t c x * f x = ∑ i ∈ range (n t), v i := by
  rw [← (HasInt.grid (r_lt F ht) k).2]
  --> ⊢ … = ∫ (x : ℝ) in Set.Ioc (r t 0) (r t (n t)), (fun x => rad t c x * f x) x
  refine setIntegral_eq_of_subset_of_forall_diff_eq_zero measurableSet_Ioi (fun x hx => (r_pos F ht (Nat.zero_le _)).trans hx.1) fun x hx => ?_
  --> x : ℝ;  hx : x ∈ Set.Ioi 0 \ Set.Ioc (r t 0) (r t (n t))  ⊢ rad t c x * f x = 0
  rw [rad_out F ht (by simpa [or_iff_not_imp_left] using hx.2), zero_mul]
lemma rad_gram (a b : ℕ → ℝ) : ∫ x in Set.Ioi 0, rad t (flat a) x * rad t (flat b) x = ∑ i ∈ range (n t), h t i * a i * b i :=
  rad_int F ht _ fun i hi => ((cellCubic (r_lt F ht i hi).le (a i * b i) 0 0 0).congr (fun _ => rfl) (by unfold h; ring)).on measurableSet_Ioc
    fun x hx => by simp [rad_cell F ht hi hx, flat]

lemma pot_cell (l : ℕ) {i x} (hi : i < n t) (hx : x ∈ Set.Ioc (r t i) (r t (i + 1))) :
    V0 t l i + V1 t l i * (x - mid t i) ≤ Vat t x + l * (l + 1) / 2 / x ^ 2 := by
  have a := r_pos F ht hi.le; have b : 0 < r t (i + 1) := r_pos F ht hi
  --> a : 0 < r t i
  have x0 := a.trans hx.1
  --> x0 : 0 < x
  have m0 : 0 < mid t i := by unfold mid; /-> ⊢ 0 < (r t i + r t (i + 1)) / 2 -/ positivity
  have z := (F.2.2.2.2.2.2.2.1 t ht).1
  --> z : 0 < Z t
  have q := mul_nonneg (sub_nonneg.2 hx.1.le) (sub_nonneg.2 hx.2)
  --> q : 0 ≤ (x - r t i) * (r t (i + 1) - x)
  have e1 : 1 / x ≤ (mid t i - (x - mid t i)) / (r t i * r t (i + 1)) := by rw [div_le_div_iff₀ x0 (by positivity), mid]; /-> ⊢ 1 * (r t i * r t (i + 1)) ≤ ((r t i + r t (i + 1)) / 2 - (x - (r t i + r t (i + 1)) / 2)) * x -/ linarith
  have e2 : 1 / mid t i ^ 2 - 2 * (x - mid t i) / mid t i ^ 3 ≤ 1 / x ^ 2 := by
    field_simp; /-> ⊢ x ^ 2 * (mid t i - 2 * (x - mid t i)) ≤ mid t i ^ 3 -/ linarith [show 0 ≤ (x - mid t i) ^ 2 * (2 * x + mid t i) by positivity]
  have e3 : ∑ L ∈ range (NL t), (2 * (L : ℝ) + 1) * ∑ k ∈ range (NF t), rad t (feat t L k) x ^ 2 ≤
      ∑ L ∈ range (NL t), (2 * (L : ℝ) + 1) * ∑ k ∈ range (NF t), (feat t L k 0 i ^ 2 + (feat t L k 1 i * h t i / 2) ^ 2) +
      (∑ L ∈ range (NL t), (2 * (L : ℝ) + 1) * ∑ k ∈ range (NF t), feat t L k 0 i * feat t L k 1 i) * (2 * (x - mid t i)) := by
    rw [sum_mul, ← sum_add_distrib]; refine sum_le_sum fun L _ => ?_
    --> L : ℕ;  x✝ : L ∈ range (NL t)  ⊢ … ≤ … + ((2 * ↑L + 1) * …) * (2 * (x - mid t i))
    rw [mul_assoc, ← mul_add, sum_mul, ← sum_add_distrib]; gcongr with k
    --> k : ℕ;  a✝ : k ∈ range (NF t)
    --> ⊢ rad t (feat t L k) x ^ 2 ≤ feat t L k 0 i ^ 2 + (feat t L k 1 i * h t i / 2) ^ 2 + feat t L k 0 i * feat t L k 1 i * (2 * (x - mid t i))
    rw [rad_cell F ht hi hx, mid, h]; /-> ⊢ (feat t L k 0 i + feat t L k 1 i * (x - (r t i + r t (i + 1)) / 2)) ^ 2 ≤ feat t L k 0 i ^ 2 + (feat t L k 1 i * (r t (i + 1) - r t i) / 2) ^ 2 + feat t L k 0 i * feat t L k 1 i * (2 * (x - (r t i + r t (i + 1)) / 2)) -/ linarith [mul_nonneg (sq_nonneg (feat t L k 1 i)) q]
  have e4 : ∑ k ∈ range (NF t), mean t k * rad t (feat t 0 k) x = ∑ k ∈ range (NF t), mean t k * feat t 0 k 0 i + (∑ k ∈ range (NF t), mean t k * feat t 0 k 1 i) * (x - mid t i) := by
    simp only [rad_cell F ht hi hx, mul_add, sum_add_distrib, sum_mul, mul_assoc]
  rw [V0, V1, pot0, pot1, Vat, own, nuF_cell F ht hi hx, e4]
  linear_combination Z t * e1 + (l * (l + 1) / 2 : ℝ) * e2 + e3 / 2

lemma pot_first {x} (x0 : 0 < x) (hx : x ≤ r t 0) : -(Z t + |nu t 0| * r t 0) ≤ x * Vat t x := by
  have : x * Vat t x = x * nu t 0 - Z t := by simp [Vat, own, rad_out F ht (.inl hx), nuF, hx]; /-> ⊢ x * (nu t 0 - Z t / x) = x * nu t 0 - Z t -/ field_simp
  rw [this]; /-> ⊢ -(Z t + |nu t 0| * r t 0) ≤ x * nu t 0 - Z t -/ nlinarith [neg_abs_le (nu t 0), abs_nonneg (nu t 0)]
lemma pot_tail {x} (hx : r t (n t) < x) : 0 ≤ Vat t x := by
  simp [Vat, own, rad_out F ht (.inr hx), nuF, hx.not_ge, ((r_mono F ht (Nat.zero_le _) le_rfl).trans_lt hx).not_ge]
  --> ⊢ Z t / x ≤ Z t / r t (n t)
  exact div_le_div_of_nonneg_left (F.2.2.2.2.2.2.2.1 t ht).1.le (r_pos F ht le_rfl) hx.le

/-- In the high waves the classical energy is positive everywhere. -/
lemma pot_high {x} (x0 : 0 < x) : 0 ≤ (nside t 1 : ℝ) * (nside t 1 + 1) / 2 + x ^ 2 * Vat t x := by
  obtain ⟨z, b, c⟩ := F.2.2.2.2.2.2.2.1 t ht
  --> z : 0 < Z t;  b : 0 < before t 0 0
  --> c : ∀ i < n t, |V1 t (nside t 1) i| * h t i / 2 ≤ V0 t (nside t 1) i
  rcases where_is t x with (k | k) | ⟨i, hi, k⟩
  --> k : x ≤ r t 0
  · have l : (1 : ℝ) ≤ nside t 1 := mod_cast (F.2.2.2.2.2.2.1 t ht).2.2
    rw [before, if_pos rfl] at b
    --> b : 0 < 1 / (2 * r t 0) - Z t - |nu t 0| * r t 0
    have : 1 / (2 * r t 0) * x ≤ 1 / 2 := by have := x0.trans_le k; field_simp; /-> this : 0 < r t 0  ⊢ x ≤ r t 0 -/ exact k
    nlinarith [mul_le_mul_of_nonneg_left (pot_first F ht x0 k) x0.le, mul_pos b x0]
  --> k : r t (n t) < x
  · have := pot_tail F ht k; /-> this : 0 ≤ Vat t x -/ positivity
  --> i : ℕ;  hi : i < n t;  k : x ∈ Set.Ioc (r t i) (r t (i + 1))
  · have : |V1 t (nside t 1) i * (x - mid t i)| ≤ |V1 t (nside t 1) i| * (h t i / 2) := by
      rw [abs_mul]; gcongr; unfold mid h; /-> ⊢ |x - (r t i + r t (i + 1)) / 2| ≤ (r t (i + 1) - r t i) / 2 -/ exact abs_le.2 ⟨by linarith [k.1], by linarith [k.2]⟩
    refine (mul_nonneg (sq_nonneg x) (le_trans (by linarith [c i hi, (abs_le.1 this).1]) (pot_cell F ht (nside t 1) hi k))).trans (le_of_eq ?_)
    --> ⊢ x ^ 2 * (Vat t x + … / x ^ 2) = ↑(nside t 1) * (↑(nside t 1) + 1) / 2 + x ^ 2 * Vat t x
    field_simp; /-> ⊢ x ^ 2 * Vat t x * 2 + ↑(nside t 1) * (↑(nside t 1) + 1) = ↑(nside t 1) * (↑(nside t 1) + 1) + x ^ 2 * Vat t x * 2 -/ ring

/-- The sum over levels in one wave: the phase-space integral, and the terms of the inner region. -/
theorem level_sum_line (l : ℕ) : ∃ (ι : Type) (s : Finset ι) (z : ι → ℕ → ℝ), ∑ k ∈ s, ∑ i ∈ range (line t), h t i * z k i ^ 2 ≤ levels t l ∧
    ∀ X, 0 ≤ bil (line t) (counted t l) X X + ∑ k ∈ s, (∑ i ∈ range (line t), z k i * X i) ^ 2 := by
  by_cases hl : l < nwave t
  swap; /-> hl : ¬l < nwave t -/ exact ⟨ℕ, ∅, 0, by simp [levels, hl], by simp [bil, counted, hl]⟩
  --> hl : l < nwave t
  obtain ⟨g, nd, h0⟩ := F.2.2.2.2.2.2.2.2.2.1
  --> g : 0 < gam;  nd : ∀ t < 2, ∀ l < nwave t, ∀ i < line t + 1, node t l i < node t l (i + 1)
  --> h0 : ∀ t < 2, ∀ i < line t, 0 ≤ h t i
  obtain ⟨N, sy, po, di, off⟩ := sea_matrix g (nd t ht l hl)
  --> N : ℕ → ℕ → ℝ;  sy : ∀ (i j : ℕ), N i j = N j i
  --> po : ∀ (v : ℕ → ℝ), 0 ≤ bil (line t) N v v ∧ 0 ≤ bil (line t) (free t l) v v + bil (line t) N v v
  --> di : ∀ i < line t, N i i ≤ sig t l i ^ 2 * (kap ^ 3 / (3 * Real.pi))
  --> off : ∀ i < line t, ∀ j < line t, ∀ (G : ℝ), G * N i j ≤ sig t l i * sig t l j * ((G * if i = j then kap ^ 3 / (3 * Real.pi) else sea (centre t l i - centre t l j)) + |G| * curve * (spread t l i + spread t l j))
  obtain ⟨m, y, hy⟩ := psd_factor sy fun v => (po v).1
  --> m : ℕ;  y : Fin m → ℕ → ℝ;  hy : ∀ i < line t, ∀ j < line t, N i j = ∑ k, y k i * y k j
  let dot (a b : ℕ → ℝ) := ∑ i ∈ range (line t), a i * b i
  have low {ι : Type} (s : Finset ι) (p q : ι → ℕ → ℝ) X : bil (line t) (fun i j => ∑ k ∈ s, p k i * q k j) X X = ∑ k ∈ s, dot (p k) X * dot (q k) X := by
    simp only [bil, dot, sum_mul_sum]; simp only [mul_sum, sum_mul, sum_comm (s := s)]
    --> ⊢ ∑ x ∈ range (line t), ∑ x_1 ∈ range (line t), ∑ i ∈ s, X x * (p i x * q i x_1) * X x_1 = ∑ x ∈ range (line t), ∑ y ∈ range (line t), ∑ x_1 ∈ s, p x_1 x * X x * (q x_1 y * X y)
    exact sum_congr rfl fun _ _ => sum_congr rfl fun _ _ => sum_congr rfl fun _ _ => by ring
  have dl (a : ℕ → ℝ) (c : ℕ → ℝ) (p : ℕ → ℕ → ℝ) X : dot (fun i => a i + ∑ k ∈ range (njoin t), c k * p k i) X = dot a X + ∑ k ∈ range (njoin t), c k * dot (p k) X := by
    simp only [dot, add_mul, sum_add_distrib, sum_mul, mul_sum, mul_assoc]; /-> ⊢ ∑ x ∈ range (line t), a x * X x + ∑ x ∈ range (line t), ∑ x_1 ∈ range (njoin t), c x_1 * (p x_1 x * X x) = ∑ i ∈ range (line t), a i * X i + ∑ x ∈ range (njoin t), ∑ i ∈ range (line t), c x * (p x i * X i) -/ rw [sum_comm]
  have dc a b : dot a b = dot b a := by simp only [dot, mul_comm]
  have dr X a c (p : ℕ → ℕ → ℝ) : dot X (fun i => a i + ∑ k ∈ range (njoin t), (c : ℕ → ℝ) k * p k i) = dot X a + ∑ k ∈ range (njoin t), c k * dot X (p k) := by
    simp only [dc X, dl]
  let z (k : Fin m) (i : ℕ) := amp t l i * y k i + ∑ j ∈ range (njoin t), dot (wave t l j) (y k) * join t l j i
  refine ⟨Fin m ⊕ ℕ, univ.disjSum (range (ncore t)), Sum.elim z (core t l), ?_, fun X => ?_⟩
  --> ⊢ ∑ k ∈ univ.disjSum (range (ncore t)), ∑ i ∈ range (line t), h t i * Sum.elim z (core t l) k i ^ 2 ≤ levels t l
  · let G (i j : ℕ) := ∑ k ∈ range (njoin t), (wave t l k i * join_image t l k j + join_image t l k i * wave t l k j)
    have e k : ∑ i ∈ range (line t), h t i * z k i ^ 2 = ∑ i ∈ range (line t), h t i * amp t l i ^ 2 * (y k i * y k i) + ∑ i ∈ range (line t), ∑ j ∈ range (line t), G i j * (y k i * y k j) := by
      have e1 : ∑ i ∈ range (line t), ∑ j ∈ range (line t), G i j * (y k i * y k j) = ∑ j ∈ range (njoin t), dot (wave t l j) (y k) * dot (join_image t l j) (y k) +
          ∑ j ∈ range (njoin t), dot (join_image t l j) (y k) * dot (wave t l j) (y k) := by
        simp only [← low, bil, G, sum_add_distrib]; simp only [← sum_add_distrib (s := range (line t))]
        --> ⊢ ∑ x ∈ range (line t), ∑ x_1 ∈ range (line t), (∑ x_2 ∈ range (njoin t), wave t l x_2 x * join_image t l x_2 x_1 + ∑ x_2 ∈ range (njoin t), join_image t l x_2 x * wave t l x_2 x_1) * (y k x * y k x_1) = ∑ x ∈ range (line t), ∑ x_1 ∈ range (line t), ((y k x * ∑ k ∈ range (njoin t), wave t l k x * join_image t l k x_1) * y k x_1 + (y k x * ∑ k ∈ range (njoin t), join_image t l k x * wave t l k x_1) * y k x_1)
        exact sum_congr rfl fun _ _ => sum_congr rfl fun _ _ => by ring
      have e2 j : dot (join_image t l j) (y k) = ∑ i ∈ range (line t), join t l j i * (h t i * (amp t l i * y k i + z k i) / 2) := by
        unfold join_image; simp only [sum_div, ← div_mul_eq_mul_div _ 2 (wave _ _ _ _), dl]
        --> ⊢ dot (fun i => h t i * amp t l i * join t l j i) (y k) + ∑ k_1 ∈ range (njoin t), join_gram t l j k_1 / 2 * dot (wave t l k_1) (y k) = …
        simp only [join_gram, sum_div, sum_mul, z]; rw [sum_comm, ← sum_add_distrib]
        --> ⊢ ∑ x ∈ range (line t), (… x * y k x + ∑ x_1 ∈ range (njoin t), h t x * join t l j x * join t l x_1 x / 2 * dot (wave t l x_1) (y k)) = ∑ x ∈ range (line t), join t l j x * (h t x * (amp t l x * y k x + (amp t l x * y k x + ∑ j ∈ range (njoin t), dot (wave t l j) (y k) * join t l j x)) / 2)
        refine sum_congr rfl fun i _ => ?_
        --> i : ℕ;  x✝ : i ∈ range (line t)
        --> ⊢ … i * y k i + ∑ x ∈ range (njoin t), h t i * join t l j i * join t l x i / 2 * dot (wave t l x) (y k) = join t l j i * (h t i * (amp t l i * y k i + (amp t l i * y k i + ∑ j ∈ range (njoin t), dot (wave t l j) (y k) * join t l j i)) / 2)
        simp only [mul_add, add_div, mul_sum, sum_div, ← add_assoc]; congr 1; ring1; /-> ⊢ … = ∑ i_1 ∈ range (njoin t), join t l j i * (h t i * (dot (wave t l i_1) (y k) * join t l i_1 i) / 2) -/ exact sum_congr rfl fun _ _ => by ring
      rw [e1]; simp only [mul_comm (dot (join_image _ _ _) _)]; simp only [e2, mul_sum]
      --> ⊢ … = … + (∑ x ∈ range (njoin t), ∑ i ∈ range (line t), dot (wave t l x) (y k) * (join t l x i * (h t i * (amp t l i * y k i + z k i) / 2)) + ∑ x ∈ range (njoin t), ∑ i ∈ range (line t), dot (wave t l x) (y k) * (join t l x i * (h t i * (amp t l i * y k i + z k i) / 2)))
      rw [sum_comm, ← sum_add_distrib, ← sum_add_distrib]; refine sum_congr rfl fun i _ => ?_
      --> i : ℕ;  x✝ : i ∈ range (line t)
      --> ⊢ h t i * z k i ^ 2 = … + (∑ x ∈ range (njoin t), … + ∑ x ∈ range (njoin t), …)
      simp only [← mul_assoc, ← sum_mul, z]; ring
    simp only [sum_disjSum, Sum.elim_inl, Sum.elim_inr, e]
    --> ⊢ ∑ x, (∑ i ∈ range (line t), h t i * amp t l i ^ 2 * (y x i * y x i) + ∑ i ∈ range (line t), ∑ j ∈ range (line t), G i j * (y x i * y x j)) + ∑ x ∈ range (ncore t), ∑ i ∈ range (line t), h t i * core t l x i ^ 2 ≤ levels t l
    rw [levels, if_pos hl, inner_levels, phase_space, ← add_assoc, sum_add_distrib]
    --> ⊢ ∑ x, … + ∑ x, … + … ≤ ∑ i ∈ range (line t), h t i * amp t l i ^ 2 * (sig t l i ^ 2 * (kap ^ 3 / (3 * Real.pi))) + ∑ i ∈ range (line t), ∑ j ∈ range (line t), join_term t l i j + ∑ k ∈ range (ncore t), ∑ i ∈ range (line t), h t i * core t l k i ^ 2
    simp only [sum_comm (s := univ), ← mul_sum]
    --> ⊢ ∑ x ∈ range (line t), h t x * amp t l x ^ 2 * ∑ i, y i x * y i x + ∑ x ∈ range (line t), ∑ x_1 ∈ range (line t), G x x_1 * ∑ i, y i x * y i x_1 + … ≤ … + ∑ x ∈ range (ncore t), ∑ i ∈ range (line t), h t i * core t l x i ^ 2
    refine add_le_add_left (add_le_add (sum_le_sum fun i hi => ?_) (sum_le_sum fun i hi => sum_le_sum fun j hj => ?_)) _ <;> rw [mem_range] at *
    --> i : ℕ;  hi : i < line t  ⊢ h t i * amp t l i ^ 2 * ∑ i_1, y i_1 i * y i_1 i ≤ …
    · rw [← hy i hi i hi]; /-> ⊢ h t i * amp t l i ^ 2 * N i i ≤ h t i * amp t l i ^ 2 * (sig t l i ^ 2 * (kap ^ 3 / (3 * Real.pi))) -/ exact mul_le_mul_of_nonneg_left (di i hi) (mul_nonneg (h0 t ht i hi) (sq_nonneg _))
    --> i : ℕ;  hi : i < line t;  j : ℕ;  hj : j < line t
    --> ⊢ G i j * ∑ i_1, y i_1 i * y i_1 j ≤ join_term t l i j
    · rw [← hy i hi j hj]; /-> ⊢ G i j * N i j ≤ join_term t l i j -/ exact off i hi j hj _
  --> X : ℕ → ℝ
  --> ⊢ 0 ≤ bil (line t) (counted t l) X X + ∑ k ∈ univ.disjSum (range (ncore t)), (∑ i ∈ range (line t), Sum.elim z (core t l) k i * X i) ^ 2
  · let v (i : ℕ) := amp t l i * X i + ∑ j ∈ range (njoin t), dot (join t l j) X * wave t l j i
    have e1 : bil (line t) N v v = ∑ k, dot (z k) X ^ 2 := by
      refine Eq.trans (sum_congr rfl fun i hi => sum_congr rfl fun j hj => by rw [hy i (mem_range.1 hi) j (mem_range.1 hj)]) ((low univ y y v).trans (sum_congr rfl fun k _ => ?_))
      --> k : Fin m;  x✝ : k ∈ univ  ⊢ dot (y k) v * dot (y k) v = dot (z k) X ^ 2
      rw [← pow_two, dr, dl]; congr 2
      --> ⊢ (dot (y k) fun i => amp t l i * X i) = dot (fun i => amp t l i * y k i) X
      · exact sum_congr rfl fun _ _ => by ring
      --> ⊢ ∑ k_1 ∈ range (njoin t), dot (join t l k_1) X * dot (y k) (wave t l k_1) = ∑ k_1 ∈ range (njoin t), dot (wave t l k_1) (y k) * dot (join t l k_1) X
      · exact sum_congr rfl fun _ _ => by rw [dc (y k), mul_comm]
    have fs a b : bil (line t) (free t l) a b = bil (line t) (free t l) b a := by
      rw [bil, sum_comm]; refine sum_congr rfl fun i _ => sum_congr rfl fun j _ => ?_
      --> i : ℕ;  x✝¹ : i ∈ range (line t);  j : ℕ;  x✝ : j ∈ range (line t)
      --> ⊢ a j * free t l j i * b i = b i * free t l i j * a j
      unfold free tri; /-> ⊢ a j * ((if j = i then link t l j + link t l (j + 1) else if j = i + 1 then -link t l j else if j + 1 = i then -link t l (j + 1) else 0) - if j = i then sig t l j / 2 else 0) * b i = b i * ((if i = j then link t l i + link t l (i + 1) else if i = j + 1 then -link t l i else if i + 1 = j then -link t l (i + 1) else 0) - if i = j then sig t l i / 2 else 0) * a j -/ split_ifs <;> first | omega | (subst_vars; ring)
    have fd a b : bil (line t) (free t l) a b = dot a fun i => ∑ j ∈ range (line t), free t l i j * b j := by simp only [bil, dot, mul_sum, mul_assoc]
    have fv b : bil (line t) (free t l) v b = bil (line t) (free t l) b (fun i => amp t l i * X i) + ∑ k ∈ range (njoin t), dot (join t l k) X * dot b (free_wave t l k) := by
      rw [fd, dl]; simp only [← fd, fs _ b]; simp only [fd b (wave _ _ _)]; /-> ⊢ (… + ∑ x ∈ range (njoin t), dot (join t l x) X * dot b fun i => ∑ j ∈ range (line t), free t l i j * wave t l x j) = (bil (line t) (free t l) b fun i => amp t l i * X i) + … -/ rfl
    have e2 : bil (line t) (counted t l) X X = bil (line t) (free t l) (fun i => amp t l i * X i) (fun i => amp t l i * X i) +
        ∑ k ∈ range (njoin t), dot (free_join t l k) X * dot (join t l k) X - ∑ k ∈ range (ncore t), dot (core t l k) X * dot (core t l k) X := by
      simp only [← low, bil, counted, if_pos hl, ← sum_add_distrib, ← sum_sub_distrib]
      exact sum_congr rfl fun _ _ => sum_congr rfl fun _ _ => by ring
    refine (po v).2.trans (le_of_eq ?_)
    --> ⊢ bil (line t) (free t l) v v + bil (line t) N v v = …
    rw [e1, e2, fv, fv, sum_disjSum, add_assoc (bil _ _ _ _), ← sum_add_distrib, sum_congr rfl (g := fun k => dot (free_join t l k) X * dot (join t l k) X)]
    · simp only [Sum.elim_inl, Sum.elim_inr, dot, pow_two]; ring
    --> ⊢ ∀ x ∈ range (njoin t), dot (join t l x) X * dot (fun i => amp t l i * X i) (free_wave t l x) + dot (join t l x) X * dot v (free_wave t l x) = dot (free_join t l x) X * dot (join t l x) X
    intro k _
    --> k : ℕ;  a✝ : k ∈ range (njoin t)
    --> ⊢ dot (join t l k) X * dot (fun i => amp t l i * X i) (free_wave t l k) + dot (join t l k) X * dot v (free_wave t l k) = dot (free_join t l k) X * dot (join t l k) X
    unfold free_join; simp only [mul_comm (join _ _ _ _)]; rw [dl, dl]
    --> ⊢ … + dot (join t l k) X * (dot (fun i => amp t l i * X i) (free_wave t l k) + ∑ k_1 ∈ range (njoin t), dot (join t l k_1) X * dot (wave t l k_1) (free_wave t l k)) = (dot (fun i => 2 * amp t l i * free_wave t l k i) X + ∑ k_1 ∈ range (njoin t), free_gram t l k_1 k * dot (join t l k_1) X) * dot (join t l k) X
    rw [show dot (fun i => 2 * amp t l i * free_wave t l k i) X = 2 * dot (fun i => amp t l i * X i) (free_wave t l k) by
      simp only [dot, mul_sum]; /-> ⊢ ∑ x ∈ range (line t), 2 * amp t l x * free_wave t l k x * X x = ∑ i ∈ range (line t), 2 * (amp t l i * X i * free_wave t l k i) -/ exact sum_congr rfl fun _ _ => by ring]
    --> ⊢ … = (2 * dot (fun i => amp t l i * X i) (free_wave t l k) + …) * dot (join t l k) X
    simp only [mul_comm (free_gram _ _ _ _)]; simp only [free_gram, dot]; ring

theorem level_sum (l : ℕ) : ∃ (ι : Type) (s : Finset ι) (z : ι → ℕ → ℝ), ∑ k ∈ s, ∑ i ∈ range (n t), h t i * z k i ^ 2 ≤ levels t l ∧
    ∀ X, 0 ≤ bil (n t) (counted t l) X X + ∑ k ∈ s, (∑ i ∈ range (n t), z k i * X i) ^ 2 := by
  obtain ⟨ι, s, z, a, b⟩ := level_sum_line F ht l
  --> ι : Type;  s : Finset ι;  z : ι → ℕ → ℝ
  --> a : ∑ k ∈ s, ∑ i ∈ range (line t), h t i * z k i ^ 2 ≤ levels t l
  --> b : ∀ (X : ℕ → ℝ), 0 ≤ bil (line t) (counted t l) X X + ∑ k ∈ s, (∑ i ∈ range (line t), z k i * X i) ^ 2
  refine ⟨ι, s, z, le_trans (sum_le_sum fun k _ => sum_le_sum_of_subset_of_nonneg (range_mono (Nat.le_add_right _ _)) fun i hi _ =>
    mul_nonneg (F.2.2.2.2.2.2.2.2.2.1.2.2 t ht i (mem_range.1 hi)) (sq_nonneg _)) a, fun X => ?_⟩
  --> X : ℕ → ℝ
  have e (f : ℕ → ℝ) : ∑ i ∈ range (line t), (if i < n t then f i else 0) = ∑ i ∈ range (n t), f i := by
    rw [line, sum_range_add, sum_congr rfl fun i hi => if_pos (mem_range.1 hi)]; /-> ⊢ ((range (n t)).sum f + ∑ x ∈ range (more t), if n t + x < n t then f (n t + x) else 0) = ∑ i ∈ range (n t), f i -/ simp
  have := b fun i => if i < n t then X i else 0
  --> this : 0 ≤ (bil (line t) (counted t l) (fun i => if i < n t then X i else 0) fun i => if i < n t then X i else 0) + ∑ k ∈ s, (∑ i ∈ range (line t), z k i * if i < n t then X i else 0) ^ 2
  simpa only [bil, mul_ite, ite_mul, mul_zero, zero_mul, e, sum_ite_irrel, sum_const_zero] using this

/-- The radial energy in one wave, with its exchange operator, is above the matrix `operator`. -/
theorem radial_bound {l : ℕ} (hl : l < nside t 1) {R R' : ℝ → ℝ} (d : ∀ x, HasDerivAt R (R' x) x) (c' : Continuous R') (s : HasCompactSupport R) :
    ∃ v X, HasInt (volume.restrict (Set.Ioi 0)) (fun x => x ^ 2 * R' x ^ 2 / 2 + (l * (l + 1) / 2 + x ^ 2 * Vat t x) * R x ^ 2) v ∧
      (∀ e, mom t (flat e) R = ∑ i ∈ range (n t), e i * X i) ∧
      bil (n t) (operator t l) X X ≤ v + ∑ s ∈ range 2, ∑ a ∈ range (rank t s l), mom t (partner t s l a) R * mom t (flat (vec t s l a)) R := by
  have c : Continuous R := continuous_iff_continuousAt.2 fun x => (d x).continuousAt
  have nR := Nice.of_cont c s
  --> nR : Nice R
  have nR' : Nice R' := .of_cont c' (by rw [← funext fun x => (d x).deriv]; /-> ⊢ HasCompactSupport (deriv R) -/ exact s.deriv)
  let u x := x * R x
  let w x := R x + x * R' x
  have du x : HasDerivAt u (w x) x := ((hasDerivAt_id' x).mul (d x)).congr_deriv (by simp [w])
  have cw : Continuous w := by fun_prop
  let G x := w x ^ 2 / 2 + (l * (l + 1) / 2 + x ^ 2 * Vat t x) * R x ^ 2
  have nw : Nice w := nR.add (nR'.cont_mul continuous_id)
  have nu : Nice u := nR.cont_mul continuous_id
  have nG : Nice G := by
    convert ((((nw.mul nw).const_mul (1 / 2)).add ((nR.mul nR).cont_mul (g := fun x => l * (l + 1) / 2 - Z t * x) (by fun_prop))).add
      ((own_nice t).mul (nu.mul nu))).add ((nu.mul nu).bdd_mul (nuF_meas t) ((nuF_bdd t).imp fun _ h x _ => h x)) using 2 with x
    --> x : ℝ
    --> ⊢ G x = 1 / 2 * (w x * w x) + (↑l * (↑l + 1) / 2 - Z t * x) * (R x * R x) + own t x * (u x * u x) + nuF t x * (u x * u x)
    simp only [G, u, Vat]
    --> ⊢ w x ^ 2 / 2 + (↑l * (↑l + 1) / 2 + x ^ 2 * (nuF t x + own t x - Z t / x)) * R x ^ 2 = … + own t x * (x * R x * (x * R x)) + nuF t x * (x * R x * (x * R x))
    by_cases h : x = 0
    --> h : x = 0
    · rw [h]; /-> ⊢ w 0 ^ 2 / 2 + (↑l * (↑l + 1) / 2 + 0 ^ 2 * (nuF t 0 + own t 0 - Z t / 0)) * R 0 ^ 2 = 1 / 2 * (w 0 * w 0) + (↑l * (↑l + 1) / 2 - Z t * 0) * (R 0 * R 0) + own t 0 * (0 * R 0 * (0 * R 0)) + nuF t 0 * (0 * R 0 * (0 * R 0)) -/ ring
    --> h : ¬x = 0
    · field_simp; /-> ⊢ w x ^ 2 + (↑l * (↑l + 1) + 2 * x * (x * (nuF t x + own t x) - Z t)) * R x ^ 2 = w x ^ 2 + R x ^ 2 * (↑l * (↑l + 1) - 2 * x * Z t) + 2 * x ^ 2 * own t x * R x ^ 2 + 2 * x ^ 2 * nuF t x * R x ^ 2 -/ ring
  have IG (s : Set ℝ) : HasInt (volume.restrict s) G _ := hasInt nG.int
  --> IG : ∀ (s : Set ℝ), HasInt (volume.restrict s) G (∫ (x : ℝ) in s, G x)
  let X i := ∫ x in Set.Ioc (r t i) (r t (i + 1)), u x
  let z i := ∫ x in Set.Ioc (r t i) (r t (i + 1)), (x - mid t i) * u x
  have M p : mom t p R = ∑ i ∈ range (n t), (p 0 i * X i + p 1 i * z i) :=
    rad_int F ht p fun i hi => (((cellInt _ _ u).mul _).add ((cellInt _ _ fun x => (x - mid t i) * u x).mul _)).on measurableSet_Ioc
      fun x hx => by rw [rad_cell F ht hi hx]; /-> p : ℕ → ℕ → ℝ;  i : ℕ;  hi : i < n t;  x : ℝ;  hx : x ∈ Set.Ioc (r t i) (r t (i + 1))  ⊢ (p 0 i + p 1 i * (x - mid t i)) * (x * R x) = p 0 i * u x + p 1 i * ((x - mid t i) * u x) -/ ring
  have M0 e : mom t (flat e) R = ∑ i ∈ range (n t), e i * X i := by simp [M, flat]
  refine ⟨∫ x in Set.Ioi 0, G x, X, ?_, M0, ?_⟩
  --> ⊢ HasInt (volume.restrict (Set.Ioi 0)) … (∫ (x : ℝ) in Set.Ioi 0, G x)
  · have i : HasInt (volume.restrict (Set.Ioi 0)) (fun x => w x * R x + u x * R' x) (0 - u 0 * R 0) :=
      ⟨((nw.mul nR).add (nu.mul nR')).int, integral_Ioi_of_hasDerivAt_of_tendsto' (fun x _ => (du x).fun_mul (d x)) ((nw.mul nR).add (nu.mul nR')).int
        ((nu.mul nR).supp.is_zero_at_infty.mono_left atTop_le_cocompact)⟩
    exact ((IG _).sub (i.mul (1 / 2))).congr (fun x => by ring) (by ring)
  --> ⊢ bil (n t) (operator t l) X X ≤ (∫ (x : ℝ) in Set.Ioi 0, G x) + …
  obtain ⟨ks, la⟩ := F.2.2.2.2.2.2.2.2.1 t ht l hl
  --> ks : ∀ i < n t, 0 < kk t l i ∧ 0 < stiff t l i;  la : ∀ s < 2, ∀ a < rank t s l, 0 < lam t s l a
  obtain ⟨z0, b0, -⟩ := F.2.2.2.2.2.2.2.1 t ht
  --> z0 : 0 < Z t;  b0 : 0 < before t 0 0
  have r0 := r_pos F ht (Nat.zero_le _)
  --> r0 : 0 < r t 0
  replace b0 : 0 < before t l 0 := by rw [before, if_pos rfl] at b0 ⊢; /-> b0 : 0 < 1 / (2 * r t 0) - Z t - |Numerics.nu t 0| * r t 0  ⊢ 0 < 1 / (2 * r t 0) - Z t - |Numerics.nu t 0| * r t 0 -/ exact b0
  have bs i : before t l (i + 1) = stiff t l i := by rw [before, if_neg (by omega), Nat.add_sub_cancel]
  have first : before t l 0 * u (r t 0) ^ 2 ≤ ∫ x in Set.Ioc 0 (r t 0), G x := by
    have It := cellInt 0 (r t 0) fun x => w x ^ 2
    --> It : HasInt (volume.restrict (Set.Ioc 0 (r t 0))) (fun x => w x ^ 2) (∫ (x : ℝ) in Set.Ioc 0 (r t 0), w x ^ 2)
    have inc {x} (a : 0 ≤ x) (b : x ≤ r t 0) := increment du cw le_rfl a b
    --> inc : ∀ {x : ℝ}, 0 ≤ x → x ≤ r t 0 → (u x - u 0) ^ 2 ≤ (x - 0) * ∫ (s : ℝ) in Set.Ioc 0 (r t 0), w s ^ 2
    simp only [show u 0 = 0 by simp [u], sub_zero] at inc
    --> inc : ∀ {x : ℝ}, 0 ≤ x → x ≤ r t 0 → u x ^ 2 ≤ x * ∫ (s : ℝ) in Set.Ioc 0 (r t 0), w s ^ 2
    generalize ∫ x in Set.Ioc 0 (r t 0), w x ^ 2 = T at It inc
    --> T : ℝ;  It : HasInt (volume.restrict (Set.Ioc 0 (r t 0))) (fun x => w x ^ 2) T
    --> inc : ∀ {x : ℝ}, 0 ≤ x → x ≤ r t 0 → u x ^ 2 ≤ x * T
    refine ((mul_le_mul_of_nonneg_left (inc r0.le le_rfl) (show 0 ≤ before t l 0 from b0.le)).trans (le_of_eq ?_)).trans
      (((It.mul (1 / 2)).sub (cellCubic r0.le ((Z t + |Numerics.nu t 0| * r t 0) * T) 0 0 0)).le_on (IG _) measurableSet_Ioc fun x ⟨x0, hx⟩ => ?_)
    --> ⊢ before t l 0 * (r t 0 * T) = 1 / 2 * T - ((Z t + |Numerics.nu t 0| * r t 0) * T * (r t 0 - 0) + 0 * (r t 0 - 0) ^ 2 / 2 + 0 * (r t 0 - 0) ^ 3 / 3 + 0 * (r t 0 - 0) ^ 4 / 4)
    · rw [before, if_pos rfl]; field_simp; /-> ⊢ (1 - 2 * r t 0 * Z t - 2 * r t 0 ^ 2 * |Numerics.nu t 0|) * T * 3 * 4 = T * 3 * 4 - (r t 0 - 0) * (((2 * T * (Z t + r t 0 * |Numerics.nu t 0|) + 0 * (r t 0 - 0)) * 3 + 2 * 0 * (r t 0 - 0) ^ 2) * 4 + 2 * 0 * (r t 0 - 0) ^ 3 * 3) -/ ring
    --> x : ℝ;  x✝ : x ∈ Set.Ioc 0 (r t 0);  x0 : 0 < x;  hx : x ≤ r t 0
    --> ⊢ 1 / 2 * w x ^ 2 - ((Z t + |Numerics.nu t 0| * r t 0) * T + 0 * (x - 0) + 0 * (x - 0) ^ 2 + 0 * (x - 0) ^ 3) ≤ G x
    · have a : x * R x ^ 2 ≤ T := le_of_mul_le_mul_left (by have := inc x0.le hx; simp only [u] at this; linarith) x0
      have b : 0 ≤ l * (l + 1) / 2 * R x ^ 2 := by positivity
      simp only [G]; /-> ⊢ … ≤ w x ^ 2 / 2 + (↑l * (↑l + 1) / 2 + x ^ 2 * Vat t x) * R x ^ 2 -/ linear_combination (Z t + |Numerics.nu t 0| * r t 0) * a + b + x * R x ^ 2 * pot_first F ht x0 hx
  have tail : 0 ≤ ∫ x in Set.Ioi (r t (n t)), G x := setIntegral_nonneg measurableSet_Ioi fun x hx => by have := pot_tail F ht hx; /-> x : ℝ;  hx : x ∈ Set.Ioi (r t (n t));  this : 0 ≤ Vat t x  ⊢ 0 ≤ G x -/ positivity
  have cells := sum_le_sum fun i (hi : i ∈ range (n t)) => cell_bound du cw (r_lt F ht i (mem_range.1 hi)) (h := h t i) (m := mid t i) rfl rfl
    (ks i (mem_range.1 hi)).1 (ω := Numerics.omega t l i) (sum_nonneg fun s hs => sum_nonneg fun a ha => by
      --> i : ℕ;  hi : i ∈ range (n t);  s : ℕ;  hs : s ∈ range 2;  a : ℕ;  ha : a ∈ range (rank t s l)
      --> ⊢ 0 ≤ |partner t s l a 1 i| / (2 * lam t s l a * kk t l i)
      have := la s (mem_range.1 hs) a (mem_range.1 ha); have := (ks i (mem_range.1 hi)).1; /-> this✝ : 0 < lam t s l a;  this : 0 < kk t l i -/ positivity)
    (A := V0 t l i) (B := V1 t l i) (g := stiff t l i) rfl (ks i (mem_range.1 hi)).2 (IG _) (fun x hx => by
      --> i : ℕ;  hi : i ∈ range (n t);  x : ℝ;  hx : x ∈ Set.Ioc (r t i) (r t (i + 1))
      --> ⊢ w x ^ 2 / 2 + (V0 t l i + V1 t l i * (x - mid t i)) * u x ^ 2 ≤ G x
      have := (r_pos F ht (mem_range.1 hi).le).trans hx.1
      --> this : 0 < x
      grw [pot_cell F ht l (mem_range.1 hi) hx]; apply le_of_eq; simp only [G, u]; field_simp; ring) (X := X i) (z := z i) rfl rfl
  --> cells : ∑ i ∈ range (n t), (stiff t l i * (X i / h t i - u (r t i)) ^ 2 + stiff t l i * (u (r t (i + 1)) - X i / h t i) ^ 2 + (V0 t l i / h t i - |V1 t l i| * kk t l i * h t i / 12) * X i ^ 2 + omega t l i * (12 * z i ^ 2 / h t i ^ 3)) ≤ ∑ i ∈ range (n t), ∫ (x : ℝ) in Set.Ioc (r t i) (r t (i + 1)), G x
  rw [(((IG (Set.Ioc 0 (r t 0))).union (HasInt.grid (r_lt F ht) fun i _ => IG _) (Set.Ioc_disjoint_Ioc_of_le le_rfl) measurableSet_Ioc
    (Set.Ioc_union_Ioc_eq_Ioc r0.le (r_mono F ht (Nat.zero_le _) le_rfl))).union (IG (Set.Ioi (r t (n t)))) Set.Ioc_disjoint_Ioi_same measurableSet_Ioi
    (Set.Ioc_union_Ioi_eq_Ioi (r_pos F ht le_rfl).le)).2]
  --> ⊢ bil (n t) (operator t l) X X ≤ (((∫ (x : ℝ) in Set.Ioc 0 (r t 0), G x) + ∑ i ∈ range (n t), ∫ (x : ℝ) in Set.Ioc (r t i) (r t (i + 1)), G x) + ∫ (x : ℝ) in Set.Ioi (r t (n t)), G x) + …
  let m i := X i / h t i
  have e : bil (n t) (operator t l) X X = bil (n t) (fun i j => tri i j (spring t l i) (spring t l (i + 1))) m m +
      ∑ i ∈ range (n t), (V0 t l i / h t i - |V1 t l i| * kk t l i * h t i / 12) * X i ^ 2 +
      ∑ s ∈ range 2, ∑ a ∈ range (rank t s l), (∑ i ∈ range (n t), left t s l i a * X i) * ∑ i ∈ range (n t), vec t s l a i * X i := by
    have f i j : ∑ k ∈ range 6, folded t l i (knot t j + k) * spline t j k = ∑ s ∈ range 2, ∑ a ∈ range (rank t s l), left t s l i a * vec t s l a j := by
      simp only [folded, vec, vecs, sum_mul, mul_sum, mul_assoc]; rw [sum_comm]; /-> ⊢ ∑ y ∈ range 2, ∑ x ∈ range 6, ∑ x_1 ∈ range (rank t y l), left t y l i x_1 * (coef t y (min l (last t)) (knot t j + x) x_1 * spline t j x) = ∑ x ∈ range 2, ∑ a ∈ range (rank t x l), ∑ i_1 ∈ range 6, left t x l i a * (coef t x (min l (last t)) (knot t j + i_1) a * spline t j i_1) -/ exact sum_congr rfl fun _ _ => sum_comm
    simp only [bil, operator, f, mul_add, add_mul, sum_add_distrib]; congr 1; congr 1
    --> ⊢ ∑ x ∈ range (n t), ∑ x_1 ∈ range (n t), X x * (tri x x_1 (spring t l x) (spring t l (x + 1)) / (h t x * h t x_1)) * X x_1 = ∑ x ∈ range (n t), ∑ x_1 ∈ range (n t), m x * tri x x_1 (spring t l x) (spring t l (x + 1)) * m x_1
    · exact sum_congr rfl fun _ _ => sum_congr rfl fun _ _ => by ring
    --> ⊢ ∑ x ∈ range (n t), ∑ x_1 ∈ range (n t), (X x * if x = x_1 then V0 t l x / h t x - |V1 t l x| * kk t l x * h t x / 12 else 0) * X x_1 = …
    · exact sum_congr rfl fun i hi => by simp [hi]; /-> i : ℕ;  hi : i ∈ range (n t)  ⊢ X i * … * X i = (V0 t l i / h t i - |V1 t l i| * kk t l i * h t i / 12) * X i ^ 2 -/ ring
    --> ⊢ ∑ x ∈ range (n t), ∑ x_1 ∈ range (n t), (X x * ∑ s ∈ range 2, ∑ a ∈ range (rank t s l), left t s l x a * vec t s l a x_1) * X x_1 = …
    · simp only [sum_mul_sum]; simp only [mul_sum, sum_mul, sum_comm (s := range 2) (t := range (n t)), sum_comm (s := range (rank t _ l)) (t := range (n t))]
      --> ⊢ ∑ x ∈ range (n t), ∑ x_1 ∈ range (n t), ∑ x_2 ∈ range 2, ∑ i ∈ range (rank t x_2 l), X x * (left t x_2 l x i * vec t x_2 l i x_1) * X x_1 = ∑ x ∈ range (n t), ∑ y ∈ range (n t), ∑ x_1 ∈ range 2, ∑ x_2 ∈ range (rank t x_1 l), left t x_1 l x x_2 * X x * (vec t x_1 l x_2 y * X y)
      exact sum_congr rfl fun _ _ => sum_congr rfl fun _ _ => sum_congr rfl fun _ _ => sum_congr rfl fun _ _ => by ring
  have sp : bil (n t) (fun i j => tri i j (spring t l i) (spring t l (i + 1))) m m ≤
      ∑ i ∈ range (n t + 1), before t l i * (u (r t i) - pad (n t) m i) ^ 2 + ∑ i ∈ range (n t), stiff t l i * (m i - u (r t i)) ^ 2 := by
    have b i (hi : i ≤ n t) : 0 < before t l i := by
      rcases i with _ | i
      --> hi : 0 ≤ n t  ⊢ 0 < before t l 0
      exacts [b0, by rw [bs]; /-> hi : i + 1 ≤ n t  ⊢ 0 < stiff t l i -/ exact (ks i hi).2]
    rw [tri_form, sum_range_succ, sum_range_succ, add_right_comm, ← sum_add_distrib]
    --> ⊢ ∑ x ∈ range (n t), spring t l x * (pad (n t) m (x + 1) - pad (n t) m x) ^ 2 + spring t l (n t) * (pad (n t) m (n t + 1) - pad (n t) m (n t)) ^ 2 ≤ ∑ x ∈ range (n t), (before t l x * (u (r t x) - pad (n t) m x) ^ 2 + stiff t l x * (m x - u (r t x)) ^ 2) + before t l (n t) * (u (r t (n t)) - pad (n t) m (n t)) ^ 2
    refine add_le_add (sum_le_sum fun i hi => ?_) (by rw [spring, if_neg (lt_irrefl _), zero_mul]; have := b _ le_rfl; /-> this : 0 < before t l (n t)  ⊢ 0 ≤ before t l (n t) * (u (r t (n t)) - pad (n t) m (n t)) ^ 2 -/ positivity)
    --> i : ℕ;  hi : i ∈ range (n t)
    --> ⊢ spring t l i * (pad (n t) m (i + 1) - pad (n t) m i) ^ 2 ≤ before t l i * (u (r t i) - pad (n t) m i) ^ 2 + stiff t l i * (m i - u (r t i)) ^ 2
    rw [mem_range] at hi
    --> hi : i < n t
    rw [spring, pad_succ, if_pos hi, if_pos hi, div_mul_eq_mul_div, div_le_iff₀ (add_pos (b i hi.le) (ks i hi).2)]
    --> ⊢ before t l i * stiff t l i * (m i - pad (n t) m i) ^ 2 ≤ (… + stiff t l i * (m i - u (r t i)) ^ 2) * (before t l i + stiff t l i)
    linear_combination sq_nonneg (before t l i * (u (r t i) - pad (n t) m i) - stiff t l i * (m i - u (r t i)))
  rw [sum_range_succ', pad_zero, sub_zero, sum_congr rfl (g := fun i => stiff t l i * (u (r t (i + 1)) - m i) ^ 2) fun i hi => by
    --> sp : … ≤ ∑ k ∈ range (n t), before t l (k + 1) * (u (r t (k + 1)) - pad (n t) m (k + 1)) ^ 2 + before t l 0 * u (r t 0) ^ 2 + …
    --> i : ℕ;  hi : i ∈ range (n t)
    --> ⊢ before t l (i + 1) * (u (r t (i + 1)) - pad (n t) m (i + 1)) ^ 2 = stiff t l i * (u (r t (i + 1)) - m i) ^ 2
    rw [pad_succ, if_pos (mem_range.1 hi), bs]] at sp
  --> sp : … ≤ ∑ i ∈ range (n t), stiff t l i * (u (r t (i + 1)) - m i) ^ 2 + before t l 0 * u (r t 0) ^ 2 + …
  have ex : ∑ s ∈ range 2, ∑ a ∈ range (rank t s l), (∑ i ∈ range (n t), left t s l i a * X i) * ∑ i ∈ range (n t), vec t s l a i * X i ≤
      ∑ s ∈ range 2, ∑ a ∈ range (rank t s l), mom t (partner t s l a) R * mom t (flat (vec t s l a)) R + ∑ i ∈ range (n t), Numerics.omega t l i * (12 * z i ^ 2 / h t i ^ 3) := by
    simp only [← M0 (vec _ _ _ _), M (partner _ _ _ _), Numerics.omega, sum_mul, sum_comm (s := range (n t)), ← sum_add_distrib]
    --> ⊢ ∑ x ∈ range 2, ∑ x_1 ∈ range (rank t x l), ∑ i ∈ range (n t), left t x l i x_1 * X i * mom t (flat (vec t x l x_1)) R ≤ ∑ x ∈ range 2, ∑ x_1 ∈ range (rank t x l), ∑ x_2 ∈ range (n t), ((partner t x l x_1 0 x_2 * X x_2 + partner t x l x_1 1 x_2 * z x_2) * mom t (flat (vec t x l x_1)) R + |partner t x l x_1 1 x_2| / (2 * lam t x l x_1 * kk t l x_2) * (12 * z x_2 ^ 2 / h t x_2 ^ 3))
    refine sum_le_sum fun s hs => sum_le_sum fun a ha => ?_
    --> s : ℕ;  hs : s ∈ range 2;  a : ℕ;  ha : a ∈ range (rank t s l)
    --> ⊢ ∑ i ∈ range (n t), left t s l i a * X i * mom t (flat (vec t s l a)) R ≤ ∑ x ∈ range (n t), ((partner t s l a 0 x * X x + partner t s l a 1 x * z x) * mom t (flat (vec t s l a)) R + |partner t s l a 1 x| / (2 * lam t s l a * kk t l x) * (12 * z x ^ 2 / h t x ^ 3))
    have y := M0 (vec t s l a); generalize mom t (flat (vec t s l a)) R = Y at y
    --> Y : ℝ;  y : Y = ∑ i ∈ range (n t), vec t s l a i * X i
    --> ⊢ ∑ i ∈ range (n t), left t s l i a * X i * Y ≤ ∑ x ∈ range (n t), (… * Y + …)
    have : ∑ i ∈ range (n t), left t s l i a * X i * Y = ∑ i ∈ range (n t), partner t s l a 0 i * X i * Y - eps t s l a * Y ^ 2 := by
      simp only [← sum_mul]; simp only [left, sub_mul, sum_sub_distrib, mul_assoc (eps _ _ _ _), ← mul_sum, ← y]; /-> ⊢ (∑ x ∈ range (n t), partner t s l a 0 x * X x) * Y - eps t s l a * (Y * Y) = (∑ i ∈ range (n t), partner t s l a 0 i * X i) * Y - eps t s l a * Y ^ 2 -/ ring
    rw [this, eps, sum_mul, ← sum_sub_distrib]; refine sum_le_sum fun i hi => ?_
    --> i : ℕ;  hi : i ∈ range (n t)
    --> ⊢ partner t s l a 0 i * X i * Y - |partner t s l a 1 i| * lam t s l a * kk t l i * h t i ^ 3 / 24 * Y ^ 2 ≤ (partner t s l a 0 i * X i + partner t s l a 1 i * z i) * Y + |partner t s l a 1 i| / (2 * lam t s l a * kk t l i) * (12 * z i ^ 2 / h t i ^ 3)
    have := la s (mem_range.1 hs) a (mem_range.1 ha); have := (ks i (mem_range.1 hi)).1
    --> this✝ : 0 < lam t s l a;  this : 0 < kk t l i
    have : 0 < h t i := sub_pos.2 (r_lt F ht i (mem_range.1 hi))
    have am (L k h z : ℝ) (_ : 0 < L) (_ : 0 < k) (_ : 0 < h) : |z * Y| ≤ L * k * h ^ 3 / 24 * Y ^ 2 + 12 * z ^ 2 / h ^ 3 / (2 * L * k) := by
      rw [abs_le]; constructor <;> field_simp
      --> ⊢ -(L ^ 2 * k ^ 2 * h ^ 6 * Y ^ 2 * 2 + 24 * 12 * z ^ 2) ≤ L * k * h ^ 3 * 24 * Y * z * 2
      · linear_combination 2 * sq_nonneg (L * k * h ^ 3 * Y + 12 * z)
      --> ⊢ z * Y * L * k * h ^ 3 * 24 * 2 ≤ Y ^ 2 * L ^ 2 * k ^ 2 * h ^ 6 * 2 + z ^ 2 * 24 * 12
      · linear_combination 2 * sq_nonneg (L * k * h ^ 3 * Y - 12 * z)
    have q := neg_abs_le (partner t s l a 1 i * (z i * Y)); rw [abs_mul] at q
    --> q : -(|partner t s l a 1 i| * |z i * Y|) ≤ partner t s l a 1 i * (z i * Y)
    linear_combination q + |partner t s l a 1 i| * am (lam t s l a) (kk t l i) (h t i) (z i) ‹_› ‹_› ‹_›
  simp only [sum_add_distrib] at cells
  --> cells : ∑ x ∈ range (n t), stiff t l x * (X x / h t x - u (r t x)) ^ 2 + ∑ x ∈ range (n t), stiff t l x * (u (r t (x + 1)) - X x / h t x) ^ 2 + ∑ x ∈ range (n t), (V0 t l x / h t x - |V1 t l x| * kk t l x * h t x / 12) * X x ^ 2 + ∑ x ∈ range (n t), omega t l x * (12 * z x ^ 2 / h t x ^ 3) ≤ …
  rw [e]; simp only [m] at sp ⊢; linear_combination sp + ex + cells + first + tail
end

end SC
end

/-! ## One-electron operators on many fermions -/
noncomputable section
namespace SC
open MeasureTheory Finset Function

section
variable {X : Type*} [TopologicalSpace X] [MeasurableSpace X] [OpensMeasurableSpace X] (μ : Measure X) [IsFiniteMeasureOnCompacts μ]
/-- The inner product. -/
def dot : Fn X →ₗ[ℝ] Fn X →ₗ[ℝ] ℝ := LinearMap.mk₂ ℝ (fun f g => ∫ x, f.1 x * g.1 x ∂μ)
  (fun f g k => ((hasInt ((nice f).mul (nice k)).int).add (hasInt ((nice g).mul (nice k)).int)).eq fun _ => add_mul _ _ _)
  (fun c f g => by simp [mul_assoc, integral_const_mul])
  (fun f g k => ((hasInt ((nice f).mul (nice g)).int).add (hasInt ((nice f).mul (nice k)).int)).eq fun _ => mul_add _ _ _)
  (fun c f g => by simp [mul_left_comm _ c, integral_const_mul])
lemma dot_int (f g : Fn X) : HasInt μ (fun x => f.1 x * g.1 x) (dot μ f g) := hasInt ((nice f).mul (nice g)).int
lemma dot_comm (f g : Fn X) : dot μ f g = dot μ g f := (dot_int μ g f).eq fun _ => mul_comm _ _
lemma dot_null {f : Fn X} (g : Fn X) (h : dot μ f f = 0) : dot μ f g = 0 := by
  simpa [h] using HasInt.cs ((dot_int μ f f).congr (fun _ => pow_two _) rfl) ((dot_int μ g g).congr (fun _ => pow_two _) rfl) (dot_int μ f g)
lemma dot_add_le (a b : Fn X) : dot μ (a + b) (a + b) ≤ 2 * dot μ a a + 2 * dot μ b b :=
  (dot_int _ _ _).le (((dot_int _ a a).mul 2).add ((dot_int _ b b).mul 2)) fun x => by
    --> ⊢ ↑(a + b) x * ↑(a + b) x ≤ 2 * (↑a x * ↑a x) + 2 * (↑b x * ↑b x)
    simp only [Submodule.coe_add, Pi.add_apply]; /-> ⊢ (↑a x + ↑b x) * (↑a x + ↑b x) ≤ 2 * (↑a x * ↑a x) + 2 * (↑b x * ↑b x) -/ linarith [sq_nonneg (a.1 x - b.1 x)]
def times (f g : Fn X) : Fn X := ⟨fun x => f.1 x * g.1 x, (nice f).mul (nice g)⟩
end

/-- What the argument uses about a state `ψ` of fermions with two spins. `A φ u` is the sum over the electrons of `|φ⟩⟨u|`,
and `M f` is that of multiplication by `f`, applied to `ψ`. -/
structure State {X Ω : Type*} [TopologicalSpace X] [MeasurableSpace X] [OpensMeasurableSpace X] (μ : Measure X) [IsFiniteMeasureOnCompacts μ]
    [TopologicalSpace Ω] [MeasurableSpace Ω] [OpensMeasurableSpace Ω] (ν : Measure Ω) [IsFiniteMeasureOnCompacts ν] where
  ψ : Fn Ω
  A : Fn X →ₗ[ℝ] Fn X →ₗ[ℝ] Fn Ω
  M : Fn X → Fn Ω
  symm : ∀ φ u, dot ν ψ (A φ u) = dot ν ψ (A u φ)
  commA : ∀ φ u φ' u', dot ν (A φ u) (A φ' u') - dot μ φ φ' * dot ν ψ (A u u') = dot ν (A u φ) (A u' φ') - dot μ u u' * dot ν ψ (A φ φ')
  commM : ∀ f φ u, dot ν (M f) (A φ u) - dot ν ψ (A (times f φ) u) = dot ν (M f) (A u φ) - dot ν ψ (A (times f u) φ)
  hop : ∀ φ u, dot ν (A φ u) (A φ u) ≤ 2 * dot μ φ φ * dot ν ψ (A u u)
  hole : ∀ φ u, dot ν (A φ u - (2 * dot μ φ u) • ψ) (A φ u - (2 * dot μ φ u) • ψ) ≤ 2 * dot μ u u * (2 * dot μ φ φ * dot ν ψ ψ - dot ν ψ (A φ φ))

section
variable {X : Type} [TopologicalSpace X] [T2Space X] [SecondCountableTopology X] [MeasurableSpace X] [BorelSpace X]
  (μ : Measure X) [IsFiniteMeasureOnCompacts μ] [SigmaFinite μ] {N : ℕ}
local notation "ν" => Measure.pi fun _ : Fin N => μ

lemma exchange_mp (i : Fin N) : MeasurePreserving (fun z : (Fin N → X) × X => (update z.1 i z.2, z.1 i)) (Measure.prod ν μ) (Measure.prod ν μ) := by
  have a := measurePreserving_piFinSuccAbove (fun _ : Fin (N + 1) => μ) 0
  --> a : MeasurePreserving (⇑(MeasurableEquiv.piFinSuccAbove (fun x => X) 0)) (Measure.pi fun x => μ) (μ.prod (Measure.pi fun j => μ))
  have b := (measurePreserving_piCongrLeft (fun _ : Fin (N + 1) => μ) (Equiv.swap 0 i.succ)).symm
  --> b : MeasurePreserving (⇑(MeasurableEquiv.piCongrLeft (fun x => X) (Equiv.swap 0 i.succ)).symm) (Measure.pi fun x => μ) (Measure.pi fun i' => μ)
  convert Measure.measurePreserving_swap.comp (a.comp (b.comp (a.symm.comp Measure.measurePreserving_swap))) using 1
  --> ⊢ … = Prod.swap ∘ ⇑(MeasurableEquiv.piFinSuccAbove (fun x => X) 0) ∘ ⇑(MeasurableEquiv.piCongrLeft (fun x => X) (Equiv.swap 0 i.succ)).symm ∘ ⇑(MeasurableEquiv.piFinSuccAbove (fun x => X) 0).symm ∘ Prod.swap
  ext z j
  --> z : (Fin N → X) × X;  j : Fin N  ⊢ (update z.1 i z.2, z.1 i).1 j = ((Prod.swap ∘ …) z).1 j
  · by_cases h : j = i <;> simp [MeasurableEquiv.piCongrLeft, Fin.tail, Equiv.swap_apply_def, h]
  --> z : (Fin N → X) × X  ⊢ (update z.1 i z.2, z.1 i).2 = ((Prod.swap ∘ …) z).2
  · simp [MeasurableEquiv.piCongrLeft]

lemma exchange_int (i : Fin N) {G : (Fin N → X) × X → ℝ} (h : Integrable G (Measure.prod ν μ)) :
    ∫ x, ∫ y, G (update x i y, x i) ∂μ ∂ν = ∫ x, ∫ y, G (x, y) ∂μ ∂ν := by
  have m := exchange_mp μ i
  --> m : MeasurePreserving (fun z => (update z.1 i z.2, z.1 i)) ((Measure.pi fun x => μ).prod μ) ((Measure.pi fun x => μ).prod μ)
  refine (integral_prod _ (m.integrable_comp_of_integrable h)).symm.trans (Eq.trans ?_ (integral_prod _ h))
  --> ⊢ ∫ (z : (Fin N → X) × X), (G ∘ fun z => (update z.1 i z.2, z.1 i)) z ∂(Measure.pi fun x => μ).prod μ = ∫ (z : (Fin N → X) × X), G z ∂(Measure.pi fun x => μ).prod μ
  conv_rhs => rw [← m.map_eq]
  --> ⊢ … = ∫ (z : (Fin N → X) × X), G z ∂Measure.map (fun z => (update z.1 i z.2, z.1 i)) ((Measure.pi fun x => μ).prod μ)
  exact (integral_map m.aemeasurable (by rw [m.map_eq]; exact h.1)).symm

lemma slice_nonneg (i : Fin N) {G : (Fin N → X) → ℝ} (h : Integrable G ν) (p : ∀ x, 0 ≤ ∫ y, G (update x i y) ∂μ) [Nonempty X] : 0 ≤ ∫ x, G x ∂ν := by
  obtain _ | N := N; /-> i : Fin 0;  G : (Fin 0 → X) → ℝ;  p : ∀ (x : Fin 0 → X), 0 ≤ ∫ (y : X), G (update x i y) ∂μ  ⊢ 0 ≤ ∫ (x : Fin 0 → X), G x ∂Measure.pi fun x => μ -/ exact i.elim0
  --> i : Fin (N + 1);  G : (Fin (N + 1) → X) → ℝ
  --> p : ∀ (x : Fin (N + 1) → X), 0 ≤ ∫ (y : X), G (update x i y) ∂μ
  --> ⊢ 0 ≤ ∫ (x : Fin (N + 1) → X), G x ∂Measure.pi fun x => μ
  have a := (measurePreserving_piFinSuccAbove (fun _ : Fin (N + 1) => μ) i).symm
  --> a : MeasurePreserving (⇑(MeasurableEquiv.piFinSuccAbove (fun x => X) i).symm) (μ.prod (Measure.pi fun j => μ)) (Measure.pi fun x => μ)
  rw [← a.integral_comp']
  --> ⊢ 0 ≤ ∫ (x : X × (Fin N → X)), G ((MeasurableEquiv.piFinSuccAbove (fun x => X) i).symm x) ∂μ.prod (Measure.pi fun j => μ)
  refine le_of_le_of_eq (integral_nonneg fun x => ?_) (integral_prod_symm _ (a.integrable_comp_of_integrable h)).symm
  --> x : Fin N → X
  --> ⊢ 0 x ≤ ∫ (x_1 : X), (G ∘ ⇑(MeasurableEquiv.piFinSuccAbove (fun x => X) i).symm) (x_1, x) ∂μ
  simpa [Fin.insertNthEquiv] using p (i.insertNth (Classical.arbitrary X) x)

lemma slice_nice (i : Fin N) (u : Fn X) (Ψ : Fn (Fin N → X)) (x) : Nice fun y => Ψ.1 (update x i y) * u.1 y :=
  (nice u).bdd_mul ((nice Ψ).meas.comp (measurable_update x)) ((nice Ψ).bdd.imp fun _ h _ _ => h _)
lemma Nice.prod' {Y Z : Type*} [TopologicalSpace Y] [MeasurableSpace Y] [T2Space Y] [TopologicalSpace Z] [MeasurableSpace Z] [T2Space Z]
    {f : Y → ℝ} {g : Z → ℝ} (hf : Nice f) (hg : Nice g) : Nice fun z : Y × Z => f z.1 * g z.2 := by
  obtain ⟨a, ha⟩ := hf.bdd; obtain ⟨b, hb⟩ := hg.bdd
  --> a : ℝ;  ha : ∀ (x : Y), |f x| ≤ a;  b : ℝ;  hb : ∀ (x : Z), |g x| ≤ b
  refine ⟨(hf.meas.comp measurable_fst).mul (hg.meas.comp measurable_snd), .intro (IsCompact.prod hf.supp hg.supp) fun z hz => ?_, a * b, fun z => ?_⟩
  --> z : Y × Z;  hz : z ∉ tsupport f ×ˢ tsupport g  ⊢ f z.1 * g z.2 = 0
  · rcases not_and_or.1 hz with h | h <;> simp [image_eq_zero_of_notMem_tsupport h]
  --> z : Y × Z  ⊢ |f z.1 * g z.2| ≤ a * b
  · rw [abs_mul]; exact mul_le_mul (ha _) (hb _) (abs_nonneg _) ((abs_nonneg _).trans (ha z.1))
lemma Nice.comp_mul {Y Z : Type*} [TopologicalSpace Y] [MeasurableSpace Y] [TopologicalSpace Z] [MeasurableSpace Z]
    {f : Y → ℝ} {g : Z → ℝ} (hf : Nice f) (hg : Nice g) {T : Y → Z} (m : Measurable T) : Nice fun y => g (T y) * f y :=
  hf.bdd_mul (hg.meas.comp m) (hg.bdd.imp fun _ h _ _ => h _)

/-- The operator `|φ⟩⟨u|` on electron `i`. -/
def E (i : Fin N) (φ u : Fn X) (Ψ : Fn (Fin N → X)) : Fn (Fin N → X) := ⟨fun x => φ.1 (x i) * ∫ y, Ψ.1 (update x i y) * u.1 y ∂μ, by
  --> ⊢ (fun x => ↑φ (x i) * ∫ (y : X), ↑Ψ (update x i y) * ↑u y ∂μ) ∈ Fn (Fin N → X)
  obtain ⟨a, ha⟩ := (nice φ).bdd; obtain ⟨b, hb⟩ := (nice Ψ).bdd
  --> a : ℝ;  ha : ∀ (x : X), |↑φ x| ≤ a;  b : ℝ;  hb : ∀ (x : Fin N → X), |↑Ψ x| ≤ b
  refine ⟨((nice φ).meas.comp (measurable_pi_apply i)).mul ?_, ?_, a * ∫ y, b * |u.1 y| ∂μ, fun x => ?_⟩
  --> ⊢ Measurable fun x => ∫ (y : X), ↑Ψ (update x i y) * ↑u y ∂μ
  · exact ((((nice Ψ).meas.comp (measurable_update' (a := i))).mul ((nice u).meas.comp measurable_snd)).stronglyMeasurable.integral_prod_right').measurable
  --> ⊢ HasCompactSupport fun x => ↑φ (x i) * ∫ (y : X), ↑Ψ (update x i y) * ↑u y ∂μ
  · refine .intro ((IsCompact.prod (nice Ψ).supp (nice φ).supp).image (continuous_update i)) fun x hx => ?_
    --> x : Fin N → X;  hx : x ∉ (fun f => update f.1 i f.2) '' tsupport ↑Ψ ×ˢ tsupport ↑φ
    --> ⊢ ↑φ (x i) * ∫ (y : X), ↑Ψ (update x i y) * ↑u y ∂μ = 0
    by_contra h
    --> h : ¬↑φ (x i) * ∫ (y : X), ↑Ψ (update x i y) * ↑u y ∂μ = 0  ⊢ False
    obtain ⟨h1, h2⟩ := mul_ne_zero_iff.1 h
    --> h1 : ↑φ (x i) ≠ 0;  h2 : ∫ (y : X), ↑Ψ (update x i y) * ↑u y ∂μ ≠ 0
    obtain ⟨y, hy⟩ := exists_ne_zero_of_integral_ne_zero h2
    --> y : X;  hy : ↑Ψ (update x i y) * ↑u y ≠ 0
    exact hx ⟨(update x i y, x i), ⟨subset_tsupport _ (left_ne_zero_of_mul hy), subset_tsupport _ h1⟩, by simp⟩
  --> x : Fin N → X  ⊢ |↑φ (x i) * ∫ (y : X), ↑Ψ (update x i y) * ↑u y ∂μ| ≤ a * ∫ (y : X), b * |↑u y| ∂μ
  · rw [abs_mul]; refine mul_le_mul (ha _) ?_ (abs_nonneg _) ((abs_nonneg _).trans (ha (x i)))
    --> ⊢ |∫ (y : X), ↑Ψ (update x i y) * ↑u y ∂μ| ≤ ∫ (y : X), b * |↑u y| ∂μ
    rw [← Real.norm_eq_abs]
    --> ⊢ ‖∫ (y : X), ↑Ψ (update x i y) * ↑u y ∂μ‖ ≤ ∫ (y : X), b * |↑u y| ∂μ
    exact norm_integral_le_of_norm_le ((nice u).int.abs.const_mul b) (.of_forall fun y => by rw [Real.norm_eq_abs, abs_mul]; gcongr; /-> y : X  ⊢ |↑Ψ (update x i y)| ≤ b -/ exact hb _)⟩
lemma E_apply (i : Fin N) (φ u Ψ x) : (E μ i φ u Ψ).1 x = φ.1 (x i) * ∫ y, Ψ.1 (update x i y) * u.1 y ∂μ := rfl
attribute [irreducible] E

lemma E_adj (i : Fin N) (φ u Φ Ψ) : dot ν (E μ i φ u Φ) Ψ = dot ν Φ (E μ i u φ Ψ) := by
  have := exchange_int μ i ((((nice Φ).prod' (nice φ)).comp_mul (nice Ψ) (measurable_update' (a := i))).comp_mul (nice u) (T := fun z => z.1 i) (by fun_prop)).int
  --> this : (∫ (x : Fin N → X), ∫ (y : X), ↑u ((update x i y, x i).1 i) * (↑Ψ (update (update x i y, x i).1 i (update x i y, x i).2) * (↑Φ (update x i y, x i).1 * ↑φ (update x i y, x i).2)) ∂μ ∂Measure.pi fun x => μ) = ∫ (x : Fin N → X), ∫ (y : X), ↑u ((x, y).1 i) * (↑Ψ (update (x, y).1 i (x, y).2) * (↑Φ (x, y).1 * ↑φ (x, y).2)) ∂μ ∂Measure.pi fun x => μ
  simp only [update_self, update_idem, update_eq_self] at this
  --> this : (∫ (x : Fin N → X), ∫ (y : X), ↑u y * (↑Ψ x * (↑Φ (update x i y) * ↑φ (x i))) ∂μ ∂Measure.pi fun x => μ) = ∫ (x : Fin N → X), ∫ (y : X), ↑u (x i) * (↑Ψ (update x i y) * (↑Φ x * ↑φ y)) ∂μ ∂Measure.pi fun x => μ
  simp only [← (dot_int _ _ _).2, E_apply, ← integral_const_mul, ← integral_mul_const]
  --> ⊢ (∫ (x : Fin N → X), ∫ (a : X), ↑φ (x i) * (↑Φ (update x i a) * ↑u a) * ↑Ψ x ∂μ ∂Measure.pi fun x => μ) = ∫ (x : Fin N → X), ∫ (a : X), ↑Φ x * (↑u (x i) * (↑Ψ (update x i a) * ↑φ a)) ∂μ ∂Measure.pi fun x => μ
  simpa only [mul_comm, mul_left_comm, mul_assoc] using this
lemma E_same (i : Fin N) (φ u φ' u' Ψ) : E μ i φ u (E μ i φ' u' Ψ) = dot μ u φ' • E μ i φ u' Ψ := by
  ext x
  --> x : Fin N → X  ⊢ ↑(E μ i φ u (E μ i φ' u' Ψ)) x = ↑(((dot μ) u) φ' • E μ i φ u' Ψ) x
  simp only [E_apply, update_self, update_idem, Submodule.coe_smul, Pi.smul_apply, smul_eq_mul]
  --> ⊢ ↑φ (x i) * ∫ (y : X), (↑φ' y * ∫ (y : X), ↑Ψ (update x i y) * ↑u' y ∂μ) * ↑u y ∂μ = ((dot μ) u) φ' * (↑φ (x i) * ∫ (y : X), ↑Ψ (update x i y) * ↑u' y ∂μ)
  rw [((dot_int μ u φ').mul (∫ y, Ψ.1 (update x i y) * u'.1 y ∂μ)).eq fun y => by ring]; /-> ⊢ ↑φ (x i) * ((∫ (y : X), ↑Ψ (update x i y) * ↑u' y ∂μ) * ((dot μ) u) φ') = … -/ ring
lemma E_two {i j : Fin N} (h : i ≠ j) (φ u φ' u' Ψ x) : (E μ i φ u (E μ j φ' u' Ψ)).1 x =
    φ.1 (x i) * φ'.1 (x j) * ∫ z : X × X, Ψ.1 (update (update x i z.1) j z.2) * (u.1 z.1 * u'.1 z.2) ∂μ.prod μ := by
  rw [integral_prod _ (((nice u).prod' (nice u')).comp_mul (nice Ψ) (T := fun z => update (update x i z.1) j z.2) (by fun_prop)).int]
  --> ⊢ ↑(E μ i φ u (E μ j φ' u' Ψ)) x = ↑φ (x i) * ↑φ' (x j) * ∫ (x_1 : X), ∫ (y : X), ↑Ψ (update (update x i (x_1, y).1) j (x_1, y).2) * (↑u (x_1, y).1 * ↑u' (x_1, y).2) ∂μ ∂μ
  simp only [E_apply, update_of_ne h.symm, ← integral_const_mul, ← integral_mul_const]
  --> ⊢ ∫ (a : X), ∫ (a_1 : X), ↑φ (x i) * (↑φ' (x j) * (↑Ψ (update (update x i a) j a_1) * ↑u' a_1) * ↑u a) ∂μ ∂μ = ∫ (a : X), ∫ (a_1 : X), ↑φ (x i) * ↑φ' (x j) * (↑Ψ (update (update x i a) j a_1) * (↑u a * ↑u' a_1)) ∂μ ∂μ
  congr 1; ext y; congr 1; ext z; /-> y z : X  ⊢ ↑φ (x i) * (↑φ' (x j) * (↑Ψ (update (update x i y) j z) * ↑u' z) * ↑u y) = ↑φ (x i) * ↑φ' (x j) * (↑Ψ (update (update x i y) j z) * (↑u y * ↑u' z)) -/ ring
lemma E_comm {i j : Fin N} (h : i ≠ j) (φ u φ' u' Ψ) : E μ i φ u (E μ j φ' u' Ψ) = E μ j φ' u' (E μ i φ u Ψ) := by
  ext x
  --> x : Fin N → X  ⊢ ↑(E μ i φ u (E μ j φ' u' Ψ)) x = ↑(E μ j φ' u' (E μ i φ u Ψ)) x
  rw [E_two μ h, E_two μ h.symm, ← integral_prod_swap]; /-> ⊢ ↑φ (x i) * ↑φ' (x j) * ∫ (z : X × X), ↑Ψ (update (update x i z.swap.1) j z.swap.2) * (↑u z.swap.1 * ↑u' z.swap.2) ∂μ.prod μ = ↑φ' (x j) * ↑φ (x i) * ∫ (z : X × X), ↑Ψ (update (update x j z.1) i z.2) * (↑u' z.1 * ↑u z.2) ∂μ.prod μ -/ simp only [Prod.swap, update_comm h, mul_comm]
lemma E_anti {i j : Fin N} (h : i ≠ j) (φ u φ' u') {Ψ : Fn (Fin N → X)} (a : ∀ x, Ψ.1 (x ∘ Equiv.swap i j) = -Ψ.1 x) :
    E μ i φ u (E μ j φ' u' Ψ) = -E μ i φ u' (E μ j φ' u Ψ) := by
  ext x
  --> x : Fin N → X  ⊢ ↑(E μ i φ u (E μ j φ' u' Ψ)) x = ↑(-E μ i φ u' (E μ j φ' u Ψ)) x
  have e y z : Ψ.1 (update (update x i z) j y) = -Ψ.1 (update (update x i y) j z) := by
    rw [← a]; refine congrArg _ (funext fun k => ?_); simp only [comp, update_apply, Equiv.swap_apply_def]; /-> k : Fin N  ⊢ (if k = j then y else if k = i then z else x k) = if (if k = i then j else if k = j then i else k) = j then z else if (if k = i then j else if k = j then i else k) = i then y else x (if k = i then j else if k = j then i else k) -/ grind
  rw [Submodule.coe_neg, Pi.neg_apply, E_two μ h, E_two μ h, ← integral_prod_swap, ← mul_neg, ← integral_neg]
  --> ⊢ ↑φ (x i) * ↑φ' (x j) * ∫ (z : X × X), ↑Ψ (update (update x i z.swap.1) j z.swap.2) * (↑u z.swap.1 * ↑u' z.swap.2) ∂μ.prod μ = ↑φ (x i) * ↑φ' (x j) * ∫ (a : X × X), -(↑Ψ (update (update x i a.1) j a.2) * (↑u' a.1 * ↑u a.2)) ∂μ.prod μ
  refine congrArg _ (integral_congr_ae (.of_forall fun z => ?_)); simp only [Prod.swap]; rw [e]; /-> z : X × X  ⊢ -↑Ψ (update (update x i z.1) j z.2) * (↑u z.2 * ↑u' z.1) = -(↑Ψ (update (update x i z.1) j z.2) * (↑u' z.1 * ↑u z.2)) -/ ring

def Aop (Ψ : Fn (Fin N → X)) : Fn X →ₗ[ℝ] Fn X →ₗ[ℝ] Fn (Fin N → X) := ∑ i, LinearMap.mk₂ ℝ (fun φ u => E μ i φ u Ψ)
  (fun _ _ _ => by ext; simp [E_apply, add_mul]) (fun _ _ _ => by ext; /-> x✝ : Fin N → X  ⊢ ↑(E μ i (x✝³ • x✝²) x✝¹ Ψ) x✝ = ↑(x✝³ • E μ i x✝² x✝¹ Ψ) x✝ -/ simp [E_apply, mul_assoc])
  (fun _ u v => by ext x; /-> x : Fin N → X  ⊢ ↑(E μ i x✝ (u + v) Ψ) x = ↑(E μ i x✝ u Ψ + E μ i x✝ v Ψ) x -/ simp [E_apply, mul_add, integral_add (slice_nice i u Ψ x).int (slice_nice i v Ψ x).int])
  (fun c _ _ => by ext; /-> x✝ : Fin N → X  ⊢ ↑(E μ i x✝² (c • x✝¹) Ψ) x✝ = ↑(c • E μ i x✝² x✝¹ Ψ) x✝ -/ simp [E_apply, mul_left_comm _ c, integral_const_mul])
lemma Aop_apply (Ψ : Fn (Fin N → X)) (φ u) : Aop μ Ψ φ u = ∑ i, E μ i φ u Ψ := by simp [Aop]
def Mop (i : Fin N) (f : Fn X) (Ψ : Fn (Fin N → X)) : Fn (Fin N → X) := ⟨fun x => f.1 (x i) * Ψ.1 x, (nice Ψ).comp_mul (nice f) (measurable_pi_apply i)⟩

/-- The sum of `|φ⟩⟨u|` over some of the electrons. -/
def Es (s : Finset (Fin N)) (φ u : Fn X) : Fn (Fin N → X) →ₗ[ℝ] Fn (Fin N → X) := ∑ i ∈ s,
  { toFun := E μ i φ u
    map_add' := fun Φ Ψ => by ext x; /-> x : Fin N → X  ⊢ ↑(E μ i φ u (Φ + Ψ)) x = ↑(E μ i φ u Φ + E μ i φ u Ψ) x -/ simp [E_apply, add_mul, mul_add, integral_add (slice_nice i u Φ x).int (slice_nice i u Ψ x).int]
    map_smul' := fun c Φ => by ext x; simp [E_apply, mul_assoc, integral_const_mul]; ring }
lemma Es_apply (s : Finset (Fin N)) (φ u Ψ) : Es μ s φ u Ψ = ∑ i ∈ s, E μ i φ u Ψ := by simp [Es]
lemma Es_Es (s : Finset (Fin N)) (φ u φ' u' Ψ) : Es μ s φ u (Es μ s φ' u' Ψ) = ∑ j ∈ s, ∑ i ∈ s, E μ i φ u (E μ j φ' u' Ψ) := by
  rw [Es_apply μ s φ', map_sum]; /-> ⊢ ∑ x ∈ s, (Es μ s φ u) (E μ x φ' u' Ψ) = ∑ j ∈ s, ∑ i ∈ s, E μ i φ u (E μ j φ' u' Ψ) -/ simp only [Es_apply]
attribute [irreducible] Es
lemma Es_adj (s : Finset (Fin N)) (φ u Φ Ψ) : dot ν (Es μ s φ u Φ) Ψ = dot ν Φ (Es μ s u φ Ψ) := by
  simp only [Es_apply, map_sum, LinearMap.sum_apply, E_adj]

lemma hole_one (s : Finset (Fin N)) {Ψ : Fn (Fin N → X)} (anti : ∀ i ∈ s, ∀ j ∈ s, i ≠ j → ∀ x, Ψ.1 (x ∘ Equiv.swap i j) = -Ψ.1 x) (φ u : Fn X) :
    dot ν (Es μ s φ u Ψ - dot μ φ u • Ψ) (Es μ s φ u Ψ - dot μ φ u • Ψ) ≤ dot μ u u * (dot μ φ φ * dot ν Ψ Ψ - dot ν Ψ (Es μ s φ φ Ψ)) := by
  have R1 φ u φ' u' : Es μ s φ u (Es μ s φ' u' Ψ) + Es μ s φ u' (Es μ s φ' u Ψ) = dot μ u φ' • Es μ s φ u' Ψ + dot μ u' φ' • Es μ s φ u Ψ := by
    rw [Es_Es, Es_Es]; simp only [Es_apply, smul_sum, ← sum_add_distrib]
    --> ⊢ ∑ x ∈ s, ∑ x_1 ∈ s, (E μ x_1 φ u (E μ x φ' u' Ψ) + E μ x_1 φ u' (E μ x φ' u Ψ)) = ∑ x ∈ s, (((dot μ) u) φ' • E μ x φ u' Ψ + ((dot μ) u') φ' • E μ x φ u Ψ)
    exact sum_congr rfl fun j hj => (sum_eq_single_of_mem j hj fun i hi h => by rw [E_anti μ h _ _ _ _ (anti i hi j hj h), neg_add_cancel]).trans (by rw [E_same, E_same])
  have R2 φ u φ' : Es μ s φ u (Es μ s φ' u Ψ) = dot μ u φ' • Es μ s φ u Ψ :=
    smul_right_injective _ (two_ne_zero (α := ℝ)) (by simpa only [two_smul] using R1 φ u φ' u)
  have P (f : Fn (Fin N → X)) := (dot_int ν f f).nonneg fun _ => mul_self_nonneg _
  --> P : ∀ (f : ↥(Fn (Fin N → X))), 0 ≤ ((dot (Measure.pi fun x => μ)) f) f
  have p (f : Fn X) := (dot_int μ f f).nonneg fun _ => mul_self_nonneg _
  --> p : ∀ (f : ↥(Fn X)), 0 ≤ ((dot μ) f) f
  obtain ⟨c, w, o, rfl⟩ : ∃ (c : ℝ) (w : Fn X), dot μ φ w = 0 ∧ u = w + c • φ := by
    refine ⟨dot μ φ u / dot μ φ φ, _, ?_, (sub_add_cancel _ _).symm⟩
    --> ⊢ ((dot μ) φ) (u - (((dot μ) φ) u / ((dot μ) φ) φ) • φ) = 0
    rw [map_sub, map_smul, smul_eq_mul, div_mul_cancel_of_imp (dot_null μ u), sub_self]
  --> ⊢ ((dot (Measure.pi fun x => μ)) ((Es μ s φ (w + c • φ)) Ψ - ((dot μ) φ) (w + c • φ) • Ψ)) ((Es μ s φ (w + c • φ)) Ψ - ((dot μ) φ) (w + c • φ) • Ψ) ≤ ((dot μ) (w + c • φ)) (w + c • φ) * …
  have o' := (dot_comm μ w φ).trans o
  --> o' : ((dot μ) w) φ = 0
  have C Φ : Es μ s φ φ (Es μ s w w Φ) = Es μ s w w (Es μ s φ φ Φ) := by
    rw [Es_Es, Es_Es, sum_comm]; refine sum_congr rfl fun i _ => sum_congr rfl fun j _ => ?_
    --> i : Fin N;  x✝¹ : i ∈ s;  j : Fin N;  x✝ : j ∈ s  ⊢ E μ i φ φ (E μ j w w Φ) = E μ j w w (E μ i φ φ Φ)
    by_cases h : i = j
    --> h : i = j
    · rw [h, E_same, E_same, o, o', zero_smul, zero_smul]
    --> h : ¬i = j
    · exact E_comm μ h _ _ _ _ _
  let H (v : Fn X) (Φ : Fn (Fin N → X)) := dot μ v v • Φ - Es μ s v v Φ
  have Ha v Φ Φ' : dot ν (H v Φ) Φ' = dot ν Φ (H v Φ') := by simp only [H, map_sub, map_smul, LinearMap.sub_apply, LinearMap.smul_apply, Es_adj]
  have Hi v : H v (H v Ψ) = dot μ v v • H v Ψ := by simp only [H, map_sub, map_smul, R2, sub_self, sub_zero]
  have Hc Φ : H φ (H w Φ) = H w (H φ Φ) := by simp only [H, map_sub, map_smul, C]; /-> ⊢ ((dot μ) φ) φ • (((dot μ) w) w • Φ - (Es μ s w w) Φ) - (((dot μ) w) w • (Es μ s φ φ) Φ - (Es μ s w w) ((Es μ s φ φ) Φ)) = ((dot μ) w) w • (((dot μ) φ) φ • Φ - (Es μ s φ φ) Φ) - (((dot μ) φ) φ • (Es μ s w w) Φ - (Es μ s w w) ((Es μ s φ φ) Φ)) -/ module
  have Q : 0 ≤ dot ν (H w Ψ) (H φ Ψ) := by
    have z v (h : 0 = dot μ v v) Φ : dot ν (H v Ψ) Φ = 0 := dot_null _ _ (by rw [Ha, Hi, ← h, zero_smul, map_zero])
    rcases (p w).eq_or_lt with b | b; /-> b : 0 = ((dot μ) w) w -/ exact (z w b _).ge
    --> b : 0 < ((dot μ) w) w
    rcases (p φ).eq_or_lt with a | a; /-> a : 0 = ((dot μ) φ) φ -/ rw [dot_comm, z φ a]
    --> a : 0 < ((dot μ) φ) φ
    have := P (H φ (H w Ψ)); nth_rw 2 [Hc] at this
    --> this : 0 ≤ ((dot (Measure.pi fun x => μ)) (H φ (H w Ψ))) (H w (H φ Ψ))
    rw [Ha, Hc, ← Ha, Hi, Hi, map_smul, map_smul, LinearMap.smul_apply] at this
    --> this : 0 ≤ ((dot μ) φ) φ • ((dot μ) w) w • ((dot (Measure.pi fun x => μ)) (H w Ψ)) (H φ Ψ)
    exact nonneg_of_mul_nonneg_right (nonneg_of_mul_nonneg_right this a) b
  have e : Es μ s φ (w + c • φ) Ψ = Es μ s φ w Ψ + c • Es μ s φ φ Ψ := by
    simp only [Es_apply, smul_sum, ← sum_add_distrib]; refine sum_congr rfl fun i _ => ?_; ext x
    --> i : Fin N;  x✝ : i ∈ s;  x : Fin N → X
    --> ⊢ ↑(E μ i φ (w + c • φ) Ψ) x = ↑(E μ i φ w Ψ + c • E μ i φ φ Ψ) x
    simp only [E_apply, Submodule.coe_add, Submodule.coe_smul, Pi.add_apply, Pi.smul_apply, smul_eq_mul]
    --> ⊢ ↑φ (x i) * ∫ (y : X), ↑Ψ (update x i y) * (↑w y + c * ↑φ y) ∂μ = ↑φ (x i) * ∫ (y : X), ↑Ψ (update x i y) * ↑w y ∂μ + c * (↑φ (x i) * ∫ (y : X), ↑Ψ (update x i y) * ↑φ y ∂μ)
    rw [((hasInt (slice_nice i w Ψ x).int).add ((hasInt (slice_nice i φ Ψ x).int).mul c)).eq fun y => by ring]; /-> ⊢ ↑φ (x i) * (∫ (x_1 : X), ↑Ψ (update x i x_1) * ↑w x_1 ∂μ + c * ∫ (x_1 : X), ↑Ψ (update x i x_1) * ↑φ x_1 ∂μ) = … -/ ring
  have r1 := congrArg (dot ν Ψ) (R1 w φ φ w)
  --> r1 : ((dot (Measure.pi fun x => μ)) Ψ) ((Es μ s w φ) ((Es μ s φ w) Ψ) + (Es μ s w w) ((Es μ s φ φ) Ψ)) = ((dot (Measure.pi fun x => μ)) Ψ) (((dot μ) φ) φ • (Es μ s w w) Ψ + ((dot μ) w) φ • (Es μ s w φ) Ψ)
  have r2 : dot ν Ψ (Es μ s φ φ (Es μ s φ w Ψ)) = dot ν Ψ (Es μ s w φ (Es μ s φ φ Ψ)) := by rw [dot_comm, Es_adj, Es_adj]
  have r3 : dot ν Ψ (Es μ s φ w Ψ) = dot ν Ψ (Es μ s w φ Ψ) := by rw [dot_comm, Es_adj]
  simp only [e, H, map_add, map_sub, map_smul, LinearMap.add_apply, LinearMap.sub_apply, LinearMap.smul_apply, Es_adj, smul_eq_mul, o, o', r2, r3, R2] at Q r1 ⊢
  --> Q : 0 ≤ ((dot μ) φ) φ * (((dot μ) w) w * ((dot (Measure.pi fun x => μ)) Ψ) Ψ - ((dot (Measure.pi fun x => μ)) Ψ) ((Es μ s w w) Ψ)) - (((dot μ) w) w * ((dot (Measure.pi fun x => μ)) Ψ) ((Es μ s φ φ) Ψ) - ((dot (Measure.pi fun x => μ)) Ψ) ((Es μ s w w) ((Es μ s φ φ) Ψ)))
  --> r1 : ((dot (Measure.pi fun x => μ)) Ψ) ((Es μ s w φ) ((Es μ s φ w) Ψ)) + ((dot (Measure.pi fun x => μ)) Ψ) ((Es μ s w w) ((Es μ s φ φ) Ψ)) = ((dot μ) φ) φ * ((dot (Measure.pi fun x => μ)) Ψ) ((Es μ s w w) Ψ) + 0 * ((dot (Measure.pi fun x => μ)) Ψ) ((Es μ s w φ) Ψ)
  --> ⊢ (long)
  linear_combination Q + r1

def fermions (Ψ : Fn (Fin N → X)) (up : ℕ)
    (anti : ∀ i j : Fin N, i ≠ j → (i.val < up ↔ j.val < up) → ∀ x, Ψ.1 (x ∘ Equiv.swap i j) = -Ψ.1 x) : State μ ν where
  ψ := Ψ
  A := Aop μ Ψ
  M f := ∑ i, Mop i f Ψ
  symm φ u := by simp only [Aop_apply, map_sum]; /-> ⊢ ∑ x, ((dot (Measure.pi fun x => μ)) Ψ) (E μ x φ u Ψ) = ∑ x, ((dot (Measure.pi fun x => μ)) Ψ) (E μ x u φ Ψ) -/ exact sum_congr rfl fun i _ => by rw [dot_comm, E_adj]
  commA φ u φ' u' := by
    --> ⊢ ((dot (Measure.pi fun x => μ)) (((Aop μ Ψ) φ) u)) (((Aop μ Ψ) φ') u') - ((dot μ) φ) φ' * ((dot (Measure.pi fun x => μ)) Ψ) (((Aop μ Ψ) u) u') = ((dot (Measure.pi fun x => μ)) (((Aop μ Ψ) u) φ)) (((Aop μ Ψ) u') φ') - ((dot μ) u) u' * ((dot (Measure.pi fun x => μ)) Ψ) (((Aop μ Ψ) φ) φ')
    rw [sub_eq_sub_iff_sub_eq_sub]
    --> ⊢ … - … = ((dot μ) φ) φ' * ((dot (Measure.pi fun x => μ)) Ψ) (((Aop μ Ψ) u) u') - …
    simp only [Aop_apply, map_sum, LinearMap.sum_apply, mul_sum, ← sum_sub_distrib]
    --> ⊢ ∑ x, ∑ x_1, (((dot (Measure.pi fun x => μ)) (E μ x_1 φ u Ψ)) (E μ x φ' u' Ψ) - ((dot (Measure.pi fun x => μ)) (E μ x_1 u φ Ψ)) (E μ x u' φ' Ψ)) = ∑ x, (((dot μ) φ) φ' * ((dot (Measure.pi fun x => μ)) Ψ) (E μ x u u' Ψ) - ((dot μ) u) u' * ((dot (Measure.pi fun x => μ)) Ψ) (E μ x φ φ' Ψ))
    refine sum_congr rfl fun j _ => (sum_eq_single j (fun i _ h => ?_) (by simp)).trans ?_
    --> j : Fin N;  x✝¹ : j ∈ univ;  i : Fin N;  x✝ : i ∈ univ;  h : i ≠ j
    --> ⊢ ((dot (Measure.pi fun x => μ)) (E μ i φ u Ψ)) (E μ j φ' u' Ψ) - ((dot (Measure.pi fun x => μ)) (E μ i u φ Ψ)) (E μ j u' φ' Ψ) = 0
    · rw [dot_comm _ (E μ i u φ Ψ), E_adj, E_adj, E_comm μ h, sub_self]
    --> j : Fin N;  x✝ : j ∈ univ
    --> ⊢ ((dot (Measure.pi fun x => μ)) (E μ j φ u Ψ)) (E μ j φ' u' Ψ) - ((dot (Measure.pi fun x => μ)) (E μ j u φ Ψ)) (E μ j u' φ' Ψ) = ((dot μ) φ) φ' * ((dot (Measure.pi fun x => μ)) Ψ) (E μ j u u' Ψ) - ((dot μ) u) u' * ((dot (Measure.pi fun x => μ)) Ψ) (E μ j φ φ' Ψ)
    · simp only [E_adj, E_same, map_smul, smul_eq_mul]
  commM f φ u := by
    --> ⊢ ((dot (Measure.pi fun x => μ)) (∑ i, Mop i f Ψ)) (((Aop μ Ψ) φ) u) - ((dot (Measure.pi fun x => μ)) Ψ) (((Aop μ Ψ) (times f φ)) u) = ((dot (Measure.pi fun x => μ)) (∑ i, Mop i f Ψ)) (((Aop μ Ψ) u) φ) - ((dot (Measure.pi fun x => μ)) Ψ) (((Aop μ Ψ) (times f u)) φ)
    rw [sub_eq_sub_iff_sub_eq_sub]
    --> ⊢ … - … = ((dot (Measure.pi fun x => μ)) Ψ) (((Aop μ Ψ) (times f φ)) u) - …
    simp only [Aop_apply, map_sum, LinearMap.sum_apply, ← sum_sub_distrib]
    --> ⊢ ∑ x, ∑ x_1, (((dot (Measure.pi fun x => μ)) (Mop x_1 f Ψ)) (E μ x φ u Ψ) - ((dot (Measure.pi fun x => μ)) (Mop x_1 f Ψ)) (E μ x u φ Ψ)) = ∑ x, (((dot (Measure.pi fun x => μ)) Ψ) (E μ x (times f φ) u Ψ) - ((dot (Measure.pi fun x => μ)) Ψ) (E μ x (times f u) φ Ψ))
    have m i Φ : dot ν (Mop i f Ψ) Φ = dot ν Ψ (Mop i f Φ) := (dot_int _ _ _).eq fun x => by simp only [Mop]; /-> i : Fin N;  Φ : ↥(Fn (Fin N → X));  x : Fin N → X  ⊢ ↑f (x i) * ↑Ψ x * ↑Φ x = ↑Ψ x * (↑f (x i) * ↑Φ x) -/ ring
    refine sum_congr rfl fun j _ => (sum_eq_single j (fun i _ h => ?_) (by simp)).trans ?_
    --> j : Fin N;  x✝¹ : j ∈ univ;  i : Fin N;  x✝ : i ∈ univ;  h : i ≠ j
    --> ⊢ ((dot (Measure.pi fun x => μ)) (Mop i f Ψ)) (E μ j φ u Ψ) - ((dot (Measure.pi fun x => μ)) (Mop i f Ψ)) (E μ j u φ Ψ) = 0
    · rw [m, dot_comm _ (Mop _ _ _), E_adj, sub_eq_zero]; congr 1; ext x
      --> x : Fin N → X  ⊢ ↑(Mop i f (E μ j φ u Ψ)) x = ↑(E μ j φ u (Mop i f Ψ)) x
      simp only [Mop, E_apply, update_of_ne h, mul_assoc, integral_const_mul]; /-> ⊢ ↑f (x i) * (↑φ (x j) * ∫ (y : X), ↑Ψ (update x j y) * ↑u y ∂μ) = ↑φ (x j) * (↑f (x i) * ∫ (a : X), ↑Ψ (update x j a) * ↑u a ∂μ) -/ ring
    --> j : Fin N;  x✝ : j ∈ univ
    --> ⊢ ((dot (Measure.pi fun x => μ)) (Mop j f Ψ)) (E μ j φ u Ψ) - ((dot (Measure.pi fun x => μ)) (Mop j f Ψ)) (E μ j u φ Ψ) = ((dot (Measure.pi fun x => μ)) Ψ) (E μ j (times f φ) u Ψ) - ((dot (Measure.pi fun x => μ)) Ψ) (E μ j (times f u) φ Ψ)
    · rw [m, m]; /-> ⊢ ((dot (Measure.pi fun x => μ)) Ψ) (Mop j f (E μ j φ u Ψ)) - ((dot (Measure.pi fun x => μ)) Ψ) (Mop j f (E μ j u φ Ψ)) = … -/ congr 2 <;> ext x <;> simp only [Mop, E_apply, times, mul_assoc]
  hop φ u := by
    --> ⊢ ((dot (Measure.pi fun x => μ)) (((Aop μ Ψ) φ) u)) (((Aop μ Ψ) φ) u) ≤ 2 * ((dot μ) φ) φ * ((dot (Measure.pi fun x => μ)) Ψ) (((Aop μ Ψ) u) u)
    have k (s : Finset (Fin N)) (hs : ∀ i ∈ s, ∀ j ∈ s, (i.val < up ↔ j.val < up)) :
        dot ν (∑ i ∈ s, E μ i φ u Ψ) (∑ i ∈ s, E μ i φ u Ψ) ≤ dot μ φ φ * dot ν Ψ (∑ i ∈ s, E μ i u u Ψ) := by
      simp only [map_sum, LinearMap.sum_apply, mul_sum]
      --> ⊢ ∑ x ∈ s, ∑ d ∈ s, ((dot (Measure.pi fun x => μ)) (E μ d φ u Ψ)) (E μ x φ u Ψ) ≤ ∑ i ∈ s, ((dot μ) φ) φ * ((dot (Measure.pi fun x => μ)) Ψ) (E μ i u u Ψ)
      refine sum_le_sum fun j hj => ?_
      --> j : Fin N;  hj : j ∈ s
      --> ⊢ ∑ d ∈ s, … (E μ j φ u Ψ) ≤ ((dot μ) φ) φ * ((dot (Measure.pi fun x => μ)) Ψ) (E μ j u u Ψ)
      rw [← add_sum_erase _ _ hj, E_adj, E_same, map_smul, smul_eq_mul, add_le_iff_nonpos_right]
      --> ⊢ ∑ x ∈ s.erase j, ((dot (Measure.pi fun x => μ)) (E μ x φ u Ψ)) (E μ j φ u Ψ) ≤ 0
      refine sum_nonpos fun i hi => ?_
      --> i : Fin N;  hi : i ∈ s.erase j  ⊢ ((dot (Measure.pi fun x => μ)) (E μ i φ u Ψ)) (E μ j φ u Ψ) ≤ 0
      obtain ⟨h, hi⟩ := mem_erase.1 hi
      --> h : i ≠ j;  hi : i ∈ s
      rw [E_adj, E_anti μ h _ _ _ _ (anti i j h (hs i hi j hj)), map_neg, neg_nonpos]
      --> ⊢ 0 ≤ ((dot (Measure.pi fun x => μ)) Ψ) (E μ i u u (E μ j φ φ Ψ))
      have z (i : Fin N) (v : Fn X) Φ : 0 < dot μ v v ∨ E μ i v v Φ = 0 := by
        refine ((dot_int μ v v).nonneg fun _ => mul_self_nonneg _).lt_or_eq.imp_right fun e => ?_
        --> e : 0 = ((dot μ) v) v  ⊢ E μ i v v Φ = 0
        have := (integral_eq_zero_iff_of_nonneg (fun x => mul_self_nonneg (v.1 x)) (dot_int μ v v).1).1 e.symm
        --> this : (fun x => ↑v x * ↑v x) =ᵐ[μ] 0
        ext x; rw [E_apply, integral_eq_zero_of_ae (this.mono fun y hy => by simp [mul_self_eq_zero.1 hy])]; /-> x : Fin N → X  ⊢ ↑v (x i) * 0 = ↑0 x -/ simp
      rcases z i u (E μ j φ φ Ψ) with a | a; swap; /-> a : E μ i u u (E μ j φ φ Ψ) = 0 -/ simp [a]
      --> a : 0 < ((dot μ) u) u
      rcases z j φ (E μ i u u Ψ) with b | b; swap; /-> b : E μ j φ φ (E μ i u u Ψ) = 0 -/ simp [E_comm μ h, b]
      --> b : 0 < ((dot μ) φ) φ
      have p := (dot_int ν (E μ i u u (E μ j φ φ Ψ)) (E μ i u u (E μ j φ φ Ψ))).nonneg fun _ => mul_self_nonneg _
      --> p : 0 ≤ ((dot (Measure.pi fun x => μ)) (E μ i u u (E μ j φ φ Ψ))) (E μ i u u (E μ j φ φ Ψ))
      rw [E_adj, E_same, map_smul, E_adj, E_comm μ h, E_same, map_smul, ← E_comm μ h] at p
      --> p : 0 ≤ ((dot μ) u) u • ((dot μ) φ) φ • ((dot (Measure.pi fun x => μ)) Ψ) (E μ i u u (E μ j φ φ Ψ))
      exact nonneg_of_mul_nonneg_right (nonneg_of_mul_nonneg_right p a) b
    have a := k (univ.filter fun i => i.val < up) (by simp +contextual)
    --> a : ((dot (Measure.pi fun x => μ)) (∑ i with ↑i < up, E μ i φ u Ψ)) (∑ i with ↑i < up, E μ i φ u Ψ) ≤ ((dot μ) φ) φ * ((dot (Measure.pi fun x => μ)) Ψ) (∑ i with ↑i < up, E μ i u u Ψ)
    have b := k (univ.filter fun i => ¬i.val < up) (by simp only [mem_filter]; /-> ⊢ ∀ (i : Fin N), i ∈ univ ∧ ¬↑i < up → ∀ (j : Fin N), j ∈ univ ∧ ¬↑j < up → (↑i < up ↔ ↑j < up) -/ tauto)
    --> b : ((dot (Measure.pi fun x => μ)) (∑ i with ¬↑i < up, E μ i φ u Ψ)) (∑ i with ¬↑i < up, E μ i φ u Ψ) ≤ ((dot μ) φ) φ * ((dot (Measure.pi fun x => μ)) Ψ) (∑ i with ¬↑i < up, E μ i u u Ψ)
    simp only [Aop_apply, ← sum_filter_add_sum_filter_not univ fun i : Fin N => i.val < up]
    --> ⊢ ((dot (Measure.pi fun x => μ)) (∑ i with ↑i < up, E μ i φ u Ψ + ∑ i with ¬↑i < up, E μ i φ u Ψ)) (∑ i with ↑i < up, E μ i φ u Ψ + ∑ i with ¬↑i < up, E μ i φ u Ψ) ≤ 2 * ((dot μ) φ) φ * ((dot (Measure.pi fun x => μ)) Ψ) (∑ i with ↑i < up, E μ i u u Ψ + ∑ i with ¬↑i < up, E μ i u u Ψ)
    refine (dot_add_le _ _ _).trans ?_
    --> ⊢ 2 * ((dot (Measure.pi fun x => μ)) (∑ i with ↑i < up, E μ i φ u Ψ)) (∑ i with ↑i < up, E μ i φ u Ψ) + 2 * ((dot (Measure.pi fun x => μ)) (∑ i with ¬↑i < up, E μ i φ u Ψ)) (∑ i with ¬↑i < up, E μ i φ u Ψ) ≤ …
    rw [map_add]; /-> ⊢ … ≤ 2 * ((dot μ) φ) φ * (((dot (Measure.pi fun x => μ)) Ψ) (∑ i with ↑i < up, E μ i u u Ψ) + ((dot (Measure.pi fun x => μ)) Ψ) (∑ i with ¬↑i < up, E μ i u u Ψ)) -/ linear_combination 2 * a + 2 * b
  hole φ u := by
    --> ⊢ ((dot (Measure.pi fun x => μ)) (((Aop μ Ψ) φ) u - (2 * ((dot μ) φ) u) • Ψ)) (((Aop μ Ψ) φ) u - (2 * ((dot μ) φ) u) • Ψ) ≤ 2 * ((dot μ) u) u * (2 * ((dot μ) φ) φ * ((dot (Measure.pi fun x => μ)) Ψ) Ψ - ((dot (Measure.pi fun x => μ)) Ψ) (((Aop μ Ψ) φ) φ))
    have a := hole_one μ (univ.filter fun i : Fin N => i.val < up) (fun i hi j hj h => anti i j h (by rw [mem_filter] at hi hj; exact iff_of_true hi.2 hj.2)) φ u
    --> a : ((dot (Measure.pi fun x => μ)) ((Es μ {i | ↑i < up} φ u) Ψ - ((dot μ) φ) u • Ψ)) ((Es μ {i | ↑i < up} φ u) Ψ - ((dot μ) φ) u • Ψ) ≤ ((dot μ) u) u * (((dot μ) φ) φ * ((dot (Measure.pi fun x => μ)) Ψ) Ψ - ((dot (Measure.pi fun x => μ)) Ψ) ((Es μ {i | ↑i < up} φ φ) Ψ))
    have b := hole_one μ (univ.filter fun i : Fin N => ¬i.val < up) (fun i hi j hj h => anti i j h (by rw [mem_filter] at hi hj; exact iff_of_false hi.2 hj.2)) φ u
    --> b : ((dot (Measure.pi fun x => μ)) ((Es μ {i | ¬↑i < up} φ u) Ψ - ((dot μ) φ) u • Ψ)) ((Es μ {i | ¬↑i < up} φ u) Ψ - ((dot μ) φ) u • Ψ) ≤ ((dot μ) u) u * (((dot μ) φ) φ * ((dot (Measure.pi fun x => μ)) Ψ) Ψ - ((dot (Measure.pi fun x => μ)) Ψ) ((Es μ {i | ¬↑i < up} φ φ) Ψ))
    simp only [Es_apply] at a b
    --> a : ((dot (Measure.pi fun x => μ)) (∑ i with ↑i < up, E μ i φ u Ψ - ((dot μ) φ) u • Ψ)) (∑ i with ↑i < up, E μ i φ u Ψ - ((dot μ) φ) u • Ψ) ≤ ((dot μ) u) u * (… - ((dot (Measure.pi fun x => μ)) Ψ) (∑ i with ↑i < up, E μ i φ φ Ψ))
    --> b : ((dot (Measure.pi fun x => μ)) (∑ i with ¬↑i < up, E μ i φ u Ψ - ((dot μ) φ) u • Ψ)) (∑ i with ¬↑i < up, E μ i φ u Ψ - ((dot μ) φ) u • Ψ) ≤ ((dot μ) u) u * (… - ((dot (Measure.pi fun x => μ)) Ψ) (∑ i with ¬↑i < up, E μ i φ φ Ψ))
    simp only [Aop_apply, ← sum_filter_add_sum_filter_not univ fun i : Fin N => i.val < up]
    --> ⊢ ((dot (Measure.pi fun x => μ)) (∑ i with ↑i < up, E μ i φ u Ψ + ∑ i with ¬↑i < up, E μ i φ u Ψ - (2 * ((dot μ) φ) u) • Ψ)) (∑ i with ↑i < up, E μ i φ u Ψ + ∑ i with ¬↑i < up, E μ i φ u Ψ - (2 * ((dot μ) φ) u) • Ψ) ≤ 2 * ((dot μ) u) u * (… - ((dot (Measure.pi fun x => μ)) Ψ) (∑ i with ↑i < up, E μ i φ φ Ψ + ∑ i with ¬↑i < up, E μ i φ φ Ψ))
    rw [two_mul (dot μ φ u), add_smul, add_sub_add_comm]
    --> ⊢ ((dot (Measure.pi fun x => μ)) (∑ i with ↑i < up, E μ i φ u Ψ - ((dot μ) φ) u • Ψ + (∑ i with ¬↑i < up, E μ i φ u Ψ - ((dot μ) φ) u • Ψ))) (∑ i with ↑i < up, E μ i φ u Ψ - ((dot μ) φ) u • Ψ + (∑ i with ¬↑i < up, E μ i φ u Ψ - ((dot μ) φ) u • Ψ)) ≤ …
    refine (dot_add_le _ _ _).trans ?_
    --> ⊢ 2 * ((dot (Measure.pi fun x => μ)) (∑ i with ↑i < up, E μ i φ u Ψ - ((dot μ) φ) u • Ψ)) (∑ i with ↑i < up, E μ i φ u Ψ - ((dot μ) φ) u • Ψ) + 2 * ((dot (Measure.pi fun x => μ)) …) … ≤ …
    rw [map_add]; /-> ⊢ … ≤ 2 * ((dot μ) u) u * (… - (((dot (Measure.pi fun x => μ)) Ψ) (∑ i with ↑i < up, E μ i φ φ Ψ) + ((dot (Measure.pi fun x => μ)) Ψ) (∑ i with ¬↑i < up, E μ i φ φ Ψ))) -/ linear_combination 2 * a + 2 * b
end

/-- The Pauli principle. -/
lemma State.pauli {X Ω : Type*} [TopologicalSpace X] [MeasurableSpace X] [OpensMeasurableSpace X] {μ : Measure X} [IsFiniteMeasureOnCompacts μ]
    [TopologicalSpace Ω] [MeasurableSpace Ω] [OpensMeasurableSpace Ω] {ν : Measure Ω} [IsFiniteMeasureOnCompacts ν] (S : State μ ν) (u : Fn X) :
    dot ν S.ψ (S.A u u) ≤ 2 * dot μ u u * dot ν S.ψ S.ψ := by
  have a := HasInt.cs ((dot_int ν S.ψ S.ψ).congr (fun _ => pow_two _) rfl) ((dot_int ν _ _).congr (fun _ => pow_two _) rfl) (dot_int ν S.ψ (S.A u u))
  --> a : ((dot ν) S.ψ) ((S.A u) u) ^ 2 ≤ ((dot ν) S.ψ) S.ψ * ((dot ν) ((S.A u) u)) ((S.A u) u)
  have p := (dot_int ν S.ψ S.ψ).nonneg fun _ => mul_self_nonneg _
  --> p : 0 ≤ ((dot ν) S.ψ) S.ψ
  have q := mul_nonneg p ((dot_int μ u u).nonneg fun _ => mul_self_nonneg _)
  --> q : 0 ≤ ((dot ν) S.ψ) S.ψ * ((dot μ) u) u
  have b := mul_le_mul_of_nonneg_left (S.hop u u) p
  --> b : ((dot ν) S.ψ) S.ψ * ((dot ν) ((S.A u) u)) ((S.A u) u) ≤ ((dot ν) S.ψ) S.ψ * (2 * ((dot μ) u) u * ((dot ν) S.ψ) ((S.A u) u))
  by_contra c; push Not at c; /-> c : 2 * ((dot μ) u) u * ((dot ν) S.ψ) S.ψ < ((dot ν) S.ψ) ((S.A u) u)  ⊢ False -/ nlinarith

end SC
end

/-! ## One atom: the one-electron operator below the repulsion, and the sum over its waves -/
noncomputable section
namespace SC
open MeasureTheory Finset Numerics
open scoped RealInnerProductSpace

lemma P_step {L : ℕ} (h : L ≠ 0) (x : ℝ) : P L x = ((2 * L - 1) * x * P (L - 1) x - (L - 1) * P (L - 2) x) / L := by
  obtain ⟨L, rfl⟩ := Nat.exists_eq_succ_of_ne_zero h
  --> h : L.succ ≠ 0
  --> ⊢ P L.succ x = ((2 * ↑L.succ - 1) * x * P (L.succ - 1) x - (↑L.succ - 1) * P (L.succ - 2) x) / ↑L.succ
  rw [eq_div_iff (by positivity)]; simp; /-> ⊢ P (L + 1) x * (↑L + 1) = (2 * (↑L + 1) - 1) * x * P L x - ↑L * P (L - 1) x -/ linear_combination -P_rec L x

lemma gaunt_eq (a : Ix) {x : Space} (hx : ‖x‖ = 1) (L b : ℕ) (h : L + b < gmax) :
    av (fun y => P L ⟪x, y⟫ * P b ⟪x, y⟫ * Y a y) = gaunt a.1 L b * Y a x := by
  induction L using Nat.strong_induction_on generalizing b with | _ L ih => ?_
  --> ih : ∀ m < L, ∀ (b : ℕ), m + b < gmax → (av fun y => P m ⟪x, y⟫ * P b ⟪x, y⟫ * Y a y) = gaunt a.fst m b * Y a x
  rw [gaunt]
  --> ⊢ … = (if L = 0 then if b = a.fst then 1 / (2 * ↑a.fst + 1) else 0 else if gmax ≤ b then 0 else ((2 * ↑L - 1) * ((↑b + 1) * gaunt a.fst (L - 1) (b + 1) + ↑b * gaunt a.fst (L - 1) (b - 1)) / (2 * ↑b + 1) - (↑L - 1) * gaunt a.fst (L - 2) b) / ↑L) * Y a x
  by_cases z : L = 0
  --> z : L = 0
  · simp only [z, P_zero, one_mul, if_true]; split_ifs with e
    --> e : b = a.fst  ⊢ (av fun y => P b ⟪x, y⟫ * Y a y) = 1 / (2 * ↑a.fst + 1) * Y a x
    · rw [← (Y_eig a).repr hx, e, ip]; /-> ⊢ (av fun y => P a.fst ⟪x, y⟫ * Y a y) = 1 / (2 * ↑a.fst + 1) * ((2 * ↑a.fst + 1) * av fun x_1 => P a.fst ⟪x, x_1⟫ * Y a x_1) -/ field_simp
    --> e : ¬b = a.fst  ⊢ (av fun y => P b ⟪x, y⟫ * Y a y) = 0 * Y a x
    · rw [zero_mul]; /-> ⊢ (av fun y => P b ⟪x, y⟫ * Y a y) = 0 -/ exact (eig_zonal b hx).orth (Y_eig a) e
  --> z : ¬L = 0
  have e : av (fun y => ⟪x, y⟫ * P (L - 1) ⟪x, y⟫ * P b ⟪x, y⟫ * Y a y) = (b + 1) / (2 * b + 1) * (gaunt a.1 (L - 1) (b + 1) * Y a x) + b / (2 * b + 1) * (gaunt a.1 (L - 1) (b - 1) * Y a x) := by
    rw [← ih _ (by omega) _ (by omega), ← ih _ (by omega) _ (by omega)]
    --> ⊢ … = ((↑b + 1) / (2 * ↑b + 1) * av fun y => P (L - 1) ⟪x, y⟫ * P (b + 1) ⟪x, y⟫ * Y a y) + ↑b / (2 * ↑b + 1) * av fun y => P (L - 1) ⟪x, y⟫ * P (b - 1) ⟪x, y⟫ * Y a y
    exact av_lin2 _ _ (by fun_prop) (by fun_prop) fun y _ => by field_simp; /-> y : Space;  x✝ : ‖y‖ = 1  ⊢ … * (↑b * 2 + 1) = P (L - 1) ⟪x, y⟫ * Y a y * ((↑b + 1) * P (b + 1) ⟪x, y⟫ + ↑b * P (b - 1) ⟪x, y⟫) -/ linear_combination P (L - 1) ⟪x, y⟫ * Y a y * P_rec b ⟪x, y⟫
  rw [if_neg z, if_neg (by omega), av_lin2 ((2 * L - 1) / L) (-(L - 1) / L) (f := fun y => ⟪x, y⟫ * P (L - 1) ⟪x, y⟫ * P b ⟪x, y⟫ * Y a y)
    (g := fun y => P (L - 2) ⟪x, y⟫ * P b ⟪x, y⟫ * Y a y) (by fun_prop) (by fun_prop) fun y _ => by rw [P_step z]; ring, e, ih _ (by omega) _ (by omega)]
  --> ⊢ (2 * ↑L - 1) / ↑L * ((↑b + 1) / (2 * ↑b + 1) * (gaunt a.fst (L - 1) (b + 1) * Y a x) + ↑b / (2 * ↑b + 1) * (gaunt a.fst (L - 1) (b - 1) * Y a x)) + -(↑L - 1) / ↑L * (gaunt a.fst (L - 2) b * Y a x) = … * Y a x
  ring

/-- The average of three harmonics. -/
def G3 (α a b : Ix) : ℝ := ip (Y α) fun x => Y a x * Y b x
lemma G3_comm (α a b) : G3 α a b = G3 α b a := by simp only [G3, mul_comm]
lemma funk {NL nb : ℕ} (h : NL + nb ≤ gmax) (w g : ℕ → ℝ) (a : Ix) {x : Space} (hx : ‖x‖ = 1) :
    ∑ α ∈ II NL, ∑ b ∈ II nb, w α.1 * g b.1 * G3 α a b * (Y α x * Y b x) = (∑ b ∈ range nb, (∑ L ∈ range NL, couple a.1 b L * w L) * g b) * Y a x := by
  have e1 := av_lin (II NL ×ˢ II nb) (fun p => w p.1.1 * g p.2.1 * (Y p.1 x * Y p.2 x)) (f := fun p y => Y p.1 y * (Y a y * Y p.2 y))
    (g := fun y => (∑ α ∈ II NL, w α.1 * (Y α x * Y α y)) * (∑ b ∈ II nb, g b.1 * (Y b x * Y b y)) * Y a y) (by fun_prop) fun y _ => by
      --> y : Space;  x✝ : ‖y‖ = 1
      --> ⊢ ((∑ α ∈ II NL, w α.fst * (Y α x * Y α y)) * ∑ b ∈ II nb, g b.fst * (Y b x * Y b y)) * Y a y = ∑ i ∈ II NL ×ˢ II nb, w i.1.fst * g i.2.fst * (Y i.1 x * Y i.2 x) * (Y i.1 y * (Y a y * Y i.2 y))
      rw [sum_mul_sum, ← sum_product', sum_mul]; /-> ⊢ ∑ i ∈ II NL ×ˢ II nb, w i.1.fst * (Y i.1 x * Y i.1 y) * (g i.2.fst * (Y i.2 x * Y i.2 y)) * Y a y = … -/ exact sum_congr rfl fun _ _ => by ring
  --> e1 : (av fun y => ((∑ α ∈ II NL, w α.fst * (Y α x * Y α y)) * ∑ b ∈ II nb, g b.fst * (Y b x * Y b y)) * Y a y) = ∑ i ∈ II NL ×ˢ II nb, w i.1.fst * g i.2.fst * (Y i.1 x * Y i.2 x) * av fun y => Y i.1 y * (Y a y * Y i.2 y)
  rw [av_lin (range NL ×ˢ range nb) (fun p => (2 * p.1 + 1) * w p.1 * ((2 * p.2 + 1) * g p.2)) (f := fun p y => P p.1 ⟪x, y⟫ * P p.2 ⟪x, y⟫ * Y a y) (by fun_prop) fun y hy => by
      --> y : Space;  hy : ‖y‖ = 1
      --> ⊢ ((∑ α ∈ II NL, w α.fst * (Y α x * Y α y)) * ∑ b ∈ II nb, g b.fst * (Y b x * Y b y)) * Y a y = ∑ i ∈ range NL ×ˢ range nb, (2 * ↑i.1 + 1) * w i.1 * ((2 * ↑i.2 + 1) * g i.2) * (P i.1 ⟪x, y⟫ * P i.2 ⟪x, y⟫ * Y a y)
      rw [Y_sum _ _ hx hy, Y_sum _ _ hx hy, sum_mul_sum, ← sum_product', sum_mul]; exact sum_congr rfl fun _ _ => by ring] at e1
  --> e1 : (∑ i ∈ range NL ×ˢ range nb, (2 * ↑i.1 + 1) * w i.1 * ((2 * ↑i.2 + 1) * g i.2) * av fun y => P i.1 ⟪x, y⟫ * P i.2 ⟪x, y⟫ * Y a y) = …
  simp only [sum_mul]; rw [sum_comm (s := range nb), ← sum_product', ← sum_product']
  --> ⊢ ∑ x_1 ∈ II NL ×ˢ II nb, w x_1.1.fst * g x_1.2.fst * G3 x_1.1 a x_1.2 * (Y x_1.1 x * Y x_1.2 x) = ∑ x_1 ∈ range NL ×ˢ range nb, couple a.fst x_1.2 x_1.1 * w x_1.1 * g x_1.2 * Y a x
  refine Eq.trans (sum_congr rfl fun _ _ => mul_right_comm _ _ _) (e1.symm.trans (sum_congr rfl fun p hp => ?_))
  --> p : ℕ × ℕ;  hp : p ∈ range NL ×ˢ range nb
  --> ⊢ ((2 * ↑p.1 + 1) * w p.1 * ((2 * ↑p.2 + 1) * g p.2) * av fun y => P p.1 ⟪x, y⟫ * P p.2 ⟪x, y⟫ * Y a y) = couple a.fst p.2 p.1 * w p.1 * g p.2 * Y a x
  rw [gaunt_eq a hx _ _ (by simp at hp; omega), couple]; /-> ⊢ … * (gaunt a.fst p.1 p.2 * Y a x) = (2 * ↑p.1 + 1) * (2 * ↑p.2 + 1) * gaunt a.fst p.1 p.2 * w p.1 * g p.2 * Y a x -/ ring
lemma funk2 {NL nb : ℕ} (h : NL + nb ≤ gmax) (w g : ℕ → ℝ) (a a' : Ix) :
    ∑ α ∈ II NL, ∑ b ∈ II nb, w α.1 * g b.1 * G3 α a b * G3 α a' b = (∑ b ∈ range nb, (∑ L ∈ range NL, couple a.1 b L * w L) * g b) * ip (Y a) (Y a') := by
  rw [ip, ← av_mul, ← sum_product']
  --> ⊢ ∑ x ∈ II NL ×ˢ II nb, w x.1.fst * g x.2.fst * G3 x.1 a x.2 * G3 x.1 a' x.2 = av fun x => … * (Y a x * Y a' x)
  refine (av_lin _ _ (f := fun (p : Ix × Ix) y => Y p.1 y * (Y a' y * Y p.2 y)) (by fun_prop) fun x hx => ?_).symm
  --> x : Space;  hx : ‖x‖ = 1
  --> ⊢ … = ∑ i ∈ II NL ×ˢ II nb, w i.1.fst * g i.2.fst * G3 i.1 a i.2 * (Y i.1 x * (Y a' x * Y i.2 x))
  rw [← mul_assoc, ← funk h w g a hx, ← sum_product', sum_mul]; /-> ⊢ ∑ i ∈ II NL ×ˢ II nb, … * (Y i.1 x * Y i.2 x) * Y a' x = ∑ i ∈ II NL ×ˢ II nb, w i.1.fst * g i.2.fst * G3 i.1 a i.2 * (Y i.1 x * (Y a' x * Y i.2 x)) -/ exact sum_congr rfl fun _ _ => by ring

lemma unit_norm {x : Space} (h : 0 < ‖x‖) : ‖‖x‖⁻¹ • x‖ = 1 := by simp [norm_smul, h.ne']
/-- A radial function times a harmonic. -/
def mulF (t : ℕ) (c : ℕ → ℕ → ℝ) (a : Ix) : Fn Space := ⟨fun x => Y a (‖x‖⁻¹ • x) * rad t c ‖x‖, by
  --> ⊢ (fun x => Y a (‖x‖⁻¹ • x) * rad t c ‖x‖) ∈ Fn Space
  have n := rad_nice t c
  --> n : Nice (rad t c)
  obtain ⟨R, -, hR⟩ := n.supp.exists_pos_le_norm
  --> R : ℝ;  hR : ∀ (x : ℝ), R ≤ ‖x‖ → rad t c x = 0
  obtain ⟨C, hC⟩ := (isCompact_closedBall (0 : Space) 1).exists_bound_of_continuousOn (Y_cont a).continuousOn
  --> C : ℝ;  hC : ∀ x ∈ Metric.closedBall 0 1, ‖Y a x‖ ≤ C
  exact Nice.bdd_mul (f := fun x : Space => rad t c ‖x‖) ⟨n.meas.comp measurable_norm, .intro (isCompact_closedBall 0 R) fun x hx => hR _ (le_of_lt (by simpa using hx)), n.bdd.imp fun _ h _ => h _⟩
    ((Y_cont a).measurable.comp (by fun_prop)) ⟨C, fun x _ => hC _ (inv_norm_smul_mem_unitClosedBall x)⟩⟩
def rmin (t : ℕ) : ℝ := if 0 < r t 0 then r t 0 else 1
/-- The orbital with a given reduced radial function. -/
def orb (t : ℕ) (c : ℕ → ℕ → ℝ) (a : Ix) : Fn Space := ⟨fun x => (max ‖x‖ (rmin t))⁻¹ / √S0 * (mulF t c a).1 x,
  (nice _).cont_mul ((Continuous.inv₀ (by fun_prop) fun x => (lt_max_of_lt_right (by unfold rmin; split_ifs <;> positivity)).ne').div_const _)⟩
def grad2 (u : Space → ℝ) (x : Space) : ℝ := ∑ k, fderiv ℝ u x (ee k) ^ 2
/-- A continuously differentiable function of compact support. -/
structure Good (u : Space → ℝ) : Prop where
  diff : ContDiff ℝ 1 u
  supp : HasCompactSupport u
lemma Good.nice {u} (h : Good u) : Nice u := .of_cont h.diff.continuous h.supp
lemma Good.sq {u} (h : Good u) : Nice fun x => u x ^ 2 := by simpa only [pow_two] using h.nice.mul h.nice
lemma Good.grad {u} (h : Good u) : Nice (grad2 u) := .sum _ fun k _ => by
  --> ⊢ Nice fun x => (fderiv ℝ u x) (ee k) ^ 2
  have := Nice.of_cont ((h.diff.continuous_fderiv one_ne_zero).clm_apply continuous_const) (h.supp.fderiv_apply ℝ (ee k))
  --> this : Nice fun x => (fderiv ℝ u x) (ee k)
  simpa only [pow_two] using this.mul this
lemma coulomb_loc : LocallyIntegrable fun x : Space => ‖x‖⁻¹ :=
  locallyIntegrable_of_norm_le_rpow (C := 1) (α := 1) (by simp) (by simp) (.of_forall fun x => by simp [Real.rpow_neg_one]) (Measurable.aestronglyMeasurable (by fun_prop))
lemma Nice.coulomb {f : Space → ℝ} (h : Nice f) : Integrable fun x => ‖x‖⁻¹ * f x := by
  obtain ⟨C, hC⟩ := h.bdd
  --> C : ℝ;  hC : ∀ (x : Space), |f x| ≤ C
  exact IntegrableOn.integrable_of_forall_notMem_eq_zero (Integrable.mul_bdd (coulomb_loc.integrableOn_isCompact h.supp) h.meas.aestronglyMeasurable (.of_forall hC))
    fun x hx => by simp [image_eq_zero_of_notMem_tsupport hx]
lemma Good.energy {u} (h : Good u) (t : ℕ) : Integrable fun x => grad2 u x / 2 + Vat t ‖x‖ * u x ^ 2 := by
  refine ((((hasInt h.grad.int).mul (1 / 2)).add (((hasInt (h.sq.bdd_mul (g := fun x => nuF t ‖x‖) (by fun_prop) ((nuF_bdd t).imp fun _ h _ _ => h _)).int).add
    (hasInt (h.sq.comp_mul (own_nice t) measurable_norm).int)).sub ((hasInt h.sq.coulomb).mul (Z t)))).congr (fun x => ?_) rfl).1
  --> x : Space
  --> ⊢ grad2 u x / 2 + Vat t ‖x‖ * u x ^ 2 = 1 / 2 * grad2 u x + (nuF t ‖x‖ * u x ^ 2 + own t ‖x‖ * u x ^ 2 - Z t * (‖x‖⁻¹ * u x ^ 2))
  unfold Vat; /-> ⊢ grad2 u x / 2 + (nuF t ‖x‖ + own t ‖x‖ - Z t / ‖x‖) * u x ^ 2 = … -/ ring

section
variable (F : Facts) {t : ℕ} (ht : t < 2)
include F ht
lemma orb_polar (c a) {ρ : ℝ} (h : 0 < ρ) {x : Space} (hx : ‖x‖ = 1) : (orb t c a).1 (ρ • x) = rad t c ρ / ρ / √S0 * Y a x := by
  simp only [orb, mulF, norm_smul, hx, mul_one, Real.norm_eq_abs, abs_of_pos h, inv_smul_smul₀ h.ne', rmin, if_pos (r_pos F ht (Nat.zero_le _))]
  --> ⊢ (max ρ (r t 0))⁻¹ / √S0 * (Y a x * rad t c ρ) = rad t c ρ / ρ / √S0 * Y a x
  rcases le_total ρ (r t 0) with k | k
  --> k : ρ ≤ r t 0
  · simp [rad_out F ht (.inl k)]
  --> k : r t 0 ≤ ρ
  · rw [max_eq_left k]; /-> ⊢ ρ⁻¹ / √S0 * (Y a x * rad t c ρ) = rad t c ρ / ρ / √S0 * Y a x -/ ring
lemma orb_dot (e e' a b) : dot volume (orb t (flat e) a) (orb t (flat e') b) = (∑ i ∈ range (n t), h t i * e i * e' i) * ip (Y a) (Y b) := by
  have I := dot_int volume (orb t (flat e) a) (orb t (flat e') b)
  --> I : HasInt volume (fun x => ↑(orb t (flat e) a) x * ↑(orb t (flat e') b) x) (((dot volume) (orb t (flat e) a)) (orb t (flat e') b))
  rw [← I.2, polar I.1, ← rad_gram F ht, ← integral_const_mul, ← integral_mul_const]
  --> ⊢ ∫ (a_1 : ℝ) in Set.Ioi 0, S0 * (a_1 ^ 2 * av fun x => ↑(orb t (flat e) a) (a_1 • x) * ↑(orb t (flat e') b) (a_1 • x)) = ∫ (a_1 : ℝ) in Set.Ioi 0, rad t (flat e) a_1 * rad t (flat e') a_1 * ip (Y a) (Y b)
  refine setIntegral_congr_fun measurableSet_Ioi fun ρ (h : 0 < ρ) => ?_
  --> ρ : ℝ;  h : 0 < ρ
  --> ⊢ S0 * (ρ ^ 2 * av fun x => ↑(orb t (flat e) a) (ρ • x) * ↑(orb t (flat e') b) (ρ • x)) = rad t (flat e) ρ * rad t (flat e') ρ * ip (Y a) (Y b)
  rw [av_congr (g := fun x => rad t (flat e) ρ * rad t (flat e') ρ / ρ ^ 2 / √S0 ^ 2 * (Y a x * Y b x)) fun x hx => by simp only [orb_polar F ht _ _ h hx]; /-> x : Space;  hx : ‖x‖ = 1  ⊢ rad t (flat e) ρ / ρ / √S0 * Y a x * (rad t (flat e') ρ / ρ / √S0 * Y b x) = … / ρ ^ 2 / √S0 ^ 2 * (Y a x * Y b x) -/ ring,
    av_mul, Real.sq_sqrt S0_pos.le, ip]
  --> ⊢ S0 * (ρ ^ 2 * (… / ρ ^ 2 / S0 * av fun x => Y a x * Y b x)) = rad t (flat e) ρ * rad t (flat e') ρ * av fun x => Y a x * Y b x
  have := S0_pos; /-> this : 0 < S0 -/ field_simp
lemma orb_mom (c a) {u} (hu : Good u) : ∫ x, u x * (orb t c a).1 x = √S0 * mom t c fun ρ => ip (Y a) fun x => u (ρ • x) := by
  rw [polar (hu.nice.mul (nice _)).int, mom, ← integral_const_mul, ← integral_const_mul]
  --> ⊢ ∫ (a_1 : ℝ) in Set.Ioi 0, S0 * (a_1 ^ 2 * av fun x => u (a_1 • x) * ↑(orb t c a) (a_1 • x)) = ∫ (a_1 : ℝ) in Set.Ioi 0, √S0 * (rad t c a_1 * (a_1 * ip (Y a) fun x => u (a_1 • x)))
  refine setIntegral_congr_fun measurableSet_Ioi fun ρ (h : 0 < ρ) => ?_
  --> ρ : ℝ;  h : 0 < ρ
  --> ⊢ S0 * (ρ ^ 2 * av fun x => u (ρ • x) * ↑(orb t c a) (ρ • x)) = √S0 * (rad t c ρ * (ρ * ip (Y a) fun x => u (ρ • x)))
  rw [av_congr (g := fun x => rad t c ρ / ρ / √S0 * (Y a x * u (ρ • x))) fun x hx => by simp only [orb_polar F ht _ _ h hx]; ring, av_mul, ip]
  --> ⊢ S0 * (ρ ^ 2 * (rad t c ρ / ρ / √S0 * av fun x => Y a x * u (ρ • x))) = √S0 * (rad t c ρ * (ρ * av fun x => Y a x * u (ρ • x)))
  have := Real.sqrt_pos.2 S0_pos
  --> this : 0 < √S0
  nth_rw 1 [← Real.sq_sqrt S0_pos.le]; /-> ⊢ √S0 ^ 2 * … = … -/ field_simp

/-- The separation of the angular momenta. -/
lemma waves {u} (hu : Good u) : ∃ X : Ix → ℕ → ℝ, (∀ a ∈ II (nside t 1), ∀ e, ∫ x, u x * (orb t (flat e) a).1 x = √S0 * ∑ i ∈ range (n t), e i * X a i) ∧
    S0 * ∑ a ∈ II (nside t 1), bil (n t) (operator t a.1) (X a) (X a) ≤ (∫ x, grad2 u x / 2 + Vat t ‖x‖ * u x ^ 2) +
      ∑ a ∈ II (nside t 1), ∑ s ∈ range 2, ∑ σ ∈ range (rank t s a.1), (∫ x, u x * (orb t (partner t s a.1 σ) a).1 x) * ∫ x, u x * (orb t (flat (vec t s a.1 σ)) a).1 x := by
  have c := hu.diff.continuous; have c' := hu.diff.continuous_fderiv one_ne_zero
  --> c : Continuous u;  c' : Continuous (fderiv ℝ u)
  have D x := (hu.diff.differentiable one_ne_zero x).hasFDerivAt
  --> D : ∀ (x : Space), HasFDerivAt u (fderiv ℝ u x) x
  obtain ⟨M, -, hM⟩ := hu.supp.exists_pos_le_norm
  --> M : ℝ;  hM : ∀ (x : Space), M ≤ ‖x‖ → u x = 0
  have k a (ha : a ∈ II (nside t 1)) := radial_bound F ht (mem_II.1 ha).1 (R := fun ρ => ip (Y a) fun x => u (ρ • x)) (R' := fun ρ => ip (Y a) fun x => fderiv ℝ u (ρ • x) x)
    (av_deriv (F := fun ρ x => Y a x * u (ρ • x)) (G := fun ρ x => Y a x * fderiv ℝ u (ρ • x) x) (by fun_prop) (by fun_prop) fun ρ x =>
      (((D _).comp_hasDerivAt ρ ((hasDerivAt_id' ρ).smul_const x)).const_mul _).congr_deriv (by simp))
    (av_continuous (F := fun ρ x => Y a x * fderiv ℝ u (ρ • x) x) (by fun_prop)) (.intro (isCompact_closedBall 0 M) fun ρ hρ =>
      (av_congr fun x hx => by simp [hM (ρ • x) (le_of_lt (by simpa [norm_smul, hx] using hρ))]).trans (av_const 0))
  choose! v X I m b using k
  --> v : Ix → ℝ;  X : Ix → ℕ → ℝ
  --> I : ∀ a ∈ II (nside t 1), HasInt (volume.restrict (Set.Ioi 0)) (fun x => x ^ 2 * (ip (Y a) fun x_1 => (fderiv ℝ u (x • x_1)) x_1) ^ 2 / 2 + (↑a.fst * (↑a.fst + 1) / 2 + x ^ 2 * Vat t x) * (ip (Y a) fun x_1 => u (x • x_1)) ^ 2) (v a)
  --> m : ∀ a ∈ II (nside t 1), ∀ (e : ℕ → ℝ), (mom t (flat e) fun ρ => ip (Y a) fun x => u (ρ • x)) = ∑ i ∈ range (n t), e i * X a i
  --> b : ∀ a ∈ II (nside t 1), bil (n t) (operator t a.fst) (X a) (X a) ≤ v a + ∑ s ∈ range 2, ∑ a_1 ∈ range (rank t s a.fst), (mom t (partner t s a.fst a_1) fun ρ => ip (Y a) fun x => u (ρ • x)) * mom t (flat (vec t s a.fst a_1)) fun ρ => ip (Y a) fun x => u (ρ • x)
  refine ⟨X, fun a ha e => by rw [orb_mom F ht _ _ hu, m a ha], ?_⟩
  --> ⊢ S0 * ∑ a ∈ II (nside t 1), bil (n t) (operator t a.fst) (X a) (X a) ≤ (∫ (x : Space), grad2 u x / 2 + Vat t ‖x‖ * u x ^ 2) + ∑ a ∈ II (nside t 1), ∑ s ∈ range 2, ∑ σ ∈ range (rank t s a.fst), (∫ (x : Space), u x * ↑(orb t (partner t s a.fst σ) a) x) * ∫ (x : Space), u x * ↑(orb t (flat (vec t s a.fst σ)) a) x
  simp only [orb_mom F ht _ _ hu, mul_mul_mul_comm (√S0) _ (√S0), Real.mul_self_sqrt S0_pos.le, ← mul_sum]
  --> ⊢ … ≤ … + S0 * ∑ i ∈ II (nside t 1), ∑ i_1 ∈ range 2, ∑ i_2 ∈ range (rank t i_1 i.fst), (mom t (partner t i_1 i.fst i_2) fun ρ => ip (Y i) fun x => u (ρ • x)) * mom t (flat (vec t i_1 i.fst i_2)) fun ρ => ip (Y i) fun x => u (ρ • x)
  rw [polar (hu.energy t), ← mul_add]
  --> ⊢ … ≤ S0 * ((∫ (r : ℝ) in Set.Ioi 0, r ^ 2 * av fun x => grad2 u (r • x) / 2 + Vat t ‖r • x‖ * u (r • x) ^ 2) + …)
  refine mul_le_mul_of_nonneg_left ((sum_le_sum b).trans ?_) S0_pos.le
  rw [sum_add_distrib]
  --> ⊢ (∑ x ∈ II (nside t 1), v x + ∑ x ∈ II (nside t 1), ∑ s ∈ range 2, ∑ a ∈ range (rank t s x.fst), (mom t (partner t s x.fst a) fun ρ => ip (Y x) fun x => u (ρ • x)) * mom t (flat (vec t s x.fst a)) fun ρ => ip (Y x) fun x => u (ρ • x)) ≤ … + …
  refine add_le_add_left ((HasInt.sum _ I).le_on (hasInt (polar_int (hu.energy t))) measurableSet_Ioi fun ρ (h : 0 < ρ) => ?_) _
  --> ρ : ℝ;  h : 0 < ρ
  --> ⊢ ∑ i ∈ II (nside t 1), (ρ ^ 2 * (ip (Y i) fun x => (fderiv ℝ u (ρ • x)) x) ^ 2 / 2 + (↑i.fst * (↑i.fst + 1) / 2 + ρ ^ 2 * Vat t ρ) * (ip (Y i) fun x => u (ρ • x)) ^ 2) ≤ ρ ^ 2 * av fun x => grad2 u (ρ • x) / 2 + Vat t ‖ρ • x‖ * u (ρ • x) ^ 2
  have d : ContDiff ℝ 1 fun x => u (ρ • x) := hu.diff.comp (by fun_prop)
  have j k x : J k (fun x => u (ρ • x)) x = ρ * fderiv ℝ u (ρ • x) (rot k x) := by
    have : HasFDerivAt (fun x => u (ρ • x)) _ x := (D _).comp x ((hasFDerivAt_id x).const_smul ρ)
    --> this : HasFDerivAt (fun x => u (ρ • x)) (fderiv ℝ u (ρ • x) ∘SL (ρ • ContinuousLinearMap.id ℝ Space)) x
    rw [J, this.fderiv]; /-> ⊢ (fderiv ℝ u (ρ • x) ∘SL (ρ • ContinuousLinearMap.id ℝ Space)) ((rot k) x) = … -/ simp
  have := J_cont d
  --> this : ∀ (k : Fin 3), Continuous (J k fun x => u (ρ • x))
  have e : ρ ^ 2 * av (fun x => grad2 u (ρ • x) / 2 + Vat t ‖ρ • x‖ * u (ρ • x) ^ 2) = ρ ^ 2 / 2 * ip (fun x => fderiv ℝ u (ρ • x) x) (fun x => fderiv ℝ u (ρ • x) x) +
      1 / 2 * Dir (fun x => u (ρ • x)) (fun x => u (ρ • x)) + ρ ^ 2 * Vat t ρ * ip (fun x => u (ρ • x)) fun x => u (ρ • x) := by
    simp only [ip, Dir, ← av_mul]; rw [← av_add (by fun_prop) (by fun_prop), ← av_add (by fun_prop) (by fun_prop)]
    --> ⊢ (av fun x => ρ ^ 2 * (grad2 u (ρ • x) / 2 + Vat t ‖ρ • x‖ * u (ρ • x) ^ 2)) = av fun x => ρ ^ 2 / 2 * ((fderiv ℝ u (ρ • x)) x * (fderiv ℝ u (ρ • x)) x) + 1 / 2 * ∑ k, J k (fun x => u (ρ • x)) x * J k (fun x => u (ρ • x)) x + ρ ^ 2 * Vat t ρ * (u (ρ • x) * u (ρ • x))
    refine av_congr fun x hx => ?_
    --> x : Space;  hx : ‖x‖ = 1
    --> ⊢ ρ ^ 2 * (grad2 u (ρ • x) / 2 + Vat t ‖ρ • x‖ * u (ρ • x) ^ 2) = ρ ^ 2 / 2 * ((fderiv ℝ u (ρ • x)) x * (fderiv ℝ u (ρ • x)) x) + 1 / 2 * ∑ k, J k (fun x => u (ρ • x)) x * J k (fun x => u (ρ • x)) x + ρ ^ 2 * Vat t ρ * (u (ρ • x) * u (ρ • x))
    rw [grad2, grad_split _ hx, norm_smul, hx, mul_one, Real.norm_of_nonneg h.le]; simp only [j, Fin.sum_univ_three]; ring
  have b1 := bessel (nside t 1) (u := fun x => fderiv ℝ u (ρ • x) x) (by fun_prop)
  --> b1 : ∑ a ∈ II (nside t 1), (ip (Y a) fun x => (fderiv ℝ u (ρ • x)) x) ^ 2 ≤ ip (fun x => (fderiv ℝ u (ρ • x)) x) fun x => (fderiv ℝ u (ρ • x)) x
  have b2 := mul_le_mul_of_nonneg_left (bessel (nside t 1) d.continuous) (pot_high F ht h)
  --> b2 : (↑(nside t 1) * (↑(nside t 1) + 1) / 2 + ρ ^ 2 * Vat t ρ) * ∑ a ∈ II (nside t 1), (ip (Y a) fun x => u (ρ • x)) ^ 2 ≤ (↑(nside t 1) * (↑(nside t 1) + 1) / 2 + ρ ^ 2 * Vat t ρ) * ip (fun x => u (ρ • x)) fun x => u (ρ • x)
  rw [e]; simp only [add_mul _ (ρ ^ 2 * _), div_mul_eq_mul_div _ (2:ℝ) (_ ^ 2), sum_add_distrib, ← sum_div, ← mul_sum]
  --> ⊢ (ρ ^ 2 * ∑ i ∈ II (nside t 1), …) / 2 + ((∑ i ∈ II (nside t 1), ↑i.fst * (↑i.fst + 1) * (ip (Y i) fun x => u (ρ • x)) ^ 2) / 2 + ρ ^ 2 * Vat t ρ * ∑ i ∈ II (nside t 1), (ip (Y i) fun x => u (ρ • x)) ^ 2) ≤ ((ρ ^ 2 / 2 * ip (fun x => (fderiv ℝ u (ρ • x)) x) fun x => (fderiv ℝ u (ρ • x)) x) + 1 / 2 * Dir (fun x => u (ρ • x)) fun x => u (ρ • x)) + ρ ^ 2 * Vat t ρ * ip (fun x => u (ρ • x)) fun x => u (ρ • x)
  linear_combination ρ ^ 2 / 2 * b1 + b2 + angular (nside t 1) d / 2

lemma squares {L : ℕ} (hL : L < NL t) (x y z : ℕ → ℝ) :
    (∑ σ ∈ range (NS t), (∑ k ∈ range (NF t), sqC t L k σ * (x k * z σ) - ∑ c ∈ range (NS t), sqT t L c σ * (z c * z σ))) -
    (∑ σ ∈ range (NS t), (∑ k ∈ range (NF t), sqC t L k σ * (x k * y σ) - ∑ c ∈ range (NS t), sqT t L c σ * (y c * y σ))) ≤
    1 / 2 * ∑ k ∈ range (NF t), x k * x k + ∑ σ ∈ range (NS t), y σ * y σ := by
  let v (p a : ℕ) := if p = 0 then x a else if p = 1 then y a else z a
  have p := F.2.2.2.2.2.1 t ht L hL fun i => v (which t i) (within t i)
  --> p : 0 ≤ ∑ i ∈ range (NF t + (NS t + NS t)), ∑ j ∈ range (NF t + (NS t + NS t)), v (which t i) (within t i) * (fun i j => block t L (which t i) (within t i) (which t j) (within t j)) i j * v (which t j) (within t j)
  have e (f : ℕ → ℕ → ℝ) : ∑ i ∈ range (NF t + (NS t + NS t)), f (which t i) (within t i) = ∑ a ∈ range (NF t), f 0 a + (∑ a ∈ range (NS t), f 1 a + ∑ a ∈ range (NS t), f 2 a) := by
    rw [sum_range_add, sum_range_add]
    --> ⊢ ∑ x ∈ range (NF t), f (which t x) (within t x) + (∑ x ∈ range (NS t), f (which t (NF t + x)) (within t (NF t + x)) + ∑ x ∈ range (NS t), f (which t (NF t + (NS t + x))) (within t (NF t + (NS t + x)))) = …
    refine congrArg₂ _ ?_ (congrArg₂ _ ?_ ?_) <;> exact sum_congr rfl fun i hi => by simp [which, within, mem_range.1 hi]
  rw [sum_congr rfl fun i _ => e fun q b => v (which t i) (within t i) * block t L (which t i) (within t i) q b * v q b,
    e fun p a => ∑ b ∈ range (NF t), v p a * block t L p a 0 b * v 0 b + (∑ b ∈ range (NS t), v p a * block t L p a 1 b * v 1 b + ∑ b ∈ range (NS t), v p a * block t L p a 2 b * v 2 b)] at p
  simp [v, block, sum_add_distrib, mul_sub, sub_mul, -mem_range, sum_ite_mem] at p
  --> p : 0 ≤ ∑ x_1 ∈ range (NF t), x x_1 * 2⁻¹ * x x_1 + (∑ x_1 ∈ range (NF t), ∑ x_2 ∈ range (NS t), x x_1 * sqC t L x_1 x_2 * y x_2 + -∑ x_1 ∈ range (NF t), ∑ x_2 ∈ range (NS t), x x_1 * sqC t L x_1 x_2 * z x_2) + (∑ x ∈ range (NS t), y x * y x - ∑ x ∈ range (NS t), ∑ x_1 ∈ range (NS t), y x * sqT t L x x_1 * y x_1 + ∑ x ∈ range (NS t), ∑ x_1 ∈ range (NS t), z x * sqT t L x x_1 * z x_1)
  simp only [sum_sub_distrib, sum_comm (s := range (NS t)) (t := range (NF t))]
  --> ⊢ ∑ y ∈ range (NF t), ∑ x_1 ∈ range (NS t), sqC t L y x_1 * (x y * z x_1) - ∑ x ∈ range (NS t), ∑ c ∈ range (NS t), sqT t L c x * (z c * z x) - (∑ y_1 ∈ range (NF t), ∑ x_1 ∈ range (NS t), sqC t L y_1 x_1 * (x y_1 * y x_1) - ∑ x ∈ range (NS t), ∑ c ∈ range (NS t), sqT t L c x * (y c * y x)) ≤ …
  rw [sum_comm (s := range (NS t)) (f := fun σ c => _ * (z c * _)), sum_comm (s := range (NS t)) (f := fun σ c => _ * (y c * _)), mul_sum]
  --> ⊢ … - ∑ y ∈ range (NS t), ∑ x ∈ range (NS t), sqT t L y x * (z y * z x) - (… - ∑ y_1 ∈ range (NS t), ∑ x ∈ range (NS t), sqT t L y_1 x * (y y_1 * y x)) ≤ ∑ i ∈ range (NF t), 1 / 2 * (x i * x i) + ∑ σ ∈ range (NS t), y σ * y σ
  simp only [mul_comm, mul_left_comm, mul_assoc, one_div] at p ⊢; linarith

variable {Ω : Type*} [TopologicalSpace Ω] [MeasurableSpace Ω] [OpensMeasurableSpace Ω] {ν : Measure Ω} [IsFiniteMeasureOnCompacts ν] (S : State (volume : Measure Space) ν)

omit F ht in
lemma bil_sum {V W : Type*} [AddCommGroup V] [Module ℝ V] [AddCommGroup W] [Module ℝ W] (b : V →ₗ[ℝ] V →ₗ[ℝ] W) {ι κ} (s : Finset ι) (t : Finset κ) (c d) (e : ι → V) (f : κ → V) :
    b (∑ i ∈ s, (c : ι → ℝ) i • e i) (∑ j ∈ t, (d : κ → ℝ) j • f j) = ∑ i ∈ s, ∑ j ∈ t, (c i * d j) • b (e i) (f j) := by
  rw [map_sum b, LinearMap.sum_apply]; /-> ⊢ ∑ d_1 ∈ s, (b (c d_1 • e d_1)) (∑ j ∈ t, d j • f j) = ∑ i ∈ s, ∑ j ∈ t, (c i * d j) • (b (e i)) (f j) -/ simp only [map_sum, map_smul, LinearMap.smul_apply, smul_smul, mul_comm]
omit F ht in
lemma av_quad {ι} (s : Finset ι) {c : ι → Space → ℝ} (hc : ∀ p, Continuous (c p)) (m : ι → ι → ℝ) :
    av (fun x => ∑ p ∈ s, ∑ q ∈ s, c p x * c q x * m p q) = ∑ p ∈ s, ∑ q ∈ s, ip (c p) (c q) * m p q := by
  rw [av_sum _ (by fun_prop)]; refine sum_congr rfl fun p _ => ?_
  --> p : ι;  x✝ : p ∈ s  ⊢ (av fun x => ∑ q ∈ s, c p x * c q x * m p q) = ∑ q ∈ s, ip (c p) (c q) * m p q
  rw [av_sum _ (by fun_prop)]; /-> ⊢ (∑ i ∈ s, av fun x => c p x * c i x * m p i) = ∑ q ∈ s, ip (c p) (c q) * m p q -/ simp only [mul_comm _ (m _ _), av_mul, ip]
omit F ht in
lemma diag_sum (n : ℕ) (m : Ix → Ix → ℝ) : ∑ a ∈ II n, ∑ b ∈ II n, ip (Y a) (Y b) * m a b = ∑ a ∈ II n, m a a :=
  sum_congr rfl fun a ha => by rw [sum_congr rfl fun b hb => by rw [Y_orth n a ha b hb]]; /-> ⊢ ∑ b ∈ II n, (if a = b then 1 else 0) * m a b = m a a -/ simp [ha]
omit F ht in
lemma vector_bessel (n : ℕ) {ι} (s : Finset ι) {c : ι → Space → ℝ} (hc : ∀ p, Continuous (c p)) (e : ι → Fn Ω) {U : Space → ℝ} (hU : Continuous U)
    (h : ∀ x, ‖x‖ = 1 → dot ν (∑ p ∈ s, c p x • e p) (∑ p ∈ s, c p x • e p) ≤ U x) :
    ∑ α ∈ II n, dot ν (∑ p ∈ s, ip (Y α) (c p) • e p) (∑ p ∈ s, ip (Y α) (c p) • e p) ≤ av U := by
  simp only [bil_sum, smul_eq_mul] at h
  --> h : ∀ (x : Space), ‖x‖ = 1 → ∑ x_1 ∈ s, ∑ x_2 ∈ s, c x_1 x * c x_2 x * ((dot ν) (e x_1)) (e x_2) ≤ U x
  refine le_trans ?_ (av_mono (by fun_prop) hU h)
  --> ⊢ … ≤ av fun x => ∑ x_1 ∈ s, ∑ x_2 ∈ s, c x_1 x * c x_2 x * ((dot ν) (e x_1)) (e x_2)
  rw [av_quad s hc]
  --> ⊢ … ≤ ∑ p ∈ s, ∑ q ∈ s, ip (c p) (c q) * ((dot ν) (e p)) (e q)
  refine (HasInt.sum _ fun α _ => dot_int ν _ _).le (.sum _ fun p _ => .sum _ fun q _ => (dot_int ν _ _).mul _) fun ω => ?_
  --> ω : Ω
  --> ⊢ ∑ i ∈ II n, ↑(∑ p ∈ s, ip (Y i) (c p) • e p) ω * ↑(∑ p ∈ s, ip (Y i) (c p) • e p) ω ≤ ∑ i ∈ s, ∑ i_1 ∈ s, ip (c i) (c i_1) * (↑(e i) ω * ↑(e i_1) ω)
  rw [← av_quad s hc]
  --> ⊢ … ≤ av fun x => ∑ p ∈ s, ∑ q ∈ s, c p x * c q x * (↑(e p) ω * ↑(e q) ω)
  refine le_trans (le_of_eq (sum_congr rfl fun α _ => ?_)) ((bessel n (u := fun x => ∑ p ∈ s, (e p).1 ω * c p x) (by fun_prop)).trans (le_of_eq (av_congr fun x _ => ?_)))
  --> α : Ix;  x✝ : α ∈ II n
  --> ⊢ ↑(∑ p ∈ s, ip (Y α) (c p) • e p) ω * ↑(∑ p ∈ s, ip (Y α) (c p) • e p) ω = (ip (Y α) fun x => ∑ p ∈ s, ↑(e p) ω * c p x) ^ 2
  · rw [← pow_two]; congr 1
    --> ⊢ ↑(∑ p ∈ s, ip (Y α) (c p) • e p) ω = ip (Y α) fun x => ∑ p ∈ s, ↑(e p) ω * c p x
    simp only [Submodule.coe_sum, Finset.sum_apply, Submodule.coe_smul, Pi.smul_apply, smul_eq_mul, mul_comm (ip _ _)]
    --> ⊢ ∑ x ∈ s, ↑(e x) ω * ip (Y α) (c x) = ip (Y α) fun x => ∑ p ∈ s, ↑(e p) ω * c p x
    exact (av_lin _ _ (f := fun p x => Y α x * c p x) (by fun_prop) fun x _ => by simp only [mul_sum, mul_left_comm]).symm
  --> x : Space;  x✝ : ‖x‖ = 1
  --> ⊢ (fun x => ∑ p ∈ s, ↑(e p) ω * c p x) x * (fun x => ∑ p ∈ s, ↑(e p) ω * c p x) x = …
  · rw [sum_mul_sum]; /-> ⊢ ∑ i ∈ s, ∑ j ∈ s, ↑(e i) ω * c i x * (↑(e j) ω * c j x) = … -/ exact sum_congr rfl fun _ _ => sum_congr rfl fun _ _ => by ring

/-- The exchange operator lies below the fluctuation of the density about any mean values `c`. -/
theorem exchange_bound (c : Ix → ℕ → ℝ) :
    ∑ a ∈ II (nside t 1), ∑ s ∈ range 2, ∑ σ ∈ range (rank t s a.1), dot ν S.ψ (S.A (orb t (partner t s a.1 σ) a) (orb t (flat (vec t s a.1 σ)) a)) ≤
    1 / 2 * ∑ α ∈ II (NL t), ∑ k ∈ range (NF t), dot ν (S.M (mulF t (feat t α.1 k) α) - c α k • S.ψ) (S.M (mulF t (feat t α.1 k) α) - c α k • S.ψ) + holes t * dot ν S.ψ S.ψ := by
  obtain ⟨n01, n1, -⟩ := F.2.2.2.2.2.2.1 t ht
  --> n01 : nside t 0 ≤ nside t 1;  n1 : nside t 1 ≤ lmax
  have gm s : NL t + nside t (1 - s) ≤ gmax := by
    have := (F.2.2.2.1 t ht).2.1
    --> this : NL t ≤ NL 0
    rcases s with _ | s <;> simp [gmax] <;> omega
  let v (s σ : ℕ) (a : Ix) := orb t (flat (vec t s a.1 σ)) a
  let γ := S.A.compr₂ (dot ν S.ψ)
  have hγ p q : dot ν S.ψ (S.A p q) = γ p q := rfl
  let f (α : Ix) (k : ℕ) := mulF t (feat t α.1 k) α
  let D α k := S.M (f α k) - c α k • S.ψ
  let Pr s := II (nside t s) ×ˢ II (nside t (1 - s))
  obtain ⟨A, hA⟩ : ∃ A : ℕ → Fn Space →ₗ[ℝ] Fn Space →ₗ[ℝ] Fn Ω, ∀ σ p q, A σ p q = S.A p q - ((if hole t σ = 0 then 0 else 2) * dot volume p q) • S.ψ :=
    ⟨fun σ => by
      --> σ : ℕ  ⊢ ↥(Fn Space) →ₗ[ℝ] ↥(Fn Space) →ₗ[ℝ] ↥(Fn Ω)
      refine LinearMap.mk₂ ℝ (fun p q => S.A p q - ((if hole t σ = 0 then 0 else 2) * dot volume p q) • S.ψ) ?_ ?_ ?_ ?_ <;> intros <;>
        simp only [map_add, map_smul, LinearMap.add_apply, LinearMap.smul_apply, smul_eq_mul] <;> module, fun σ p q => rfl⟩
  let e (s σ : ℕ) (p : Ix × Ix) := A σ (v (1 - s) σ p.2) (v s σ p.1)
  let Bv (s σ : ℕ) (α : Ix) := ∑ p ∈ Pr s, G3 α p.1 p.2 • e s σ p
  have vv s σ σ' a b : dot volume (v s σ a) (v s σ' b) = ip (Y a) (Y b) * gram t s a.1 σ σ' := by
    rw [orb_dot F ht, mul_comm]
    --> ⊢ ip (Y a) (Y b) * ∑ i ∈ range (n t), h t i * vec t s a.fst σ i * vec t s b.fst σ' i = …
    by_cases h : a.1 = b.1
    --> h : a.fst = b.fst
    · rw [← h]; /-> ⊢ ip (Y a) (Y b) * ∑ i ∈ range (n t), Numerics.h t i * vec t s a.fst σ i * vec t s a.fst σ' i = … -/ rfl
    --> h : ¬a.fst = b.fst
    · rw [(Y_eig a).orth (Y_eig b) h, zero_mul, zero_mul]
  have sw (g : Ix × Ix → ℝ) : ∑ p ∈ Pr 1, g p = ∑ p ∈ Pr 0, g p.swap := by simp only [Pr, sum_product]; /-> ⊢ ∑ x ∈ II (nside t 1), ∑ y ∈ II (nside t (1 - 1)), g (x, y) = ∑ x ∈ II (nside t 0), ∑ y ∈ II (nside t (1 - 0)), g (x, y).swap -/ exact sum_comm
  let q1 (s σ k : ℕ) (α : Ix) := ∑ p ∈ Pr s, G3 α p.1 p.2 * γ (times (f α k) (v (1 - s) σ p.2)) (v s σ p.1)
  let q2 (s σ' σ : ℕ) (α : Ix) := ∑ p ∈ Pr s, ∑ q ∈ Pr s, G3 α p.1 p.2 * G3 α q.1 q.2 * (dot volume (v (1 - s) σ' p.2) (v (1 - s) σ q.2) * γ (v s σ' p.1) (v s σ q.1))
  have c1 σ k α : dot ν (D α k) (Bv 0 σ α) - dot ν (D α k) (Bv 1 σ α) = q1 0 σ k α - q1 1 σ k α := by
    simp only [Bv, q1, map_sum, sw, ← sum_sub_distrib]; refine sum_congr rfl fun p _ => ?_
    --> p : Ix × Ix;  x✝ : p ∈ Pr 0
    --> ⊢ ((dot ν) (D α k)) (G3 α p.1 p.2 • e 0 σ p) - ((dot ν) (D α k)) (G3 α p.swap.1 p.swap.2 • e 1 σ p.swap) = G3 α p.1 p.2 * (γ (times (f α k) (v (1 - 0) σ p.2))) (v 0 σ p.1) - G3 α p.swap.1 p.swap.2 * (γ (times (f α k) (v (1 - 1) σ p.swap.2))) (v 1 σ p.swap.1)
    simp only [D, e, hA, dot_comm volume (v 1 _ _), map_smul, map_sub, LinearMap.sub_apply, LinearMap.smul_apply, smul_eq_mul, Prod.fst_swap, Prod.snd_swap, G3_comm α p.2, Nat.sub_self, Nat.sub_zero, ← hγ]
    linear_combination G3 α p.1 p.2 * (S.commM (f α k) (v 1 σ p.2) (v 0 σ p.1) - c α k * S.symm (v 1 σ p.2) (v 0 σ p.1))
  have c2 σ' σ α : dot ν (Bv 0 σ' α) (Bv 0 σ α) - dot ν (Bv 1 σ' α) (Bv 1 σ α) = q2 0 σ' σ α - q2 1 σ' σ α := by
    simp only [Bv, q2, bil_sum, sw, ← sum_sub_distrib]; refine sum_congr rfl fun p _ => sum_congr rfl fun q _ => ?_
    --> p : Ix × Ix;  x✝¹ : p ∈ Pr 0;  q : Ix × Ix;  x✝ : q ∈ Pr 0  ⊢ (long)
    simp only [e, hA, map_smul, map_sub, LinearMap.sub_apply, LinearMap.smul_apply, dot_comm ν (S.A _ _) S.ψ, S.symm (v 1 _ _) (v 0 _ _), dot_comm volume (v 1 _ _) (v 0 _ _), smul_eq_mul, Prod.fst_swap, Prod.snd_swap, G3_comm α p.2, G3_comm α q.2, Nat.sub_self, Nat.sub_zero, ← hγ]
    linear_combination G3 α p.1 p.2 * G3 α q.1 q.2 * S.commA (v 1 σ' p.2) (v 0 σ' p.1) (v 1 σ q.2) (v 0 σ q.1)
  let X1 (s σ l d i : ℕ) := ∑ b ∈ range (nside t (1 - s)), (∑ L ∈ range (NL t), couple l b L * mixed t σ d i L) * vec t (1 - s) b σ i
  have s1 s σ : ∑ α ∈ II (NL t), ∑ k ∈ range (NF t), sqC t α.1 k σ * q1 s σ k α = ∑ a ∈ II (nside t s), γ (orb t (X1 s σ a.1) a) (v s σ a) := by
    have o a : orb t (X1 s σ a.1) a = ∑ α ∈ II (NL t), ∑ b ∈ II (nside t (1 - s)), ∑ k ∈ range (NF t), sqC t α.1 k σ • G3 α a b • times (f α k) (v (1 - s) σ b) := by
      ext x
      --> x : Space  ⊢ ↑(orb t (X1 s σ a.fst) a) x = ↑(∑ α ∈ II (NL t), …) x
      simp only [Submodule.coe_sum, Finset.sum_apply, Submodule.coe_smul, Pi.smul_apply, smul_eq_mul, times, f, v, orb, mulF]
      --> ⊢ (max ‖x‖ (rmin t))⁻¹ / √S0 * (Y a (‖x‖⁻¹ • x) * rad t (X1 s σ a.fst) ‖x‖) = ∑ x_1 ∈ II (NL t), ∑ x_2 ∈ II (nside t (1 - s)), ∑ x_3 ∈ range (NF t), sqC t x_1.fst x_3 σ * (G3 x_1 a x_2 * (Y x_1 (‖x‖⁻¹ • x) * rad t (feat t x_1.fst x_3) ‖x‖ * ((max ‖x‖ (rmin t))⁻¹ / √S0 * (Y x_2 (‖x‖⁻¹ • x) * rad t (flat (vec t (1 - s) x_2.fst σ)) ‖x‖))))
      rcases where_is t ‖x‖ with k | ⟨i, hi, k⟩
      --> k : ‖x‖ ≤ r t 0 ∨ r t (n t) < ‖x‖
      · simp only [rad_out F ht k, mul_zero, sum_const_zero]
      --> i : ℕ;  hi : i < n t;  k : ‖x‖ ∈ Set.Ioc (r t i) (r t (i + 1))
      have u d := funk (gm s) (mixed t σ d i) (vec t (1 - s) · σ i) a (unit_norm ((r_pos F ht hi.le).trans k.1))
      --> u : ∀ (d : ℕ), ∑ α ∈ II (NL t), ∑ b ∈ II (nside t (1 - s)), mixed t σ d i α.fst * vec t (1 - s) b.fst σ i * G3 α a b * (Y α (‖x‖⁻¹ • x) * Y b (‖x‖⁻¹ • x)) = (∑ b ∈ range (nside t (1 - s)), (∑ L ∈ range (NL t), couple a.fst b L * mixed t σ d i L) * vec t (1 - s) b σ i) * Y a (‖x‖⁻¹ • x)
      simp only [rad_cell F ht hi k, flat, if_true, one_ne_zero, if_false, zero_mul, add_zero]
      --> ⊢ (max ‖x‖ (rmin t))⁻¹ / √S0 * (Y a (‖x‖⁻¹ • x) * (X1 s σ a.fst 0 i + X1 s σ a.fst 1 i * (‖x‖ - mid t i))) = ∑ x_1 ∈ II (NL t), ∑ x_2 ∈ II (nside t (1 - s)), ∑ x_3 ∈ range (NF t), sqC t x_1.fst x_3 σ * (G3 x_1 a x_2 * (Y x_1 (‖x‖⁻¹ • x) * (feat t x_1.fst x_3 0 i + feat t x_1.fst x_3 1 i * (‖x‖ - mid t i)) * ((max ‖x‖ (rmin t))⁻¹ / √S0 * (Y x_2 (‖x‖⁻¹ • x) * vec t (1 - s) x_2.fst σ i))))
      rw [mul_add (Y a _), ← mul_assoc (Y a _), mul_comm (Y a _), mul_comm (Y a _), ← u, ← u]
      --> ⊢ (max ‖x‖ (rmin t))⁻¹ / √S0 * (∑ α ∈ II (NL t), ∑ b ∈ II (nside t (1 - s)), mixed t σ 0 i α.fst * vec t (1 - s) b.fst σ i * G3 α a b * (Y α (‖x‖⁻¹ • x) * Y b (‖x‖⁻¹ • x)) + (∑ α ∈ II (NL t), ∑ b ∈ II (nside t (1 - s)), mixed t σ 1 i α.fst * vec t (1 - s) b.fst σ i * G3 α a b * (Y α (‖x‖⁻¹ • x) * Y b (‖x‖⁻¹ • x))) * (‖x‖ - mid t i)) = …
      simp only [mixed, sum_mul, ← sum_add_distrib, mul_sum]
      --> ⊢ ∑ x_1 ∈ II (NL t), ∑ x_2 ∈ II (nside t (1 - s)), ∑ i_1 ∈ range (NF t), (max ‖x‖ (rmin t))⁻¹ / √S0 * (sqC t x_1.fst i_1 σ * feat t x_1.fst i_1 0 i * vec t (1 - s) x_2.fst σ i * G3 x_1 a x_2 * (Y x_1 (‖x‖⁻¹ • x) * Y x_2 (‖x‖⁻¹ • x)) + sqC t x_1.fst i_1 σ * feat t x_1.fst i_1 1 i * vec t (1 - s) x_2.fst σ i * G3 x_1 a x_2 * (Y x_1 (‖x‖⁻¹ • x) * Y x_2 (‖x‖⁻¹ • x)) * (‖x‖ - mid t i)) = …
      exact sum_congr rfl fun _ _ => sum_congr rfl fun _ _ => sum_congr rfl fun _ _ => by ring
    simp only [o, map_sum, map_smul, LinearMap.sum_apply, LinearMap.smul_apply, smul_eq_mul]
    --> ⊢ … = ∑ x ∈ II (nside t s), ∑ x_1 ∈ II (NL t), ∑ x_2 ∈ II (nside t (1 - s)), ∑ x_3 ∈ range (NF t), sqC t x_1.fst x_3 σ * (G3 x_1 x x_2 * (γ (times (f x_1 x_3) (v (1 - s) σ x_2))) (v s σ x))
    rw [sum_comm (s := II (nside t s))]; refine sum_congr rfl fun α _ => ?_
    --> α : Ix;  x✝ : α ∈ II (NL t)
    --> ⊢ … = ∑ x ∈ II (nside t s), ∑ x_1 ∈ II (nside t (1 - s)), ∑ x_2 ∈ range (NF t), sqC t α.fst x_2 σ * (G3 α x x_1 * (γ (times (f α x_2) (v (1 - s) σ x_1))) (v s σ x))
    simp only [q1, mul_sum]; /-> ⊢ ∑ x ∈ range (NF t), ∑ i ∈ Pr s, sqC t α.fst x σ * (G3 α i.1 i.2 * (γ (times (f α x) (v (1 - s) σ i.2))) (v s σ i.1)) = … -/ rw [sum_comm, sum_product]
  have s2 s σ' σ : ∑ α ∈ II (NL t), sqT t α.1 σ' σ * q2 s σ' σ α = ∑ a ∈ II (nside t s), hop t s a.1 σ σ' * γ (v s σ' a) (v s σ a) := by
    rw [← diag_sum (nside t s) fun a a' => hop t s a.1 σ σ' * γ (v s σ' a) (v s σ a')]
    --> ⊢ … = ∑ a ∈ II (nside t s), ∑ b ∈ II (nside t s), ip (Y a) (Y b) * (hop t s a.fst σ σ' * (γ (v s σ' a)) (v s σ b))
    have u a a' : ip (Y a) (Y a') * hop t s a.1 σ σ' = _ := (mul_comm _ _).trans (funk2 (gm s) (sqT t · σ' σ) (gram t (1 - s) · σ' σ) a a').symm
    --> u : ∀ (a a' : Ix), ip (Y a) (Y a') * hop t s a.fst σ σ' = ∑ α ∈ II (NL t), ∑ b ∈ II (nside t (1 - s)), sqT t α.fst σ' σ * gram t (1 - s) b.fst σ' σ * G3 α a b * G3 α a' b
    simp only [← mul_assoc, u, sum_mul, sum_comm (s := II (nside t s)) (t := II (NL t))]
    --> ⊢ … = ∑ y ∈ II (NL t), ∑ x ∈ II (nside t s), ∑ x_1 ∈ II (nside t s), ∑ i ∈ II (nside t (1 - s)), sqT t y.fst σ' σ * gram t (1 - s) i.fst σ' σ * G3 y x i * G3 y x_1 i * (γ (v s σ' x)) (v s σ x_1)
    refine sum_congr rfl fun α _ => ?_
    --> α : Ix;  x✝ : α ∈ II (NL t)
    --> ⊢ sqT t α.fst σ' σ * q2 s σ' σ α = ∑ x ∈ II (nside t s), ∑ x_1 ∈ II (nside t s), ∑ i ∈ II (nside t (1 - s)), sqT t α.fst σ' σ * gram t (1 - s) i.fst σ' σ * G3 α x i * G3 α x_1 i * (γ (v s σ' x)) (v s σ x_1)
    simp only [q2, Pr, sum_product, mul_sum, vv]; refine sum_congr rfl fun a _ => ?_
    --> a : Ix;  x✝ : a ∈ II (nside t s)
    --> ⊢ ∑ x ∈ II (nside t (1 - s)), ∑ x_1 ∈ II (nside t s), ∑ i ∈ II (nside t (1 - s)), sqT t α.fst σ' σ * (G3 α a x * G3 α x_1 i * (ip (Y x) (Y i) * gram t (1 - s) x.fst σ' σ * (γ (v s σ' a)) (v s σ x_1))) = ∑ x ∈ II (nside t s), ∑ i ∈ II (nside t (1 - s)), … * G3 α a i * G3 α x i * (γ (v s σ' a)) (v s σ x)
    rw [sum_comm]; refine sum_congr rfl fun a' _ => ?_
    --> a' : Ix;  x✝ : a' ∈ II (nside t s)
    --> ⊢ ∑ x ∈ II (nside t (1 - s)), ∑ i ∈ II (nside t (1 - s)), sqT t α.fst σ' σ * (G3 α a x * G3 α a' i * (… * (γ (v s σ' a)) (v s σ a'))) = ∑ i ∈ II (nside t (1 - s)), … * G3 α a' i * (γ (v s σ' a)) (v s σ a')
    rw [← diag_sum _ fun b b' => sqT t α.1 σ' σ * gram t (1 - s) b.1 σ' σ * G3 α a b * G3 α a' b' * γ (v s σ' a) (v s σ a')]
    --> ⊢ … = ∑ a_1 ∈ II (nside t (1 - s)), ∑ b ∈ II (nside t (1 - s)), ip (Y a_1) (Y b) * (sqT t α.fst σ' σ * gram t (1 - s) a_1.fst σ' σ * G3 α a a_1 * G3 α a' b * (γ (v s σ' a)) (v s σ a'))
    exact sum_congr rfl fun _ _ => sum_congr rfl fun _ _ => by ring
  have s3 σ : ∑ α ∈ II (NL t), dot ν (Bv 1 σ α) (Bv 1 σ α) ≤ ∑ a ∈ II (nside t 1), pen t 1 σ * γ (v 1 σ a) (v 1 σ a) -
      ∑ a ∈ II (nside t 0), pen t 0 σ * γ (v 0 σ a) (v 0 σ a) + pen t 0 σ * extent t 0 σ * dot ν S.ψ S.ψ := by
    rw [← diag_sum _ fun a b => pen t 1 σ * γ (v 1 σ a) (v 1 σ b), ← diag_sum _ fun a b => pen t 0 σ * γ (v 0 σ a) (v 0 σ b), ← av_quad _ Y_cont, ← av_quad _ Y_cont,
      ← av_sub (by fun_prop) (by fun_prop), ← av_const (_ * dot ν S.ψ S.ψ), ← av_add (by fun_prop) (by fun_prop)]
    --> ⊢ … ≤ av fun x => ∑ p ∈ II (nside t 1), ∑ q ∈ II (nside t 1), Y p x * Y q x * (pen t 1 σ * (γ (v 1 σ p)) (v 1 σ q)) - ∑ p ∈ II (nside t 0), ∑ q ∈ II (nside t 0), Y p x * Y q x * (pen t 0 σ * (γ (v 0 σ p)) (v 0 σ q)) + …
    refine vector_bessel _ (Pr 1) (c := fun p x => Y p.1 x * Y p.2 x) (by fun_prop) (e 1 σ) (by fun_prop) fun x hx => ?_
    --> x : Space;  hx : ‖x‖ = 1
    --> ⊢ ((dot ν) (∑ p ∈ Pr 1, (Y p.1 x * Y p.2 x) • e 1 σ p)) (∑ p ∈ Pr 1, (Y p.1 x * Y p.2 x) • e 1 σ p) ≤ …
    let w s := ∑ b ∈ II (nside t s), Y b x • v s σ b
    have e1 : A σ (w 0) (w 1) = ∑ p ∈ Pr 1, (Y p.1 x * Y p.2 x) • e 1 σ p := by
      rw [bil_sum, sum_comm, sum_product]; /-> ⊢ ∑ y ∈ II (nside t 1), ∑ x_1 ∈ II (nside t 0), (Y x_1 x * Y y x) • ((A σ) (v 0 σ x_1)) (v 1 σ y) = ∑ x_1 ∈ II (nside t 1), ∑ y ∈ II (nside t (1 - 1)), (Y (x_1, y).1 x * Y (x_1, y).2 x) • e 1 σ (x_1, y) -/ exact sum_congr rfl fun _ _ => sum_congr rfl fun _ _ => by rw [mul_comm]
    have e2 s : 2 * dot volume (w s) (w s) = extent t s σ := by
      simp only [w, bil_sum, vv, smul_eq_mul, mul_comm (Y _ x * Y _ x), mul_assoc (ip _ _)]
      --> ⊢ 2 * ∑ x_1 ∈ II (nside t s), ∑ x_2 ∈ II (nside t s), ip (Y x_1) (Y x_2) * (gram t s x_1.fst σ σ * (Y x_1 x * Y x_2 x)) = extent t s σ
      rw [diag_sum, Y_sum _ (gram t s · σ σ) hx hx]; /-> ⊢ 2 * ∑ l ∈ range (nside t s), (2 * ↑l + 1) * gram t s l σ σ * P l ⟪x, x⟫ = extent t s σ -/ simp [extent, hx]
    have e3 s : ∑ a ∈ II (nside t s), ∑ b ∈ II (nside t s), Y a x * Y b x * (pen t s σ * γ (v s σ a) (v s σ b)) = pen t s σ * dot ν S.ψ (S.A (w s) (w s)) := by
      rw [hγ, bil_sum γ]; /-> ⊢ … = pen t s σ * ∑ i ∈ II (nside t s), ∑ j ∈ II (nside t s), (Y i x * Y j x) • (γ (v s σ i)) (v s σ j) -/ simp only [mul_sum, smul_eq_mul, mul_left_comm (pen t s σ)]
    rw [← e1, e3, e3, hA, pen, pen, Nat.sub_self, Nat.sub_zero, ← e2, ← e2]
    split_ifs
    --> h✝ : hole t σ = 0
    --> ⊢ ((dot ν) ((S.A (w 0)) (w 1) - (0 * ((dot volume) (w 0)) (w 1)) • S.ψ)) ((S.A (w 0)) (w 1) - (0 * ((dot volume) (w 0)) (w 1)) • S.ψ) ≤ ↑1 * (2 * ((dot volume) (w 0)) (w 0)) * ((dot ν) S.ψ) ((S.A (w 1)) (w 1)) - ↑0 * (2 * ((dot volume) (w 1)) (w 1)) * ((dot ν) S.ψ) ((S.A (w 0)) (w 0)) + ↑0 * (2 * ((dot volume) (w 1)) (w 1)) * (2 * ((dot volume) (w 0)) (w 0)) * ((dot ν) S.ψ) S.ψ
    · rw [zero_mul, zero_smul, sub_zero]; push_cast; /-> ⊢ ((dot ν) ((S.A (w 0)) (w 1))) ((S.A (w 0)) (w 1)) ≤ 1 * (2 * ((dot volume) (w 0)) (w 0)) * ((dot ν) S.ψ) ((S.A (w 1)) (w 1)) - 0 * (2 * ((dot volume) (w 1)) (w 1)) * ((dot ν) S.ψ) ((S.A (w 0)) (w 0)) + 0 * (2 * ((dot volume) (w 1)) (w 1)) * (2 * ((dot volume) (w 0)) (w 0)) * ((dot ν) S.ψ) S.ψ -/ linear_combination S.hop (w 0) (w 1)
    --> h✝ : ¬hole t σ = 0
    --> ⊢ ((dot ν) ((S.A (w 0)) (w 1) - (2 * ((dot volume) (w 0)) (w 1)) • S.ψ)) ((S.A (w 0)) (w 1) - (2 * ((dot volume) (w 0)) (w 1)) • S.ψ) ≤ (1 - ↑1) * (2 * ((dot volume) (w 0)) (w 0)) * ((dot ν) S.ψ) ((S.A (w 1)) (w 1)) - (1 - ↑0) * (2 * ((dot volume) (w 1)) (w 1)) * ((dot ν) S.ψ) ((S.A (w 0)) (w 0)) + (1 - ↑0) * (2 * ((dot volume) (w 1)) (w 1)) * (2 * ((dot volume) (w 0)) (w 0)) * ((dot ν) S.ψ) S.ψ
    · push_cast; /-> ⊢ … ≤ (1 - 1) * (2 * ((dot volume) (w 0)) (w 0)) * ((dot ν) S.ψ) ((S.A (w 1)) (w 1)) - (1 - 0) * (2 * ((dot volume) (w 1)) (w 1)) * ((dot ν) S.ψ) ((S.A (w 0)) (w 0)) + (1 - 0) * (2 * ((dot volume) (w 1)) (w 1)) * (2 * ((dot volume) (w 0)) (w 0)) * ((dot ν) S.ψ) S.ψ -/ linear_combination S.hole (w 0) (w 1)
  have I (s : ℕ) (α : Ix) := HasInt.sum (range (NS t)) fun σ _ => (HasInt.sum (range (NF t)) fun k _ => (dot_int ν (D α k) (Bv s σ α)).mul (sqC t α.1 k σ)).sub
    (HasInt.sum (range (NS t)) fun σ' _ => (dot_int ν (Bv s σ' α) (Bv s σ α)).mul (sqT t α.1 σ' σ))
  --> I : ∀ (s : ℕ) (α : Ix), HasInt ν (fun x => ∑ i ∈ range (NS t), (∑ i_1 ∈ range (NF t), sqC t α.fst i_1 i * (↑(D α i_1) x * ↑(Bv s i α) x) - ∑ i_1 ∈ range (NS t), sqT t α.fst i_1 i * (↑(Bv s i_1 α) x * ↑(Bv s i α) x))) (∑ i ∈ range (NS t), (∑ i_1 ∈ range (NF t), sqC t α.fst i_1 i * ((dot ν) (D α i_1)) (Bv s i α) - ∑ i_1 ∈ range (NS t), sqT t α.fst i_1 i * ((dot ν) (Bv s i_1 α)) (Bv s i α)))
  have main := sum_le_sum fun α (hα : α ∈ II (NL t)) => ((I 0 α).sub (I 1 α)).le (((HasInt.sum (range (NF t)) fun k _ => dot_int ν (D α k) (D α k)).mul (1 / 2)).add
    (HasInt.sum (range (NS t)) fun σ _ => dot_int ν (Bv 1 σ α) (Bv 1 σ α))) fun ω => squares F ht (mem_II.1 hα).1 (fun k => (D α k).1 ω) (fun σ => (Bv 1 σ α).1 ω) fun σ => (Bv 0 σ α).1 ω
  have pa s σ a : orb t (partner t s a.1 σ) a = (1 - 2 * s : ℝ) • (orb t (X1 s σ a.1) a - ∑ σ' ∈ range (NS t), hop t s a.1 σ σ' • v s σ' a + pen t s σ • v s σ a) ∨ rank t s a.1 ≤ σ := by
    rw [or_iff_not_imp_right]; intro h; ext x
    --> h : ¬rank t s a.fst ≤ σ;  x : Space  ⊢ ↑(orb t (partner t s a.fst σ) a) x = ↑((1 - 2 * ↑s) • …) x
    simp only [Submodule.coe_sum, Submodule.coe_sub, Pi.sub_apply, Submodule.coe_add, Pi.add_apply, Finset.sum_apply, Submodule.coe_smul, Pi.smul_apply, smul_eq_mul, v, orb, mulF]
    --> ⊢ (max ‖x‖ (rmin t))⁻¹ / √S0 * (Y a (‖x‖⁻¹ • x) * rad t (partner t s a.fst σ) ‖x‖) = (1 - 2 * ↑s) * ((max ‖x‖ (rmin t))⁻¹ / √S0 * (Y a (‖x‖⁻¹ • x) * rad t (X1 s σ a.fst) ‖x‖) - ∑ x_1 ∈ range (NS t), hop t s a.fst σ x_1 * ((max ‖x‖ (rmin t))⁻¹ / √S0 * (Y a (‖x‖⁻¹ • x) * rad t (flat (vec t s a.fst x_1)) ‖x‖)) + pen t s σ * ((max ‖x‖ (rmin t))⁻¹ / √S0 * (Y a (‖x‖⁻¹ • x) * rad t (flat (vec t s a.fst σ)) ‖x‖)))
    rcases where_is t ‖x‖ with k | ⟨i, hi, k⟩
    --> k : ‖x‖ ≤ r t 0 ∨ r t (n t) < ‖x‖
    · simp only [rad_out F ht k, mul_zero, sum_const_zero, sub_zero, add_zero]
    --> i : ℕ;  hi : i < n t;  k : ‖x‖ ∈ Set.Ioc (r t i) (r t (i + 1))
    simp only [rad_cell F ht hi k, flat, partner, if_neg h, if_true, one_ne_zero, if_false, zero_mul, add_zero, mul_left_comm (hop _ _ _ _ _), ← mul_sum, X1]; ring
  have side s (hs : nside t s ≤ nside t 1) : ∑ a ∈ II (nside t 1), ∑ σ ∈ range (rank t s a.1), γ (orb t (partner t s a.1 σ) a) (v s σ a) =
      (1 - 2 * s) * ∑ α ∈ II (NL t), ∑ σ ∈ range (NS t), (∑ k ∈ range (NF t), sqC t α.1 k σ * q1 s σ k α - ∑ σ' ∈ range (NS t), sqT t α.1 σ' σ * q2 s σ' σ α) +
      (1 - 2 * s) * ∑ σ ∈ range (NS t), ∑ a ∈ II (nside t s), pen t s σ * γ (v s σ a) (v s σ a) := by
    rw [← sum_subset (II_mono hs) fun a h1 h2 => by rw [rank, if_neg (by rw [mem_II] at h1 h2; omega)]; /-> a : Ix;  h1 : a ∈ II (nside t 1);  h2 : a ∉ II (nside t s)  ⊢ ∑ σ ∈ range 0, (γ (orb t (partner t s a.fst σ) a)) (v s σ a) = 0 -/ rfl,
      sum_congr rfl fun a ha => by rw [rank, if_pos (mem_II.1 ha).1], sum_comm, sum_comm (s := II (NL t)), mul_sum, mul_sum, ← sum_add_distrib]
    --> ⊢ ∑ y ∈ range (NS t), ∑ x ∈ II (nside t s), (γ (orb t (partner t s x.fst y) x)) (v s y x) = ∑ x ∈ range (NS t), ((1 - 2 * ↑s) * ∑ x_1 ∈ II (NL t), (∑ k ∈ range (NF t), sqC t x_1.fst k x * q1 s x k x_1 - ∑ σ' ∈ range (NS t), sqT t x_1.fst σ' x * q2 s σ' x x_1) + (1 - 2 * ↑s) * ∑ a ∈ II (nside t s), pen t s x * (γ (v s x a)) (v s x a))
    refine sum_congr rfl fun σ hσ => ?_
    --> σ : ℕ;  hσ : σ ∈ range (NS t)
    --> ⊢ ∑ x ∈ II (nside t s), (γ (orb t (partner t s x.fst σ) x)) (v s σ x) = (1 - 2 * ↑s) * ∑ x ∈ II (NL t), (∑ k ∈ range (NF t), sqC t x.fst k σ * q1 s σ k x - ∑ σ' ∈ range (NS t), sqT t x.fst σ' σ * q2 s σ' σ x) + (1 - 2 * ↑s) * ∑ a ∈ II (nside t s), pen t s σ * (γ (v s σ a)) (v s σ a)
    rw [sum_sub_distrib, s1, sum_comm]; simp only [s2]; rw [sum_comm, ← sum_sub_distrib, mul_sum, mul_sum, ← sum_add_distrib]
    --> ⊢ … = ∑ x ∈ II (nside t s), ((1 - 2 * ↑s) * ((γ (orb t (X1 s σ x.fst) x)) (v s σ x) - ∑ x_1 ∈ range (NS t), hop t s x.fst σ x_1 * (γ (v s x_1 x)) (v s σ x)) + (1 - 2 * ↑s) * (pen t s σ * (γ (v s σ x)) (v s σ x)))
    refine sum_congr rfl fun a ha => ?_
    --> a : Ix;  ha : a ∈ II (nside t s)
    --> ⊢ (γ (orb t (partner t s a.fst σ) a)) (v s σ a) = (1 - 2 * ↑s) * ((γ (orb t (X1 s σ a.fst) a)) (v s σ a) - ∑ x ∈ range (NS t), hop t s a.fst σ x * (γ (v s x a)) (v s σ a)) + (1 - 2 * ↑s) * (pen t s σ * (γ (v s σ a)) (v s σ a))
    rw [(pa s σ a).resolve_right (by rw [rank, if_pos (mem_II.1 ha).1]; /-> ⊢ ¬NS t ≤ σ -/ simpa using hσ)]
    --> ⊢ (γ ((1 - 2 * ↑s) • (orb t (X1 s σ a.fst) a - ∑ σ' ∈ range (NS t), hop t s a.fst σ σ' • v s σ' a + pen t s σ • v s σ a))) (v s σ a) = …
    simp only [map_sum, map_sub, map_add, map_smul, LinearMap.sum_apply, LinearMap.sub_apply, LinearMap.add_apply, LinearMap.smul_apply, smul_eq_mul, mul_add]
  simp only [hγ]
  --> ⊢ ∑ x ∈ II (nside t 1), ∑ x_1 ∈ range 2, ∑ x_2 ∈ range (rank t x_1 x.fst), (γ (orb t (partner t x_1 x.fst x_2) x)) (orb t (flat (vec t x_1 x.fst x_2)) x) ≤ …
  rw [sum_comm, sum_range_succ, sum_range_one, side 0 n01, side 1 le_rfl]
  have p := sum_le_sum fun σ (_ : σ ∈ range (NS t)) => s3 σ
  --> p : ∑ i ∈ range (NS t), ∑ α ∈ II (NL t), ((dot ν) (Bv 1 i α)) (Bv 1 i α) ≤ ∑ i ∈ range (NS t), (∑ a ∈ II (nside t 1), pen t 1 i * (γ (v 1 i a)) (v 1 i a) - ∑ a ∈ II (nside t 0), pen t 0 i * (γ (v 0 i a)) (v 0 i a) + pen t 0 i * extent t 0 i * ((dot ν) S.ψ) S.ψ)
  --> ⊢ (long)
  rw [sum_comm, sum_add_distrib, sum_sub_distrib, ← sum_mul, ← holes] at p
  --> p : ∑ y ∈ II (NL t), ∑ x ∈ range (NS t), ((dot ν) (Bv 1 x y)) (Bv 1 x y) ≤ ∑ x ∈ range (NS t), ∑ a ∈ II (nside t 1), pen t 1 x * (γ (v 1 x a)) (v 1 x a) - ∑ x ∈ range (NS t), ∑ a ∈ II (nside t 0), pen t 0 x * (γ (v 0 x a)) (v 0 x a) + holes t * ((dot ν) S.ψ) S.ψ
  --> ⊢ (long)
  simp only [sub_eq_iff_eq_add] at c1 c2
  --> c1 : ∀ (σ k : ℕ) (α : Ix), ((dot ν) (D α k)) (Bv 0 σ α) = q1 0 σ k α - q1 1 σ k α + ((dot ν) (D α k)) (Bv 1 σ α)
  --> c2 : ∀ (σ' σ : ℕ) (α : Ix), ((dot ν) (Bv 0 σ' α)) (Bv 0 σ α) = q2 0 σ' σ α - q2 1 σ' σ α + ((dot ν) (Bv 1 σ' α)) (Bv 1 σ α)
  --> ⊢ (long)
  simp only [c1, c2, mul_add, mul_sub (sqC _ _ _ _), mul_sub (sqT _ _ _ _), sum_add_distrib, sum_sub_distrib, ← mul_sum _ _ (1 / 2 : ℝ)] at main ⊢
  push_cast; linear_combination main + p

/-- The bound for one atom. `Rep` relates quadratic forms to their sums over the electrons. -/
theorem atom_bound (c : Ix → ℕ → ℝ) (Rep : Submodule ℝ (((Space → ℝ) → ℝ) × ℝ))
    (rep : ∀ p q : Fn Space, (fun u => (∫ x, u x * p.1 x) * ∫ x, u x * q.1 x, dot ν S.ψ (S.A p q)) ∈ Rep) :
    ∃ Q ∈ Rep, (∀ u, Good u → 0 ≤ (∫ x, grad2 u x / 2 + Vat t ‖x‖ * u x ^ 2) + Q.1 u) ∧
    Q.2 ≤ 1 / 2 * ∑ α ∈ II (NL t), ∑ k ∈ range (NF t), dot ν (S.M (mulF t (feat t α.1 k) α) - c α k • S.ψ) (S.M (mulF t (feat t α.1 k) α) - c α k • S.ψ) +
      holes t * dot ν S.ψ S.ψ + (∑ l ∈ range (nside t 1), (2 * (l : ℝ) + 1) * levels t l) * (2 * dot ν S.ψ S.ψ) := by
  choose ι s z tr pos using level_sum F ht
  --> ι : ℕ → Type;  s : (l : ℕ) → Finset (ι l);  z : (l : ℕ) → ι l → ℕ → ℝ
  --> tr : ∀ (l : ℕ), ∑ k ∈ s l, ∑ i ∈ range (n t), h t i * z l k i ^ 2 ≤ levels t l
  --> pos : ∀ (l : ℕ) (X : ℕ → ℝ), 0 ≤ bil (n t) (counted t l) X X + ∑ k ∈ s l, (∑ i ∈ range (n t), z l k i * X i) ^ 2
  refine ⟨_, add_mem (Rep.sum_mem (t := II (nside t 1)) fun a _ => Rep.sum_mem (t := range 2) fun s _ => Rep.sum_mem (t := range (rank t s a.1)) fun σ _ =>
    rep (orb t (partner t s a.1 σ) a) (orb t (flat (vec t s a.1 σ)) a)) (Rep.sum_mem (t := II (nside t 1)) fun a _ => Rep.sum_mem (t := s a.1) fun k _ =>
    rep (orb t (flat (z a.1 k)) a) (orb t (flat (z a.1 k)) a)), fun u hu => ?_, ?_⟩
  --> u : Space → ℝ;  hu : Good u  ⊢ (long)
  · obtain ⟨X, e, b⟩ := waves F ht hu
    --> X : Ix → ℕ → ℝ
    --> e : ∀ a ∈ II (nside t 1), ∀ (e : ℕ → ℝ), ∫ (x : Space), u x * ↑(orb t (flat e) a) x = √S0 * ∑ i ∈ range (n t), e i * X a i
    --> b : S0 * ∑ a ∈ II (nside t 1), bil (n t) (operator t a.fst) (X a) (X a) ≤ (∫ (x : Space), grad2 u x / 2 + Vat t ‖x‖ * u x ^ 2) + ∑ a ∈ II (nside t 1), ∑ s ∈ range 2, ∑ σ ∈ range (rank t s a.fst), (∫ (x : Space), u x * ↑(orb t (partner t s a.fst σ) a) x) * ∫ (x : Space), u x * ↑(orb t (flat (vec t s a.fst σ)) a) x
    --> ⊢ (long)
    simp only [Prod.fst_add, Prod.fst_sum, Pi.add_apply, Finset.sum_apply]
    --> ⊢ 0 ≤ … + ((∑ x ∈ II (nside t 1), ∑ x_1 ∈ range 2, ∑ c ∈ range (rank t x_1 x.fst), (∫ (x_2 : Space), u x_2 * ↑(orb t (partner t x_1 x.fst c) x) x_2) * ∫ (x_2 : Space), u x_2 * ↑(orb t (flat (vec t x_1 x.fst c)) x) x_2) + ∑ x ∈ II (nside t 1), ∑ c ∈ s x.fst, (∫ (x_1 : Space), u x_1 * ↑(orb t (flat (z x.fst c)) x) x_1) * ∫ (x_1 : Space), u x_1 * ↑(orb t (flat (z x.fst c)) x) x_1)
    rw [← add_assoc]; refine le_trans ?_ (add_le_add_left b _)
    --> ⊢ 0 ≤ S0 * ∑ a ∈ II (nside t 1), bil (n t) (operator t a.fst) (X a) (X a) + …
    rw [mul_sum, ← sum_add_distrib]; refine sum_nonneg fun a ha => ?_
    --> a : Ix;  ha : a ∈ II (nside t 1)
    --> ⊢ 0 ≤ S0 * … + ∑ c ∈ s a.fst, (∫ (x : Space), u x * ↑(orb t (flat (z a.fst c)) a) x) * ∫ (x : Space), u x * ↑(orb t (flat (z a.fst c)) a) x
    simp only [e a ha, mul_mul_mul_comm (√S0) _ (√S0), Real.mul_self_sqrt S0_pos.le, ← mul_sum, ← mul_add]
    --> ⊢ 0 ≤ S0 * (… + ∑ i ∈ s a.fst, (∑ i_1 ∈ range (n t), z a.fst i i_1 * X a i_1) * ∑ i_1 ∈ range (n t), z a.fst i i_1 * X a i_1)
    have p := F.2.2.2.2.2.2.2.2.2.2.1 t ht a.1 (mem_II.1 ha).1 (X a)
    have q := pos a.1 (X a)
    --> q : 0 ≤ bil (n t) (counted t a.fst) (X a) (X a) + ∑ k ∈ s a.fst, (∑ i ∈ range (n t), z a.fst k i * X a i) ^ 2
    simp only [mul_sub, sub_mul, sum_sub_distrib, bil, pow_two] at p q ⊢
    --> ⊢ 0 ≤ S0 * (∑ i ∈ range (n t), ∑ j ∈ range (n t), X a i * operator t a.fst i j * X a j + …)
    exact mul_nonneg S0_pos.le (by linear_combination p + q)
  · simp only [Prod.snd_add, Prod.snd_sum]
    --> ⊢ ∑ x ∈ II (nside t 1), ∑ x_1 ∈ range 2, ∑ x_2 ∈ range (rank t x_1 x.fst), ((dot ν) S.ψ) ((S.A (orb t (partner t x_1 x.fst x_2) x)) (orb t (flat (vec t x_1 x.fst x_2)) x)) + ∑ x ∈ II (nside t 1), ∑ x_1 ∈ s x.fst, ((dot ν) S.ψ) ((S.A (orb t (flat (z x.fst x_1)) x)) (orb t (flat (z x.fst x_1)) x)) ≤ …
    refine add_le_add (exchange_bound F ht S c) ?_
    --> ⊢ ∑ x ∈ II (nside t 1), ∑ x_1 ∈ s x.fst, ((dot ν) S.ψ) ((S.A (orb t (flat (z x.fst x_1)) x)) (orb t (flat (z x.fst x_1)) x)) ≤ (∑ l ∈ range (nside t 1), (2 * ↑l + 1) * levels t l) * (2 * ((dot ν) S.ψ) S.ψ)
    rw [← sum_II, sum_mul]; refine sum_le_sum fun a ha => ?_
    --> a : Ix;  ha : a ∈ II (nside t 1)
    --> ⊢ ∑ x ∈ s a.fst, ((dot ν) S.ψ) ((S.A (orb t (flat (z a.fst x)) a)) (orb t (flat (z a.fst x)) a)) ≤ levels t a.fst * (2 * ((dot ν) S.ψ) S.ψ)
    refine le_trans ?_ (mul_le_mul_of_nonneg_right (tr a.1) (mul_nonneg zero_le_two ((dot_int ν _ _).nonneg fun _ => mul_self_nonneg _)))
    --> ⊢ … ≤ (∑ k ∈ s a.fst, ∑ i ∈ range (n t), h t i * z a.fst k i ^ 2) * (2 * ((dot ν) S.ψ) S.ψ)
    rw [sum_mul]; refine sum_le_sum fun k _ => (S.pauli _).trans (le_of_eq ?_)
    --> k : ι a.fst;  x✝ : k ∈ s a.fst
    --> ⊢ 2 * ((dot volume) (orb t (flat (z a.fst k)) a)) (orb t (flat (z a.fst k)) a) * ((dot ν) S.ψ) S.ψ = (∑ i ∈ range (n t), h t i * z a.fst k i ^ 2) * (2 * ((dot ν) S.ψ) S.ψ)
    rw [orb_dot F ht, Y_orth _ a ha a ha, if_pos rfl]; simp only [pow_two, mul_assoc (h _ _)]; /-> ⊢ 2 * ((∑ x ∈ range (n t), h t x * (z a.fst k x * z a.fst k x)) * 1) * ((dot ν) S.ψ) S.ψ = (∑ x ∈ range (n t), h t x * (z a.fst k x * z a.fst k x)) * (2 * ((dot ν) S.ψ) S.ψ) -/ ring
end

end SC
end

/-! ## Positive kernels below the Coulomb repulsion -/
noncomputable section
namespace SC
open MeasureTheory Finset Numerics Real
open scoped RealInnerProductSpace

lemma smear_eq {s : ℝ} (hs : 0 < s) (D : ℝ) : smear s D = 2 / √π * ∫ t in (0)..(√s)⁻¹, exp (-D * t ^ 2) := by
  have := intervalIntegral.mul_integral_comp_mul_left (a := 0) (b := 1) (c := (√s)⁻¹) (f := fun t => exp (-D * t ^ 2))
  --> this : (√s)⁻¹ * ∫ (x : ℝ) in 0..1, rexp (-D * ((√s)⁻¹ * x) ^ 2) = ∫ (x : ℝ) in (√s)⁻¹ * 0..(√s)⁻¹ * 1, rexp (-D * x ^ 2)
  rw [mul_zero, mul_one] at this
  --> this : (√s)⁻¹ * ∫ (x : ℝ) in 0..1, rexp (-D * ((√s)⁻¹ * x) ^ 2) = ∫ (x : ℝ) in 0..(√s)⁻¹, rexp (-D * x ^ 2)
  rw [← this, smear, boys, div_eq_mul_inv _ (√s), mul_assoc]; congr 3; ext t
  --> t : ℝ  ⊢ t ^ (2 * 0) * rexp (-(D / s) * t ^ 2) = rexp (-D * ((√s)⁻¹ * t) ^ 2)
  rw [mul_pow, inv_pow, sq_sqrt hs.le]; /-> ⊢ t ^ (2 * 0) * rexp (-(D / s) * t ^ 2) = rexp (-D * (s⁻¹ * t ^ 2)) -/ ring_nf
lemma fast_eq {s : ℝ} (hs : 0 < s) (D : ℝ) : fast_smear s D = smear s D := by
  rw [fast_smear, ite_eq_right_iff]; intro h
  --> h : 0 < D  ⊢ erf (√D / √s) / √D = smear s D
  have := intervalIntegral.mul_integral_comp_mul_left (a := 0) (b := (√s)⁻¹) (c := √D) (f := fun t => exp (-t ^ 2))
  --> this : √D * ∫ (x : ℝ) in 0..(√s)⁻¹, rexp (-(√D * x) ^ 2) = ∫ (x : ℝ) in √D * 0..√D * (√s)⁻¹, rexp (-x ^ 2)
  simp only [mul_zero, mul_pow, sq_sqrt h.le, ← neg_mul] at this
  --> this : √D * ∫ (x : ℝ) in 0..(√s)⁻¹, rexp (-D * x ^ 2) = ∫ (x : ℝ) in 0..√D * (√s)⁻¹, rexp (-x ^ 2)
  rw [smear_eq hs, erf, div_eq_mul_inv (√D), ← this, mul_left_comm, mul_div_cancel_left₀ _ (sqrt_pos.2 h).ne']
lemma smear_anti {s D D' : ℝ} (hs : 0 < s) (h : D ≤ D') : smear s D' ≤ smear s D := by
  rw [smear_eq hs, smear_eq hs]
  --> ⊢ 2 / √π * ∫ (t : ℝ) in 0..(√s)⁻¹, rexp (-D' * t ^ 2) ≤ 2 / √π * ∫ (t : ℝ) in 0..(√s)⁻¹, rexp (-D * t ^ 2)
  exact mul_le_mul_of_nonneg_left (intervalIntegral.integral_mono (by positivity) (Continuous.intervalIntegrable (by fun_prop) _ _)
    (Continuous.intervalIntegrable (by fun_prop) _ _) fun t => by gcongr) (by positivity)
/-- The short-range rest of the repulsion, as a function of the squared distance. -/
def rest (D : ℝ) : ℝ := 1 / √D - smear s0 D
lemma rest_int (hs : 0 < s0) {D : ℝ} (h : 0 < D) : HasInt (volume.restrict (Set.Ioi (√s0)⁻¹)) (fun t => 2 / √π * exp (-D * t ^ 2)) (rest D) := by
  have I (s : Set ℝ) := hasInt ((integrable_exp_neg_mul_sq h).integrableOn (s := s))
  --> I : ∀ (s : Set ℝ), HasInt (volume.restrict s) (fun x => rexp (-D * x ^ 2)) (∫ (x : ℝ) in s, rexp (-D * x ^ 2))
  have p : 0 ≤ (√s0)⁻¹ := by positivity
  have e := ((I (Set.Ioc 0 (√s0)⁻¹)).union (I (Set.Ioi (√s0)⁻¹)) Set.Ioc_disjoint_Ioi_same measurableSet_Ioi (Set.Ioc_union_Ioi_eq_Ioi p)).2
  --> e : ∫ (x : ℝ) in Set.Ioi 0, (fun x => rexp (-D * x ^ 2)) x = (∫ (x : ℝ) in Set.Ioc 0 (√s0)⁻¹, rexp (-D * x ^ 2)) + ∫ (x : ℝ) in Set.Ioi (√s0)⁻¹, rexp (-D * x ^ 2)
  refine ((I _).mul _).congr (fun _ => rfl) ?_
  --> ⊢ rest D = 2 / √π * ∫ (x : ℝ) in Set.Ioi (√s0)⁻¹, rexp (-D * x ^ 2)
  rw [rest, smear_eq hs, intervalIntegral.integral_of_le p, eq_sub_of_add_eq e.symm, integral_gaussian_Ioi, sqrt_div pi_pos.le]
  --> ⊢ 1 / √D - 2 / √π * (√π / √D / 2 - …) = 2 / √π * ∫ (x : ℝ) in Set.Ioi (√s0)⁻¹, rexp (-D * x ^ 2)
  generalize ∫ x in Set.Ioi (√s0)⁻¹, exp (-D * x ^ 2) = v
  --> v : ℝ  ⊢ 1 / √D - 2 / √π * (√π / √D / 2 - v) = 2 / √π * v
  field_simp; /-> ⊢ √π - (√π - √D * 2 * v) = √D * 2 * v -/ ring
lemma rest_nonneg (hs : 0 < s0) {D : ℝ} (h : 0 < D) : 0 ≤ rest D := (rest_int hs h).nonneg fun _ => by positivity
lemma rest_tangent (hs : 0 < s0) (m : ℕ) : 0 ≤ tanS m ∧ ∀ D, 0 < D → tanV m - tanS m * D ≤ rest D := by
  have h : 0 < tanD m := exp_pos _
  have I (k : ℕ) : Integrable fun t => t ^ k * exp (-tanD m * t ^ 2) := by
    simpa using integrable_rpow_mul_exp_neg_mul_sq h (s := k) (by linarith [k.cast_nonneg (α := ℝ)])
  have d t : HasDerivAt (fun t => t ^ 1 * exp (-tanD m * t ^ 2)) (t ^ 0 * exp (-tanD m * t ^ 2) - 2 * tanD m * (t ^ 2 * exp (-tanD m * t ^ 2))) t :=
    ((hasDerivAt_pow 1 t).fun_mul ((hasDerivAt_pow 2 t).const_mul _).exp).congr_deriv (by push_cast; /-> t : ℝ  ⊢ 1 * t ^ 0 * rexp (-tanD m * t ^ 2) + t ^ 1 * (rexp (-tanD m * t ^ 2) * (-tanD m * (2 * t ^ 1))) = t ^ 0 * rexp (-tanD m * t ^ 2) - 2 * tanD m * (t ^ 2 * rexp (-tanD m * t ^ 2)) -/ ring)
  have i := ((I 0).sub' ((I 2).const_mul (2 * tanD m))).integrableOn (s := Set.Ioi (√s0)⁻¹)
  --> i : IntegrableOn (fun a => a ^ 0 * rexp (-tanD m * a ^ 2) - 2 * tanD m * (a ^ 2 * rexp (-tanD m * a ^ 2))) (Set.Ioi (√s0)⁻¹) volume
  have K : HasInt _ _ _ := ⟨i, integral_Ioi_of_hasDerivAt_of_tendsto' (fun t _ => d t) i (tendsto_zero_of_hasDerivAt_of_integrableOn_Ioi (fun t _ => d t) i (I 1).integrableOn)⟩
  --> K : HasInt (volume.restrict (Set.Ioi (√s0)⁻¹)) (fun a => a ^ 0 * rexp (-tanD m * a ^ 2) - 2 * tanD m * (a ^ 2 * rexp (-tanD m * a ^ 2))) (0 - (√s0)⁻¹ ^ 1 * rexp (-tanD m * (√s0)⁻¹ ^ 2))
  have S : HasInt (volume.restrict (Set.Ioi (√s0)⁻¹)) (fun t => 2 / √π * (t ^ 2 * exp (-tanD m * t ^ 2))) (tanS m) := by
    refine (((rest_int hs h).sub (K.mul (2 / √π))).mul (2 * tanD m)⁻¹).congr (fun t => ?_) ?_
    --> t : ℝ
    --> ⊢ … = (2 * tanD m)⁻¹ * (2 / √π * rexp (-tanD m * t ^ 2) - 2 / √π * (t ^ 0 * rexp (-tanD m * t ^ 2) - 2 * tanD m * (t ^ 2 * rexp (-tanD m * t ^ 2))))
    · generalize exp _ = e; field_simp; /-> e : ℝ  ⊢ 2 * t ^ 2 * e * tanD m = e * (1 - (1 - 2 * t ^ 2 * tanD m)) -/ ring
    --> ⊢ tanS m = (2 * tanD m)⁻¹ * (rest (tanD m) - 2 / √π * (0 - (√s0)⁻¹ ^ 1 * rexp (-tanD m * (√s0)⁻¹ ^ 2)))
    · rw [tanS, rest, inv_pow _ 2, sq_sqrt hs.le, ← div_eq_mul_inv]; /-> ⊢ (1 / √(tanD m) - smear s0 (tanD m) + 2 / √π / √s0 * rexp (-tanD m / s0)) / (2 * tanD m) = (2 * tanD m)⁻¹ * (1 / √(tanD m) - smear s0 (tanD m) - 2 / √π * (0 - (√s0)⁻¹ ^ 1 * rexp (-tanD m / s0))) -/ ring
  refine ⟨S.nonneg fun _ => by positivity, fun D hD => le_trans (le_of_eq (by rw [tanV, rest]; ring)) (((rest_int hs h).add (S.mul (tanD m - D))).le (rest_int hs hD) fun t => ?_)⟩
  --> D : ℝ;  hD : 0 < D;  t : ℝ
  --> ⊢ 2 / √π * rexp (-tanD m * t ^ 2) + (tanD m - D) * (2 / √π * (t ^ 2 * rexp (-tanD m * t ^ 2))) ≤ 2 / √π * rexp (-D * t ^ 2)
  rw [show -D * t ^ 2 = -tanD m * t ^ 2 + (tanD m - D) * t ^ 2 by ring, exp_add]
  --> ⊢ … ≤ 2 / √π * (rexp (-tanD m * t ^ 2) * rexp ((tanD m - D) * t ^ 2))
  linear_combination 2 / √π * exp (-tanD m * t ^ 2) * add_one_le_exp ((tanD m - D) * t ^ 2)

def heat (s D : ℝ) : ℝ := exp (-D / s) / (√π * √s ^ 3)
lemma smear_heat {s : ℝ} (hs : 0 < s) (D : ℝ) : HasInt (volume.restrict (Set.Ioi 0)) (fun τ => heat (s + τ) D) (smear s D) := by
  have P x := ((show Continuous fun t => exp (-D * t ^ 2) by fun_prop).integral_hasStrictDerivAt 0 x).hasDerivAt
  --> P : ∀ (x : ℝ), HasDerivAt (fun u => ∫ (x : ℝ) in 0..u, rexp (-D * x ^ 2)) (rexp (-D * x ^ 2)) x
  have d τ (h : τ ∈ Set.Ici (0:ℝ)) : HasDerivAt (fun τ => -(2 / √π) * ∫ t in (0)..(√(s + τ))⁻¹, exp (-D * t ^ 2)) (heat (s + τ) D) τ := by
    have p : 0 < s + τ := add_pos_of_pos_of_nonneg hs h
    refine (((P _).comp τ ((((hasDerivAt_id' τ).const_add s).sqrt p.ne').fun_inv (sqrt_pos.2 p).ne')).const_mul _).congr_deriv ?_
    --> ⊢ -(2 / √π) * (rexp (-D * (√(s + τ))⁻¹ ^ 2) * (-(1 / (2 * √(s + τ))) / √(s + τ) ^ 2)) = heat (s + τ) D
    rw [heat, inv_pow]; nth_rw 1 [sq_sqrt p.le]; rw [← div_eq_mul_inv]; /-> ⊢ -(2 / √π) * (rexp (-D / (s + τ)) * …) = rexp (-D / (s + τ)) / (√π * √(s + τ) ^ 3) -/ ring
  have l := ((P 0).continuousAt.tendsto.comp (tendsto_inv_atTop_zero.comp (tendsto_sqrt_atTop.comp (Filter.tendsto_atTop_add_const_left _ s Filter.tendsto_id)))).const_mul (-(2 / √π))
  --> l : Filter.Tendsto (fun x => -(2 / √π) * ((fun u => ∫ (x : ℝ) in 0..u, rexp (-D * x ^ 2)) ∘ (fun r => r⁻¹) ∘ (fun x => √x) ∘ fun x => s + id x) x) Filter.atTop (nhds (-(2 / √π) * ∫ (x : ℝ) in 0..0, rexp (-D * x ^ 2)))
  have n τ (_ : τ ∈ Set.Ioi (0:ℝ)) : 0 ≤ heat (s + τ) D := by unfold heat; /-> ⊢ 0 ≤ rexp (-D / (s + τ)) / (√π * √(s + τ) ^ 3) -/ positivity
  exact ⟨integrableOn_Ioi_deriv_of_nonneg' d n l, (integral_Ioi_of_hasDerivAt_of_nonneg' d n l).trans (by simp [smear_eq hs])⟩
lemma heat_conv {a b : ℝ} (ha : 0 < a) (hb : 0 < b) (x y : Space) :
    HasInt volume (fun z : Space => heat a (‖z - x‖ ^ 2) * heat b (‖z - y‖ ^ 2)) (π * heat (a + b) (‖x - y‖ ^ 2)) := by
  have e := GaussianFourier.integral_rexp_neg_mul_sq_norm (V := Space) (show 0 < (a + b) / (a * b) by positivity)
  --> e : ∫ (v : Space), rexp (-((a + b) / (a * b)) * ‖v‖ ^ 2) = (π / ((a + b) / (a * b))) ^ (↑(Module.finrank ℝ Space) / 2)
  rw [← integral_sub_right_eq_self _ ((b / (a + b)) • x + (a / (a + b)) • y), finrank_euclideanSpace_fin, rpow_div_two_eq_sqrt _ (by positivity), rpow_natCast] at e
  --> e : ∫ (x_1 : Space), rexp (-((a + b) / (a * b)) * ‖x_1 - ((b / (a + b)) • x + (a / (a + b)) • y)‖ ^ 2) ∂volume = √(π / ((a + b) / (a * b))) ^ 3
  refine (HasInt.mul ⟨.of_integral_ne_zero (by rw [e]; positivity), e⟩ (exp (-‖x - y‖ ^ 2 / (a + b)) / ((√π * √a ^ 3) * (√π * √b ^ 3)))).congr (fun z => ?_) ?_
  --> z : Space
  --> ⊢ … = rexp (-‖x - y‖ ^ 2 / (a + b)) / (√π * √a ^ 3 * (√π * √b ^ 3)) * rexp (-((a + b) / (a * b)) * ‖z - ((b / (a + b)) • x + (a / (a + b)) • y)‖ ^ 2)
  · rw [heat, heat, div_mul_div_comm, div_mul_eq_mul_div, ← exp_add, ← exp_add]; congr 2
    --> ⊢ -‖z - x‖ ^ 2 / a + -‖z - y‖ ^ 2 / b = -‖x - y‖ ^ 2 / (a + b) + -((a + b) / (a * b)) * …
    simp only [norm3, PiLp.sub_apply, PiLp.add_apply, PiLp.smul_apply, smul_eq_mul]; field_simp; ring
  --> ⊢ π * heat (a + b) (‖x - y‖ ^ 2) = rexp (-‖x - y‖ ^ 2 / (a + b)) / (√π * √a ^ 3 * (√π * √b ^ 3)) * √(π / ((a + b) / (a * b))) ^ 3
  · rw [heat, sqrt_div pi_pos.le, sqrt_div (by positivity), sqrt_mul ha.le]; field_simp; /-> ⊢ π = √π ^ 2 -/ rw [sq_sqrt pi_pos.le]
lemma smear_psd {ι} (s : Finset ι) (c a : ι → ℝ) (x : ι → Space) (h : ∀ i ∈ s, 0 < a i) :
    0 ≤ ∑ i ∈ s, ∑ j ∈ s, c i * c j * smear (a i + a j) (‖x i - x j‖ ^ 2) := by
  rw [← (HasInt.sum s fun i hi => HasInt.sum s fun j hj => (smear_heat (add_pos (h i hi) (h j hj)) (‖x i - x j‖ ^ 2)).mul (c i * c j)).2]
  --> ⊢ 0 ≤ ∫ (x_1 : ℝ) in Set.Ioi 0, (fun x_2 => ∑ i ∈ s, ∑ i_1 ∈ s, c i * c i_1 * heat (a i + a i_1 + x_2) (‖x i - x i_1‖ ^ 2)) x_1
  refine setIntegral_nonneg measurableSet_Ioi fun τ (p : 0 < τ) => nonneg_of_mul_nonneg_right ?_ pi_pos
  --> τ : ℝ;  p : 0 < τ
  --> ⊢ 0 ≤ π * ∑ i ∈ s, ∑ i_1 ∈ s, c i * c i_1 * heat (a i + a i_1 + τ) (‖x i - x i_1‖ ^ 2)
  refine ((HasInt.sum s fun i hi => HasInt.sum s fun j hj => (heat_conv (add_pos (h i hi) (half_pos p)) (add_pos (h j hj) (half_pos p)) (x i) (x j)).mul (c i * c j)).congr
    (g := fun z => (∑ i ∈ s, c i * heat (a i + τ / 2) (‖z - x i‖ ^ 2)) ^ 2) (fun z => ?_) ?_).nonneg fun _ => sq_nonneg _
  --> z : Space
  --> ⊢ (∑ i ∈ s, c i * heat (a i + τ / 2) (‖z - x i‖ ^ 2)) ^ 2 = ∑ i ∈ s, ∑ i_1 ∈ s, c i * c i_1 * (heat (a i + τ / 2) (‖z - x i‖ ^ 2) * heat (a i_1 + τ / 2) (‖z - x i_1‖ ^ 2))
  · rw [pow_two, sum_mul_sum]; /-> ⊢ ∑ i ∈ s, ∑ j ∈ s, … * (c j * heat (a j + τ / 2) (‖z - x j‖ ^ 2)) = … -/ exact sum_congr rfl fun _ _ => sum_congr rfl fun _ _ => by ring
  --> ⊢ … = ∑ i ∈ s, ∑ i_1 ∈ s, c i * c i_1 * (π * heat (a i + τ / 2 + (a i_1 + τ / 2)) (‖x i - x i_1‖ ^ 2))
  · simp only [mul_sum]; /-> ⊢ ∑ x_1 ∈ s, ∑ i ∈ s, π * (c x_1 * c i * heat (a x_1 + a i + τ) (‖x x_1 - x i‖ ^ 2)) = … -/ exact sum_congr rfl fun _ _ => sum_congr rfl fun _ _ => by rw [add_add_add_comm, add_halves]; /-> x✝³ : ι;  x✝² : x✝³ ∈ s;  x✝¹ : ι;  x✝ : x✝¹ ∈ s  ⊢ π * (c x✝³ * c x✝¹ * heat (a x✝³ + a x✝¹ + τ) (‖x x✝³ - x x✝¹‖ ^ 2)) = c x✝³ * c x✝¹ * (π * heat (a x✝³ + a x✝¹ + τ) (‖x x✝³ - x x✝¹‖ ^ 2)) -/ ring

lemma leg_eq (m L : ℕ) : leg m L = P L (cn m) := by
  induction L using Nat.strong_induction_on with | _ L ih => ?_
  --> ih : ∀ m_1 < L, leg m m_1 = P m_1 (cn m)
  rw [leg]; split_ifs with h
  --> h : L = 0  ⊢ 1 = P L (cn m)
  · simp [h]
  --> h : ¬L = 0  ⊢ ((2 * ↑L - 1) * cn m * leg m (L - 1) - (↑L - 1) * leg m (L - 2)) / ↑L = P L (cn m)
  · rw [P_step h, ih _ (by omega), ih _ (by omega)]
lemma taylor_eq (m L : ℕ) (x : ℝ) (K : ℕ) (h : L < K) :
    ∑ k ∈ range K, Numerics.taylor m L k * x ^ k = P L ((cn m + cn (m + 1)) / 2 + (cn (m + 1) - cn m) / 2 * x) := by
  induction L using Nat.strong_induction_on generalizing K with | _ L ih => ?_
  --> ih : ∀ m_1 < L, ∀ (K : ℕ), m_1 < K → ∑ k ∈ range K, taylor m m_1 k * x ^ k = P m_1 ((cn m + cn (m + 1)) / 2 + (cn (m + 1) - cn m) / 2 * x)
  rw [sum_congr rfl fun k _ => by rw [Numerics.taylor]]
  --> ⊢ ∑ k ∈ range K, (if L = 0 then if k = 0 then 1 else 0 else ((2 * ↑L - 1) * ((cn m + cn (m + 1)) / 2 * taylor m (L - 1) k + (cn (m + 1) - cn m) / 2 * if k = 0 then 0 else taylor m (L - 1) (k - 1)) - (↑L - 1) * taylor m (L - 2) k) / ↑L) * x ^ k = …
  by_cases z : L = 0
  --> z : L = 0
  · subst z; /-> ih : ∀ m_1 < 0, …;  h : 0 < K  ⊢ ∑ k ∈ range K, (if 0 = 0 then if k = 0 then 1 else 0 else ((2 * ↑0 - 1) * ((cn m + cn (m + 1)) / 2 * taylor m (0 - 1) k + (cn (m + 1) - cn m) / 2 * if k = 0 then 0 else taylor m (0 - 1) (k - 1)) - (↑0 - 1) * taylor m (0 - 2) k) / ↑0) * x ^ k = P 0 … -/ simp [h]
  --> z : ¬L = 0
  obtain ⟨K, rfl⟩ : ∃ k, K = k + 1 := ⟨K - 1, by omega⟩
  --> ⊢ ∑ k ∈ range (K + 1), … = …
  have e : ∑ k ∈ range (K + 1), (if k = 0 then 0 else Numerics.taylor m (L - 1) (k - 1)) * x ^ k = x * ∑ k ∈ range K, Numerics.taylor m (L - 1) k * x ^ k := by
    simp [sum_range_succ', mul_sum, pow_succ', mul_left_comm]
  rw [ih _ (by omega) _ (by omega)] at e
  --> e : … = x * P (L - 1) ((cn m + cn (m + 1)) / 2 + (cn (m + 1) - cn m) / 2 * x)
  rw [P_step z, mul_assoc, add_mul, mul_assoc _ x, ← e, ← ih (L - 1) (by omega) (K + 1) (by omega), ← ih (L - 2) (by omega) (K + 1) (by omega)]
  --> ⊢ … = ((2 * ↑L - 1) * ((cn m + cn (m + 1)) / 2 * ∑ k ∈ range (K + 1), taylor m (L - 1) k * x ^ k + (cn (m + 1) - cn m) / 2 * ∑ k ∈ range (K + 1), (if k = 0 then 0 else taylor m (L - 1) (k - 1)) * x ^ k) - (↑L - 1) * ∑ k ∈ range (K + 1), taylor m (L - 2) k * x ^ k) / ↑L
  simp only [if_neg z, mul_sum, ← sum_add_distrib, ← sum_sub_distrib, sum_div]; exact sum_congr rfl fun _ _ => by ring

lemma between {a b x : ℝ} (h1 : a ≤ x) (h2 : x ≤ b) : ∃ w : ℝ, 0 ≤ w ∧ 0 ≤ 1 - w ∧ x = (1 - w) * a + w * b := by
  obtain ⟨u, w, p, q, e, k⟩ := Icc_subset_segment ⟨h1, h2⟩
  exact ⟨w, q, by linarith, by rw [← k, ← e]; simp⟩

section
variable (F : Facts)
include F
lemma leg_interp {v : ℕ} (hv : v < nlev) {c : ℝ} (hc : |c| ≤ 1) : ∃ m < na v, ∃ w : ℝ, 0 ≤ w ∧ 0 ≤ 1 - w ∧ c = (1 - w) * cn (off v + m) + w * cn (off v + (m + 1)) ∧
    ∀ L < NL 0, |P L c - ((1 - w) * leg (off v + m) L + w * leg (off v + (m + 1)) L)| ≤ perr v L := by
  obtain ⟨n0, a, b, e⟩ := F.2.1 v hv
  --> n0 : 0 < na v;  a : cn (off v) ≤ -1;  b : 1 ≤ cn (off v + na v)
  --> e : ∀ m < na v, ∀ L < NL 0, (∑ k ∈ range (NL 0), if k < 2 then 0 else |taylor (off v + m) L k|) ≤ perr v L
  rw [abs_le] at hc
  --> hc : -1 ≤ c ∧ c ≤ 1
  obtain ⟨m, hm, p, q⟩ := crossing (fun m => m < na v ∧ cn (off v + m) ≤ c) (n := na v) ⟨n0, a.trans hc.1⟩ (by simp)
  --> m : ℕ;  hm : m < na v;  p : m < na v ∧ cn (off v + m) ≤ c
  --> q : ¬(m + 1 < na v ∧ cn (off v + (m + 1)) ≤ c)
  obtain ⟨w, w0, w1, k⟩ := between p.2 (b := cn (off v + (m + 1))) (by
    --> ⊢ c ≤ cn (off v + (m + 1))
    rcases not_and_or.1 q with q | q
    --> q : ¬m + 1 < na v
    · rw [show m + 1 = na v by omega]; /-> ⊢ c ≤ cn (off v + na v) -/ exact hc.2.trans b
    --> q : ¬cn (off v + (m + 1)) ≤ c
    · exact (not_le.1 q).le)
  --> w : ℝ;  w0 : 0 ≤ w;  w1 : 0 ≤ 1 - w;  k : c = (1 - w) * cn (off v + m) + w * cn (off v + (m + 1))
  refine ⟨m, hm, w, w0, w1, k, fun L hL => le_trans ?_ (e m hm L hL)⟩
  --> L : ℕ;  hL : L < NL 0  ⊢ … ≤ ∑ k ∈ range (NL 0), if k < 2 then 0 else |taylor (off v + m) L k|
  have T x y (h : y = (cn (off v + m) + cn (off v + m + 1)) / 2 + (cn (off v + m + 1) - cn (off v + m)) / 2 * x) : P L y = _ :=
    (congrArg _ h).trans (taylor_eq (off v + m) L x _ hL).symm
  --> T : ∀ (x y : ℝ), y = (cn (off v + m) + cn (off v + m + 1)) / 2 + (cn (off v + m + 1) - cn (off v + m)) / 2 * x → P L y = ∑ k ∈ range (NL 0), taylor (off v + m) L k * x ^ k
  rw [← add_assoc] at k ⊢
  --> k : c = (1 - w) * cn (off v + m) + w * cn (off v + m + 1)
  --> ⊢ |P L c - ((1 - w) * leg (off v + m) L + w * leg (off v + m + 1) L)| ≤ …
  rw [leg_eq, leg_eq, T (2 * w - 1) c (by rw [k]; ring), T (-1) (cn (off v + m)) (by ring), T 1 (cn (off v + m + 1)) (by ring), mul_sum, mul_sum, ← sum_add_distrib, ← sum_sub_distrib]
  --> ⊢ |∑ x ∈ range (NL 0), (taylor (off v + m) L x * (2 * w - 1) ^ x - ((1 - w) * (taylor (off v + m) L x * (-1) ^ x) + w * (taylor (off v + m) L x * 1 ^ x)))| ≤ …
  refine (abs_sum_le_sum_abs _ _).trans (sum_le_sum fun j _ => ?_)
  --> j : ℕ;  x✝ : j ∈ range (NL 0)
  --> ⊢ |taylor (off v + m) L j * (2 * w - 1) ^ j - ((1 - w) * (taylor (off v + m) L j * (-1) ^ j) + w * (taylor (off v + m) L j * 1 ^ j))| ≤ if j < 2 then 0 else |taylor (off v + m) L j|
  split_ifs with h
  --> h : j < 2
  --> ⊢ |taylor (off v + m) L j * (2 * w - 1) ^ j - ((1 - w) * (taylor (off v + m) L j * (-1) ^ j) + w * (taylor (off v + m) L j * 1 ^ j))| ≤ 0
  · interval_cases j <;> exact le_of_eq (abs_eq_zero.2 (by ring))
  --> h : ¬j < 2  ⊢ … ≤ |taylor (off v + m) L j|
  rw [show ∀ t a b c : ℝ, t * a - ((1 - w) * (t * b) + w * (t * c)) = t * (a - (1 - w) * b - w * c) by intros; ring, abs_mul]
  --> ⊢ |taylor (off v + m) L j| * |(2 * w - 1) ^ j - (1 - w) * (-1) ^ j - w * 1 ^ j| ≤ |taylor (off v + m) L j|
  refine mul_le_of_le_one_right (abs_nonneg _) ?_
  --> ⊢ |(2 * w - 1) ^ j - (1 - w) * (-1) ^ j - w * 1 ^ j| ≤ 1
  have u (i : ℕ) : ((2 * w - 1) ^ 2) ^ i ≤ 1 := pow_le_one₀ (sq_nonneg _) (by nlinarith)
  have z (i : ℕ) : 0 ≤ ((2 * w - 1) ^ 2) ^ i := by positivity
  obtain ⟨i, rfl | rfl⟩ := j.even_or_odd'
  --> i : ℕ;  x✝ : 2 * i ∈ range (NL 0);  h : ¬2 * i < 2
  --> ⊢ |(2 * w - 1) ^ (2 * i) - (1 - w) * (-1) ^ (2 * i) - w * 1 ^ (2 * i)| ≤ 1
  all_goals simp only [pow_succ _ (2 * i), pow_mul, neg_one_sq, one_pow]; rw [abs_le]; constructor <;> nlinarith [u i, z i]

variable {t : ℕ} (ht : t < 2)
include ht
lemma pair_cell {i j : ℕ} (hi : i < nk t) (hj : j ≤ i) {p q c x y : ℝ} (p0 : 0 ≤ p) (p1 : 0 ≤ 1 - p) (q0 : 0 ≤ q) (q1 : 0 ≤ 1 - q) (hc : |c| ≤ 1)
    (hx : x = (1 - p) * rk t i + p * rk t (i + 1)) (hy : y = (1 - q) * rk t j + q * rk t (j + 1)) (hD : 0 < x ^ 2 + y ^ 2 - 2 * x * y * c) :
    ∑ L ∈ range (NL t), (2 * L + 1) * (∑ k ∈ range (NF t), ((1 - p) * fk t L k i + p * fk t L k (i + 1)) * ((1 - q) * fk t L k j + q * fk t L k (j + 1))) * P L c ≤
    rest (x ^ 2 + y ^ 2 - 2 * x * y * c) := by
  obtain ⟨-, nl, ok⟩ := F.2.2.2.1 t ht
  --> nl : NL t ≤ NL 0;  ok : ∀ i < nk t, ∀ j < i + 1, lev t i j < nlev ∧ pair_ok t i j (lev t i j) = 1
  obtain ⟨hv, ok⟩ := ok i hi j (by omega)
  --> hv : lev t i j < nlev;  ok : pair_ok t i j (lev t i j) = 1
  obtain ⟨m, hm, w, w0, w1, e, er⟩ := leg_interp F hv hc
  --> m : ℕ;  hm : m < na (lev t i j);  w : ℝ;  w0 : 0 ≤ w;  w1 : 0 ≤ 1 - w
  --> e : c = (1 - w) * cn (off (lev t i j) + m) + w * cn (off (lev t i j) + (m + 1))
  --> er : ∀ L < NL 0, |P L c - ((1 - w) * leg (off (lev t i j) + m) L + w * leg (off (lev t i j) + (m + 1)) L)| ≤ perr (lev t i j) L
  generalize lev t i j = v at ok hm e er
  --> v : ℕ;  ok : pair_ok t i j v = 1;  hm : m < na v
  --> e : c = (1 - w) * cn (off v + m) + w * cn (off v + (m + 1))
  --> er : ∀ L < NL 0, |P L c - ((1 - w) * leg (off v + m) L + w * leg (off v + (m + 1)) L)| ≤ perr v L
  let K (a b L : ℕ) := (2 * (L : ℝ) + 1) * ∑ k ∈ range (NF t), fk t L k (i + a) * fk t L k (j + b)
  obtain ⟨T, hT⟩ : ∃ T, ∀ a < 2, ∀ b < 2, ∀ d < 2, ∑ L ∈ range (NL t), K a b L * leg (off v + (m + d)) L + ∑ L ∈ range (NL t), |K a b L| * perr v L ≤
      tanV T - tanS T * (rk t (i + a) ^ 2 + rk t (j + b) ^ 2 - 2 * rk t (i + a) * rk t (j + b) * cn (off v + (m + d))) := by
    unfold pair_ok at ok
    exact ⟨_, (Ne.ite_eq_left_iff one_ne_zero).1 ok m hm⟩
  have C a (ha : a < 2) b (hb : b < 2) : ∑ L ∈ range (NL t), K a b L * P L c ≤ tanV T - tanS T * (rk t (i + a) ^ 2 + rk t (j + b) ^ 2 - 2 * rk t (i + a) * rk t (j + b) * c) := by
    have := sum_le_sum fun L (hL : L ∈ range (NL t)) => (le_abs_self _).trans ((abs_mul (K a b L) _).le.trans (mul_le_mul_of_nonneg_left (er L ((mem_range.1 hL).trans_le nl)) (abs_nonneg _)))
    --> this : ∑ i ∈ range (NL t), K a b i * (P i c - ((1 - w) * leg (off v + m) i + w * leg (off v + (m + 1)) i)) ≤ ∑ i ∈ range (NL t), |K a b i| * perr v i
    simp only [mul_sub (K _ _ _), mul_add (K _ _ _), sum_sub_distrib, sum_add_distrib, mul_left_comm (K _ _ _), ← mul_sum] at this
    --> this : ∑ x ∈ range (NL t), K a b x * P x c - ((1 - w) * ∑ i ∈ range (NL t), K a b i * leg (off v + m) i + w * ∑ i ∈ range (NL t), K a b i * leg (off v + (m + 1)) i) ≤ …
    have h0 := hT a ha b hb 0 two_pos; rw [add_zero] at h0
    --> h0 : ∑ L ∈ range (NL t), K a b L * leg (off v + m) L + ∑ L ∈ range (NL t), |K a b L| * perr v L ≤ tanV T - tanS T * (rk t (i + a) ^ 2 + rk t (j + b) ^ 2 - 2 * rk t (i + a) * rk t (j + b) * cn (off v + m))
    linear_combination this + (1 - w) * h0 + w * hT a ha b hb 1 one_lt_two - 2 * tanS T * rk t (i + a) * rk t (j + b) * e
  obtain ⟨s, tg⟩ := rest_tangent F.2.2.1 T
  --> s : 0 ≤ tanS T;  tg : ∀ (D : ℝ), 0 < D → tanV T - tanS T * D ≤ rest D
  refine le_trans ?_ (tg _ hD)
  --> ⊢ … ≤ tanV T - tanS T * (x ^ 2 + y ^ 2 - 2 * x * y * c)
  have b := add_le_add (add_le_add (mul_le_mul_of_nonneg_left (C 0 two_pos 0 two_pos) (mul_nonneg p1 q1)) (mul_le_mul_of_nonneg_left (C 0 two_pos 1 one_lt_two) (mul_nonneg p1 q0)))
    (add_le_add (mul_le_mul_of_nonneg_left (C 1 one_lt_two 0 two_pos) (mul_nonneg p0 q1)) (mul_le_mul_of_nonneg_left (C 1 one_lt_two 1 one_lt_two) (mul_nonneg p0 q0)))
  refine le_trans (le_of_eq ?_) (b.trans ?_)
  --> ⊢ … = (1 - p) * (1 - q) * ∑ L ∈ range (NL t), K 0 0 L * P L c + (1 - p) * q * ∑ L ∈ range (NL t), K 0 1 L * P L c + (p * (1 - q) * ∑ L ∈ range (NL t), K 1 0 L * P L c + p * q * ∑ L ∈ range (NL t), K 1 1 L * P L c)
  · simp only [K, mul_sum, sum_mul, ← sum_add_distrib, add_zero]; exact sum_congr rfl fun _ _ => sum_congr rfl fun _ _ => by ring
  · have : 0 ≤ tanS T * (p * (1 - p) * (rk t i - rk t (i + 1)) ^ 2 + q * (1 - q) * (rk t j - rk t (j + 1)) ^ 2) := by positivity
    rw [hx, hy, add_zero, add_zero]; linear_combination this

lemma feat_interp (x : ℝ) : (∀ L k, rad t (feat t L k) x = 0) ∨ 0 < x ∧ ∃ i < nk t, ∃ p : ℝ, 0 ≤ p ∧ 0 ≤ 1 - p ∧ x = (1 - p) * rk t i + p * rk t (i + 1) ∧
    ∀ L k, rad t (feat t L k) x = (1 - p) * fk t L k i + p * fk t L k (i + 1) := by
  rcases where_is t x with k | ⟨i, hi, k⟩
  --> k : x ≤ r t 0 ∨ r t (n t) < x
  · exact .inl fun _ _ => rad_out F ht k _
  --> i : ℕ;  hi : i < n t;  k : x ∈ Set.Ioc (r t i) (r t (i + 1))
  by_cases h : nk t ≤ par t i
  --> h : nk t ≤ par t i
  · exact .inl fun _ _ => by simp [rad_cell F ht hi k, feat, h]
  --> h : ¬nk t ≤ par t i
  obtain ⟨a, b⟩ := (F.2.2.2.2.1 t ht i hi).resolve_left h
  --> a : rk t (par t i) ≤ r t i;  b : r t (i + 1) ≤ rk t (par t i + 1)
  obtain ⟨p, p0, p1, e⟩ := between (a.trans k.1.le) (k.2.trans b)
  --> p : ℝ;  p0 : 0 ≤ p;  p1 : 0 ≤ 1 - p;  e : x = (1 - p) * rk t (par t i) + p * rk t (par t i + 1)
  refine .inr ⟨(r_pos F ht hi.le).trans k.1, _, not_le.1 h, p, p0, p1, e, fun L j => ?_⟩
  --> L j : ℕ  ⊢ rad t (feat t L j) x = (1 - p) * fk t L j (par t i) + p * fk t L j (par t i + 1)
  have : 0 < rk t (par t i + 1) - rk t (par t i) := by linarith [k.1, k.2]
  simp only [rad_cell F ht hi k, feat, if_neg h, if_true, one_ne_zero, if_false]; rw [e]; field_simp; /-> ⊢ fk t L j (par t i) * (rk t (par t i + 1) - rk t (par t i)) + (mid t i - rk t (par t i)) * (fk t L j (par t i + 1) - fk t L j (par t i)) + ((rk t (par t i + 1) - rk t (par t i)) * 0 + (fk t L j (par t i + 1) - fk t L j (par t i))) * (rk t (par t i) * (1 - p) + rk t (par t i + 1) * p - mid t i) = (rk t (par t i + 1) - rk t (par t i)) * (fk t L j (par t i) * (1 - p) + fk t L j (par t i + 1) * p) -/ ring

/-- An atom's kernel is below the short-range rest of the repulsion. -/
theorem kernel_below {x y : Space} (h : x ≠ y) :
    ∑ α ∈ II (NL t), ∑ k ∈ range (NF t), (mulF t (feat t α.1 k) α).1 x * (mulF t (feat t α.1 k) α).1 y ≤ rest (‖x - y‖ ^ 2) := by
  have D : 0 < ‖x - y‖ ^ 2 := pow_pos (norm_sub_pos_iff.2 h) 2
  simp only [mulF]
  --> ⊢ ∑ α ∈ II (NL t), ∑ k ∈ range (NF t), Y α (‖x‖⁻¹ • x) * rad t (feat t α.fst k) ‖x‖ * (Y α (‖y‖⁻¹ • y) * rad t (feat t α.fst k) ‖y‖) ≤ rest (‖x - y‖ ^ 2)
  rcases feat_interp F ht ‖x‖ with z | ⟨x0, i, hi, p, p0, p1, ex, fx⟩
  --> z : ∀ (L k : ℕ), rad t (feat t L k) ‖x‖ = 0
  · simpa [z] using rest_nonneg F.2.2.1 D
  --> x0 : 0 < ‖x‖;  i : ℕ;  hi : i < nk t;  p : ℝ;  p0 : 0 ≤ p;  p1 : 0 ≤ 1 - p
  --> ex : ‖x‖ = (1 - p) * rk t i + p * rk t (i + 1)
  --> fx : ∀ (L k : ℕ), rad t (feat t L k) ‖x‖ = (1 - p) * fk t L k i + p * fk t L k (i + 1)
  rcases feat_interp F ht ‖y‖ with z | ⟨y0, j, hj, q, q0, q1, ey, fy⟩
  --> z : ∀ (L k : ℕ), rad t (feat t L k) ‖y‖ = 0
  · simpa [z] using rest_nonneg F.2.2.1 D
  --> y0 : 0 < ‖y‖;  j : ℕ;  hj : j < nk t;  q : ℝ;  q0 : 0 ≤ q;  q1 : 0 ≤ 1 - q
  --> ey : ‖y‖ = (1 - q) * rk t j + q * rk t (j + 1)
  --> fy : ∀ (L k : ℕ), rad t (feat t L k) ‖y‖ = (1 - q) * fk t L k j + q * fk t L k (j + 1)
  have hc : |⟪‖x‖⁻¹ • x, ‖y‖⁻¹ • y⟫| ≤ 1 := (abs_real_inner_le_norm _ _).trans (by rw [unit_norm x0, unit_norm y0, one_mul])
  have e : ‖x - y‖ ^ 2 = ‖x‖ ^ 2 + ‖y‖ ^ 2 - 2 * ‖x‖ * ‖y‖ * ⟪‖x‖⁻¹ • x, ‖y‖⁻¹ • y⟫ := by
    rw [norm_sub_sq_real, real_inner_smul_left, real_inner_smul_right]; field_simp; /-> ⊢ ‖x‖ ^ 2 - 2 * ⟪x, y⟫ + ‖y‖ ^ 2 = ‖x‖ ^ 2 + ‖y‖ ^ 2 - 2 * ⟪x, y⟫ -/ ring
  refine le_trans (le_of_eq ?_) ((Y_sum (NL t) (fun L => ∑ k ∈ range (NF t), rad t (feat t L k) ‖x‖ * rad t (feat t L k) ‖y‖) (unit_norm x0) (unit_norm y0)).le.trans ?_)
  --> ⊢ … = ∑ a ∈ II (NL t), (∑ k ∈ range (NF t), rad t (feat t a.fst k) ‖x‖ * rad t (feat t a.fst k) ‖y‖) * (Y a (‖x‖⁻¹ • x) * Y a (‖y‖⁻¹ • y))
  · simp only [sum_mul]; /-> ⊢ … = ∑ x_1 ∈ II (NL t), ∑ i ∈ range (NF t), rad t (feat t x_1.fst i) ‖x‖ * rad t (feat t x_1.fst i) ‖y‖ * (Y x_1 (‖x‖⁻¹ • x) * Y x_1 (‖y‖⁻¹ • y)) -/ exact sum_congr rfl fun _ _ => sum_congr rfl fun _ _ => by ring
  --> ⊢ ∑ l ∈ range (NL t), ((2 * ↑l + 1) * ∑ k ∈ range (NF t), rad t (feat t l k) ‖x‖ * rad t (feat t l k) ‖y‖) * P l ⟪‖x‖⁻¹ • x, ‖y‖⁻¹ • y⟫ ≤ rest (‖x - y‖ ^ 2)
  rcases le_total j i with k | k
  --> k : j ≤ i
  · simp only [fx, fy]; rw [e] at D ⊢; /-> D : 0 < ‖x‖ ^ 2 + ‖y‖ ^ 2 - 2 * ‖x‖ * ‖y‖ * ⟪‖x‖⁻¹ • x, ‖y‖⁻¹ • y⟫  ⊢ ∑ x_1 ∈ range (NL t), ((2 * ↑x_1 + 1) * ∑ x ∈ range (NF t), ((1 - p) * fk t x_1 x i + p * fk t x_1 x (i + 1)) * ((1 - q) * fk t x_1 x j + q * fk t x_1 x (j + 1))) * P x_1 ⟪‖x‖⁻¹ • x, ‖y‖⁻¹ • y⟫ ≤ rest (‖x‖ ^ 2 + ‖y‖ ^ 2 - 2 * ‖x‖ * ‖y‖ * ⟪‖x‖⁻¹ • x, ‖y‖⁻¹ • y⟫) -/ exact pair_cell F ht hi k p0 p1 q0 q1 hc ex ey D
  --> k : i ≤ j
  · simp only [mul_comm (rad _ _ ‖x‖)]; simp only [fx, fy]
    --> ⊢ ∑ x_1 ∈ range (NL t), ((2 * ↑x_1 + 1) * ∑ x ∈ range (NF t), ((1 - q) * fk t x_1 x j + q * fk t x_1 x (j + 1)) * ((1 - p) * fk t x_1 x i + p * fk t x_1 x (i + 1))) * P x_1 ⟪‖x‖⁻¹ • x, ‖y‖⁻¹ • y⟫ ≤ rest (‖x - y‖ ^ 2)
    rw [e, add_comm (‖x‖ ^ 2), mul_right_comm 2 ‖x‖] at D ⊢; /-> D : 0 < ‖y‖ ^ 2 + ‖x‖ ^ 2 - 2 * ‖y‖ * ‖x‖ * ⟪‖x‖⁻¹ • x, ‖y‖⁻¹ • y⟫  ⊢ … ≤ rest (‖y‖ ^ 2 + ‖x‖ ^ 2 - 2 * ‖y‖ * ‖x‖ * ⟪‖x‖⁻¹ • x, ‖y‖⁻¹ • y⟫) -/ exact pair_cell F ht hj k q0 q1 p0 p1 hc ey ex D
end

end SC
end

/-! ## The partition of unity, which puts three atoms below the molecule -/
noncomputable section
namespace SC
open MeasureTheory Finset Numerics Real
open scoped RealInnerProductSpace

def zpt (z : ℝ) : Space := !₂[0, 0, z]
def pos : Fin 3 → Space := ![zpt 0, zpt B, zpt (-B)]
def ty : Fin 3 → ℕ := ![0, 1, 1]
lemma ty_lt (A) : ty A < 2 := by fin_cases A <;> simp [ty]
lemma zdist (y : Space) (z : ℝ) : ‖y - zpt z‖ ^ 2 = y 0 ^ 2 + y 1 ^ 2 + (y 2 - z) ^ 2 := by simp [norm3, zpt]
lemma zz (a b : ℝ) : ‖zpt a - zpt b‖ = |a - b| := by rw [← sq_eq_sq₀ (norm_nonneg _) (abs_nonneg _), zdist]; simp [zpt]
def turn (z : ℝ) (y : Space) : ℝ := angle (‖y - zpt z‖ ^ 2)
def chi : Fin 3 → Space → ℝ := ![fun y => sin (turn B y) * sin (turn (-B) y), fun y => cos (turn B y), fun y => sin (turn B y) * cos (turn (-B) y)]
lemma chi_sum (y) : ∑ A, chi A y ^ 2 = 1 := by simp [Fin.sum_univ_three, chi, mul_pow, cos_sq']; /-> ⊢ sin (turn B y) ^ 2 * sin (turn (-B) y) ^ 2 + (1 - sin (turn B y) ^ 2) + sin (turn B y) ^ 2 * (1 - sin (turn (-B) y) ^ 2) = 1 -/ ring
/-- The part of a wave function that belongs to atom `A`, about its nucleus. -/
def loc (A : Fin 3) (u : Space → ℝ) (x : Space) : ℝ := chi A (x + pos A) * u (x + pos A)
def cloud (z : ℝ) (y : Space) : ℝ := ∑ k ∈ range ng, gq k * smear (s0 + gvar k) (‖y - zpt (gpos k * z)‖ ^ 2)
def Wmol (y : Space) : ℝ := cloud B y + cloud (-B) y - mu - ∑ A, Z (ty A) / ‖y - pos A‖
def angle' (D : ℝ) : ℝ := π / 2 * ∑ k ∈ range nstep, stepw k * (4 * max (min ((D - step0 k) / stepd k) (1 - (D - step0 k) / stepd k)) 0 / stepd k)
def imsF (D : ℝ) : ℝ := 2 * D * angle' D ^ 2

lemma ramp_deriv (x : ℝ) : HasDerivAt ramp (4 * max (min x (1 - x)) 0) x := by
  have d (x : ℝ) : HasDerivAt (fun x => max x 0 ^ 2) (2 * max x 0) x := by
    refine hasDerivAt_of_hasDerivAt_of_ne' (x := 0) (g := fun x : ℝ => 2 * max x 0) (fun y h => ?_) (by fun_prop) (by fun_prop) x
    --> y : ℝ;  h : y ≠ 0  ⊢ HasDerivAt (fun x => max x 0 ^ 2) (2 * max y 0) y
    rcases lt_or_gt_of_ne h with h | h
    --> h : y < 0
    · exact ((hasDerivAt_const y (0:ℝ)).congr_of_eventuallyEq ((eventually_lt_nhds h).mono fun z hz => by simp [hz.le])).congr_deriv (by simp [h.le])
    --> h : 0 < y
    · exact ((hasDerivAt_pow 2 y).congr_of_eventuallyEq ((eventually_gt_nhds h).mono fun z hz => by simp [hz.le])).congr_deriv (by simp [h.le])
  refine ((((d x).const_mul 2).fun_sub (((d _).comp_sub_const x (1 / 2)).const_mul 4)).fun_add (((d _).comp_sub_const x 1).const_mul 2)).congr_deriv ?_
  --> ⊢ 2 * (2 * max x 0) - 4 * (2 * max (x - 1 / 2) 0) + 2 * (2 * max (x - 1) 0) = 4 * max (min x (1 - x)) 0
  simp only [max_def, min_def]; /-> ⊢ 2 * (2 * if x ≤ 0 then 0 else x) - 4 * (2 * if x - 1 / 2 ≤ 0 then 0 else x - 1 / 2) + 2 * (2 * if x - 1 ≤ 0 then 0 else x - 1) = 4 * if (if x ≤ 1 - x then x else 1 - x) ≤ 0 then 0 else if x ≤ 1 - x then x else 1 - x -/ split_ifs <;> linarith
lemma ramp_mono : Monotone ramp := monotone_of_hasDerivAt_nonneg ramp_deriv fun x => by simp
lemma ramp_low {x : ℝ} (h : x ≤ 0) : ramp x = 0 := by rw [ramp, max_eq_right, max_eq_right, max_eq_right] <;> linarith
lemma ramp_high {x : ℝ} (h : 1 ≤ x) : ramp x = 1 := by rw [ramp, max_eq_left, max_eq_left, max_eq_left] <;> linarith
lemma angle_deriv (D : ℝ) : HasDerivAt angle (angle' D) D :=
  (HasDerivAt.fun_sum fun k _ => (((ramp_deriv _).comp D (((hasDerivAt_id' D).sub_const _).div_const _)).congr_deriv (mul_one_div _ _)).const_mul _).const_mul _
@[fun_prop] lemma turn_diff (z) : ContDiff ℝ 1 (turn z) := by
  refine ContDiff.comp (g := angle) (contDiff_one_iff_deriv.2 ⟨fun D => (angle_deriv D).differentiableAt, ?_⟩) (.norm_sq ℝ (by fun_prop))
  --> ⊢ Continuous (deriv angle)
  rw [funext fun D => (angle_deriv D).deriv]; unfold angle'; /-> ⊢ Continuous fun D => π / 2 * ∑ k ∈ range nstep, stepw k * (4 * max (min ((D - step0 k) / stepd k) (1 - (D - step0 k) / stepd k)) 0 / stepd k) -/ fun_prop
@[fun_prop] lemma chi_diff (A) : ContDiff ℝ 1 (chi A) := by fin_cases A <;> simp [chi] <;> fun_prop
@[fun_prop] lemma chi_cont (A) : Continuous (chi A) := (chi_diff A).continuous
lemma Good.loc {u} (h : Good u) (A) : Good (loc A u) :=
  ⟨((chi_diff A).mul h.diff).comp (by fun_prop), (h.supp.mul_left (f := chi A)).comp_homeomorph (.addRight (pos A))⟩
@[fun_prop] lemma cloud_cont (z) : Continuous (cloud z) := by
  have : Continuous (boys 0) := intervalIntegral.continuous_parametric_intervalIntegral_of_continuous' (by unfold Function.uncurry; fun_prop) _ _
  unfold cloud smear; /-> ⊢ Continuous fun y => ∑ k ∈ range ng, gq k * (2 / √π / √(s0 + gvar k) * boys 0 (‖y - zpt (gpos k * z)‖ ^ 2 / (s0 + gvar k))) -/ fun_prop

lemma ims_point {u} (h : Good u) (y : Space) :
    ∑ A, grad2 (fun y => chi A y * u y) y / 2 ≤ grad2 u y / 2 + (imsF (‖y - zpt B‖ ^ 2) + imsF (‖y - zpt (-B)‖ ^ 2)) * u y ^ 2 := by
  have T z : ∃ L : Space →L[ℝ] ℝ, HasFDerivAt (turn z) L y ∧ imsF (‖y - zpt z‖ ^ 2) = ∑ k, L (ee k) ^ 2 / 2 := by
    refine ⟨_, (angle_deriv _).comp_hasFDerivAt y ((hasFDerivAt_id y).sub_const (zpt z)).norm_sq, ?_⟩
    --> ⊢ imsF (‖y - zpt z‖ ^ 2) = ∑ k, (angle' (‖y - zpt z‖ ^ 2) • 2 • (innerSL ℝ) (id y - zpt z) ∘SL ContinuousLinearMap.id ℝ Space) (ee k) ^ 2 / 2
    simp only [imsF, id]; generalize angle' _ = a; generalize y - zpt z = w
    --> a : ℝ;  w : Space
    --> ⊢ 2 * ‖w‖ ^ 2 * a ^ 2 = ∑ x, (a • 2 • (innerSL ℝ) w ∘SL ContinuousLinearMap.id ℝ Space) (ee x) ^ 2 / 2
    simp [Fin.sum_univ_three, norm3, dot3, ee]; /-> ⊢ 2 * (w.ofLp 0 ^ 2 + w.ofLp 1 ^ 2 + w.ofLp 2 ^ 2) * a ^ 2 = (a * (2 * w.ofLp 0)) ^ 2 / 2 + (a * (2 * w.ofLp 1)) ^ 2 / 2 + (a * (2 * w.ofLp 2)) ^ 2 / 2 -/ ring
  obtain ⟨L, a, e1⟩ := T B; obtain ⟨M, b, e2⟩ := T (-B)
  --> L : Space →L[ℝ] ℝ;  a : HasFDerivAt (turn B) L y;  e1 : imsF (‖y - zpt B‖ ^ 2) = ∑ k, L (ee k) ^ 2 / 2
  --> M : Space →L[ℝ] ℝ;  b : HasFDerivAt (turn (-B)) M y
  --> e2 : imsF (‖y - zpt (-B)‖ ^ 2) = ∑ k, M (ee k) ^ 2 / 2
  have d := (h.diff.differentiable one_ne_zero y).hasFDerivAt
  --> d : HasFDerivAt u (fderiv ℝ u y) y
  rw [Fin.sum_univ_three, e1, e2]; simp only [grad2, chi, Matrix.cons_val]
  --> ⊢ (∑ k, (fderiv ℝ (fun y => sin (turn B y) * sin (turn (-B) y) * u y) y) (ee k) ^ 2) / 2 + (∑ k, (fderiv ℝ (fun y => cos (turn B y) * u y) y) (ee k) ^ 2) / 2 + (∑ k, (fderiv ℝ (fun y => sin (turn B y) * cos (turn (-B) y) * u y) y) (ee k) ^ 2) / 2 ≤ (∑ k, (fderiv ℝ u y) (ee k) ^ 2) / 2 + (∑ k, L (ee k) ^ 2 / 2 + ∑ k, M (ee k) ^ 2 / 2) * u y ^ 2
  rw [((a.sin.fun_mul b.sin).fun_mul d).fderiv, (a.cos.fun_mul d).fderiv, ((a.sin.fun_mul b.cos).fun_mul d).fderiv]
  simp only [sum_div, ← sum_add_distrib, sum_mul]; refine sum_le_sum fun k _ => ?_
  --> k : Fin 3;  x✝ : k ∈ univ  ⊢ (long)
  simp only [ContinuousLinearMap.add_apply, ContinuousLinearMap.smul_apply, smul_eq_mul]
  linear_combination ((sin (turn B y) * fderiv ℝ u y (ee k) + u y * cos (turn B y) * L (ee k)) ^ 2 + (u y * sin (turn B y) * M (ee k)) ^ 2) / 2 * sin_sq_add_cos_sq (turn (-B) y) +
    (fderiv ℝ u y (ee k) ^ 2 + (u y * L (ee k)) ^ 2 + (u y * M (ee k)) ^ 2) / 2 * sin_sq_add_cos_sq (turn B y) + sq_nonneg (u y * cos (turn B y) * M (ee k)) / 2

section
variable (F : Facts)
include F
lemma B_gt : r 0 0 < B := F.2.2.2.2.2.2.2.2.2.2.2.2.2.1.1
lemma B_pos : 0 < B := (r_pos F two_pos (Nat.zero_le _)).trans (B_gt F)
lemma angle_low {D} (h : D ≤ r 1 0 ^ 2) : angle D = 0 := by
  rw [angle, sum_eq_zero fun k hk => ?_, mul_zero]
  --> k : ℕ;  hk : k ∈ range nstep  ⊢ stepw k * ramp ((D - step0 k) / stepd k) = 0
  obtain ⟨-, a, b, -⟩ := F.2.2.2.2.2.2.2.2.2.2.2.1.1 k (mem_range.1 hk)
  --> a : 0 < stepd k;  b : r 1 0 ^ 2 ≤ step0 k
  rw [ramp_low (div_nonpos_of_nonpos_of_nonneg (by linarith) a.le), mul_zero]
lemma angle_high {D} (h : (B - r 0 0) ^ 2 ≤ D) : angle D = π / 2 := by
  rw [angle, sum_congr rfl (g := stepw) fun k hk => ?_, F.2.2.2.2.2.2.2.2.2.2.2.1.2, mul_one]
  --> k : ℕ;  hk : k ∈ range nstep  ⊢ stepw k * ramp ((D - step0 k) / stepd k) = stepw k
  obtain ⟨-, a, -, b⟩ := F.2.2.2.2.2.2.2.2.2.2.2.1.1 k (mem_range.1 hk)
  --> a : 0 < stepd k;  b : step0 k + stepd k ≤ (B - r 0 0) ^ 2
  rw [ramp_high ((one_le_div a).2 (by linarith)), mul_one]
lemma share_mono {D D'} (h : D ≤ D') : sin (angle D) ^ 2 ≤ sin (angle D') ^ 2 := by
  have m {D D'} (h : D ≤ D') : angle D ≤ angle D' := mul_le_mul_of_nonneg_left (sum_le_sum fun k hk => by
    --> h✝ : D✝ ≤ D'✝;  k : ℕ;  hk : k ∈ range nstep
    --> ⊢ stepw k * ramp ((D - step0 k) / stepd k) ≤ stepw k * ramp ((D' - step0 k) / stepd k)
    obtain ⟨w, a, -⟩ := F.2.2.2.2.2.2.2.2.2.2.2.1.1 k (mem_range.1 hk)
    --> w : 0 ≤ stepw k;  a : 0 < stepd k
    exact mul_le_mul_of_nonneg_left (ramp_mono (by gcongr)) w) (by positivity)
  have a := (angle_low F (min_le_right D _)).ge.trans (m (min_le_left _ _))
  --> a : 0 ≤ angle D
  have b := (m (le_max_left _ _)).trans (angle_high F (le_max_right D' _)).le
  --> b : angle D' ≤ π / 2
  exact pow_le_pow_left₀ (sin_nonneg_of_nonneg_of_le_pi a (by linarith [m h])) (sin_le_sin_of_le_of_le_pi_div_two (by linarith [pi_pos]) b (m h)) 2
lemma find_cell {t} (ht : t < 2) {x : ℝ} (a : 0 ≤ x) (b : x ≤ r t (n t)) :
    ∃ i < nc t, 0 ≤ lo t i ∧ lo t i ≤ x ∧ x ≤ rc t (i + 1) ∧ nuF t x ≤ numax t i ∧ (x ≤ r t 0 ∨ Z t / x ≤ Z t / rc t i) := by
  obtain ⟨n0, p0, z, c0, c1, cl, c⟩ := F.2.2.2.2.2.2.2.2.2.2.2.2.2.2.2.2.1 t ht
  --> n0 : 0 < nc t;  p0 : pc t 0 = 0;  z : nu1 t 0 = 0;  c0 : rc t 0 ≤ r t 0;  c1 : r t 0 ≤ rc t 1
  --> cl : r t (n t) ≤ rc t (nc t)
  --> c : ∀ i < nc t, pc t i < n t ∧ r t (pc t i) ≤ rc t i ∧ rc t (i + 1) ≤ r t (pc t i + 1)
  rcases le_or_gt x (r t 0) with k | k
  --> k : x ≤ r t 0
  · exact ⟨0, n0, by simp [lo], by simpa [lo], k.trans c1, by simp [numax, p0, z, nuF, k], .inl k⟩
  --> k : r t 0 < x
  obtain ⟨i, hi, k1, k2⟩ := crossing (fun i => rc t i < x) (c0.trans_lt k) (b.trans cl).not_gt
  --> i : ℕ;  hi : i < nc t;  k1 : rc t i < x;  k2 : ¬rc t (i + 1) < x
  obtain ⟨hp, d1, d2⟩ := c i hi
  --> hp : pc t i < n t;  d1 : r t (pc t i) ≤ rc t i;  d2 : rc t (i + 1) ≤ r t (pc t i + 1)
  have p := (r_pos F ht hp.le).trans_le d1
  --> p : 0 < rc t i
  refine ⟨i, hi, ?_, ?_, not_lt.1 k2, (nuF_cell F ht hp ⟨d1.trans_lt k1, (not_lt.1 k2).trans d2⟩).le.trans (add_le_add le_rfl (le_max_iff.2
    ((le_total (nu1 t (pc t i)) 0).imp (mul_le_mul_of_nonpos_left (sub_le_sub_right k1.le _)) (mul_le_mul_of_nonneg_left (sub_le_sub_right (not_lt.1 k2) _))))),
    .inr (div_le_div_of_nonneg_left (F.2.2.2.2.2.2.2.1 t ht).1.le p k1.le)⟩ <;> unfold lo <;> split_ifs <;> linarith

lemma half_space {z : ℝ} (hz : |z| = B) (y : Space) (h : ‖y - zpt z‖ ≤ ‖y - zpt (-z)‖) : turn (-z) y = π / 2 ∧ imsF (‖y - zpt (-z)‖ ^ 2) = 0 ∧
    imsF (‖y - zpt z‖ ^ 2) + sin (turn z y) ^ 2 * (8 / ‖y - zpt z‖ + nuF 0 ‖y - zpt 0‖) + (1 - sin (turn z y) ^ 2) * (Zc / ‖y - zpt 0‖ + nuF 1 ‖y - zpt z‖) +
      8 / ‖y - zpt (-z)‖ + mu ≤ cloud z y + cloud (-z) y := by
  obtain ⟨⟨st, -⟩, sl, ⟨rB, f1, f2, g⟩, fa, -⟩ := F.2.2.2.2.2.2.2.2.2.2.2
  --> st : ∀ k < nstep, 0 ≤ stepw k ∧ 0 < stepd k ∧ r 1 0 ^ 2 ≤ step0 k ∧ step0 k + stepd k ≤ (B - r 0 0) ^ 2
  --> sl : ∀ i < nshell, ∀ j < nc 1, shell (i + 1) + B < lo 1 j ∨ shell (i + 1) + rc 1 (j + 1) < B ∨ rc 1 (j + 1) + B < shell i ∨ shell (i + 1) ^ 2 + B ^ 2 < lo 1 j ^ 2 ∨ 0 ≤ slack i j
  --> rB : r 0 0 < B;  f1 : 2 * B < far;  f2 : far + B ≤ r 1 (n 1)
  --> g : ∀ k < ng, 0 ≤ gvar k ∧ 0 ≤ gpos k ∧ gpos k ≤ 2
  --> fa : Zc / far + 16 / (far - B) + mu ≤ 2 * ∑ k ∈ range ng, min (gq k) 0 * smear (s0 + gvar k) ((far - 2 * B) ^ 2)
  have r0 := r_pos F two_pos (Nat.zero_le _); have B0 := B_pos F
  --> r0 : 0 < r 0 0;  B0 : 0 < B
  have z2 : z ^ 2 = B ^ 2 := by rw [← hz, sq_abs]
  have tri a b : ‖y - zpt a‖ ≤ ‖y - zpt b‖ + |b - a| := zz b a ▸ norm_sub_le_norm_sub_add_norm_sub _ _ _
  have t1 := tri 0 z; have t2 := tri z 0
  --> t1 : ‖y - zpt 0‖ ≤ ‖y - zpt z‖ + |z - 0|;  t2 : ‖y - zpt z‖ ≤ ‖y - zpt 0‖ + |0 - z|
  have t3 := norm_sub_le_norm_sub_add_norm_sub (zpt z) y (zpt 0)
  --> t3 : ‖zpt z - zpt 0‖ ≤ ‖zpt z - y‖ + ‖y - zpt 0‖
  rw [sub_zero, hz] at t1; rw [zero_sub, abs_neg, hz] at t2; rw [zz, sub_zero, hz, norm_sub_rev] at t3
  --> t1 : ‖y - zpt 0‖ ≤ ‖y - zpt z‖ + B;  t2 : ‖y - zpt z‖ ≤ ‖y - zpt 0‖ + B
  --> t3 : B ≤ ‖y - zpt z‖ + ‖y - zpt 0‖
  have pg : ‖y - zpt z‖ ^ 2 + ‖y - zpt (-z)‖ ^ 2 = 2 * ‖y - zpt 0‖ ^ 2 + 2 * B ^ 2 := by simp only [zdist, ← z2]; /-> ⊢ y.ofLp 0 ^ 2 + y.ofLp 1 ^ 2 + (y.ofLp 2 - z) ^ 2 + (y.ofLp 0 ^ 2 + y.ofLp 1 ^ 2 + (y.ofLp 2 - -z) ^ 2) = 2 * (y.ofLp 0 ^ 2 + y.ofLp 1 ^ 2 + (y.ofLp 2 - 0) ^ 2) + 2 * z ^ 2 -/ ring
  have sp k (hk : k ∈ range ng) : 0 < s0 + gvar k := add_pos_of_pos_of_nonneg F.2.2.1 (g k (mem_range.1 hk)).1
  have fld {z a0 b0 a1 b1 : ℝ} (z2 : z ^ 2 = B ^ 2) (h1 : a0 ≤ ‖y - zpt 0‖ ^ 2) (h2 : ‖y - zpt 0‖ ^ 2 ≤ b0) (h3 : a1 ≤ ‖y - zpt z‖ ^ 2) (h4 : ‖y - zpt z‖ ^ 2 ≤ b1)
      {i} (h5 : lo 0 i ^ 2 ≤ ‖y - zpt 0‖ ^ 2) (h6 : ‖y - zpt 0‖ ^ 2 ≤ rc 0 (i + 1) ^ 2) : central i + field a0 b0 a1 b1 ≤ cloud z y := by
    rw [central, field, ← sum_add_distrib]; refine sum_le_sum fun k hk => ?_
    --> k : ℕ;  hk : k ∈ range ng
    --> ⊢ ((if gpos k = 0 then gq k * smear (s0 + gvar k) (if 0 ≤ gq k then rc 0 (i + 1) ^ 2 else lo 0 i ^ 2) else 0) + if gpos k = 0 then 0 else gq k * fast_smear (s0 + gvar k) ((if 0 ≤ gq k then max ((1 - gpos k) * a0) ((1 - gpos k) * b0) + gpos k * b1 else min ((1 - gpos k) * a0) ((1 - gpos k) * b0) + gpos k * a1) - gpos k * (1 - gpos k) * B ^ 2)) ≤ gq k * smear (s0 + gvar k) (‖y - zpt (gpos k * z)‖ ^ 2)
    by_cases c : gpos k = 0
    --> c : gpos k = 0
    · rw [if_pos c, if_pos c, c, zero_mul, add_zero]; split_ifs with q
      --> q : 0 ≤ gq k
      --> ⊢ gq k * smear (s0 + gvar k) (rc 0 (i + 1) ^ 2) ≤ gq k * smear (s0 + gvar k) (‖y - zpt 0‖ ^ 2)
      exacts [mul_le_mul_of_nonneg_left (smear_anti (sp k hk) h6) q, mul_le_mul_of_nonpos_left (smear_anti (sp k hk) h5) (not_le.1 q).le]
    --> c : ¬gpos k = 0
    rw [if_neg c, if_neg c, zero_add, fast_eq (sp k hk)]
    --> ⊢ gq k * smear (s0 + gvar k) … ≤ …
    have p := (g k (mem_range.1 hk)).2.1
    --> p : 0 ≤ gpos k
    rw [show ‖y - zpt (gpos k * z)‖ ^ 2 = (1 - gpos k) * ‖y - zpt 0‖ ^ 2 + gpos k * ‖y - zpt z‖ ^ 2 - gpos k * (1 - gpos k) * B ^ 2 by simp only [zdist, ← z2]; /-> ⊢ y.ofLp 0 ^ 2 + y.ofLp 1 ^ 2 + (y.ofLp 2 - gpos k * z) ^ 2 = (1 - gpos k) * (y.ofLp 0 ^ 2 + y.ofLp 1 ^ 2 + (y.ofLp 2 - 0) ^ 2) + gpos k * (y.ofLp 0 ^ 2 + y.ofLp 1 ^ 2 + (y.ofLp 2 - z) ^ 2) - gpos k * (1 - gpos k) * z ^ 2 -/ ring]
    --> ⊢ … ≤ gq k * smear (s0 + gvar k) ((1 - gpos k) * ‖y - zpt 0‖ ^ 2 + gpos k * ‖y - zpt z‖ ^ 2 - gpos k * (1 - gpos k) * B ^ 2)
    split_ifs with q
    --> q : 0 ≤ gq k  ⊢ gq k * smear (s0 + gvar k) (… - gpos k * (1 - gpos k) * B ^ 2) ≤ …
    · refine mul_le_mul_of_nonneg_left (smear_anti (sp k hk) (sub_le_sub_right (add_le_add ?_ (mul_le_mul_of_nonneg_left h4 p)) _)) q
      --> ⊢ (1 - gpos k) * ‖y - zpt 0‖ ^ 2 ≤ max ((1 - gpos k) * a0) ((1 - gpos k) * b0)
      exact le_max_iff.2 ((le_total (1 - gpos k) 0).imp (mul_le_mul_of_nonpos_left h1) (mul_le_mul_of_nonneg_left h2))
    --> q : ¬0 ≤ gq k  ⊢ gq k * smear (s0 + gvar k) (… - gpos k * (1 - gpos k) * B ^ 2) ≤ …
    · refine mul_le_mul_of_nonpos_left (smear_anti (sp k hk) (sub_le_sub_right (add_le_add ?_ (mul_le_mul_of_nonneg_left h3 p)) _)) (not_le.1 q).le
      --> ⊢ min ((1 - gpos k) * a0) ((1 - gpos k) * b0) ≤ (1 - gpos k) * ‖y - zpt 0‖ ^ 2
      exact min_le_iff.2 ((le_total 0 (1 - gpos k)).imp (mul_le_mul_of_nonneg_left h1) (mul_le_mul_of_nonpos_left h2))
  have ffar {z} (hz : |z| = B) (h : far < ‖y - zpt 0‖) : ∑ k ∈ range ng, min (gq k) 0 * smear (s0 + gvar k) ((far - 2 * B) ^ 2) ≤ cloud z y := sum_le_sum fun k hk => by
    --> hz✝ : |z✝| = B;  h✝ : ‖y - zpt z✝‖ ≤ ‖y - zpt (-z✝)‖;  z2 : z✝ ^ 2 = B ^ 2
    --> t1 : ‖y - zpt 0‖ ≤ ‖y - zpt z✝‖ + B;  t2 : ‖y - zpt z✝‖ ≤ ‖y - zpt 0‖ + B
    --> t3 : B ≤ ‖y - zpt z✝‖ + ‖y - zpt 0‖
    --> pg : ‖y - zpt z✝‖ ^ 2 + ‖y - zpt (-z✝)‖ ^ 2 = 2 * ‖y - zpt 0‖ ^ 2 + 2 * B ^ 2;  h : far < ‖y - zpt 0‖
    --> k : ℕ;  hk : k ∈ range ng
    --> ⊢ min (gq k) 0 * smear (s0 + gvar k) ((far - 2 * B) ^ 2) ≤ gq k * smear (s0 + gvar k) (‖y - zpt (gpos k * z)‖ ^ 2)
    obtain ⟨-, p, q⟩ := g k (mem_range.1 hk)
    --> p : 0 ≤ gpos k;  q : gpos k ≤ 2
    have := tri 0 (gpos k * z); rw [sub_zero, abs_mul, hz, abs_of_nonneg p] at this
    --> this : ‖y - zpt 0‖ ≤ ‖y - zpt (gpos k * z)‖ + gpos k * B
    refine (mul_le_mul_of_nonpos_left (smear_anti (sp k hk) (pow_le_pow_left₀ (by linarith only [f1]) (by linear_combination this + h + B * q) 2)) (min_le_right _ _)).trans
      (mul_le_mul_of_nonneg_right (min_le_left _ _) ((smear_heat (sp k hk) _).nonneg fun _ => by unfold heat; /-> ⊢ 0 ≤ rexp (-‖y - zpt (gpos k * z)‖ ^ 2 / (s0 + gvar k + x✝)) / (√π * √(s0 + gvar k + x✝) ^ 3) -/ positivity))
  have out {x : ℝ} (h : B - r 0 0 ≤ x) : angle (x ^ 2) = π / 2 ∧ imsF (x ^ 2) = 0 := by
    have h := pow_le_pow_left₀ (sub_pos.2 rB).le h 2
    --> h : (B - r 0 0) ^ 2 ≤ x ^ 2
    refine ⟨angle_high F h, ?_⟩
    --> ⊢ imsF (x ^ 2) = 0
    rw [imsF, angle', sum_eq_zero fun k hk => ?_]; /-> ⊢ 2 * x ^ 2 * (π / 2 * 0) ^ 2 = 0 -/ simp
    --> k : ℕ;  hk : k ∈ range nstep
    --> ⊢ stepw k * (4 * max (min ((x ^ 2 - step0 k) / stepd k) (1 - (x ^ 2 - step0 k) / stepd k)) 0 / stepd k) = 0
    obtain ⟨-, a, -, b⟩ := st k (mem_range.1 hk)
    --> a : 0 < stepd k;  b : step0 k + stepd k ≤ (B - r 0 0) ^ 2
    rw [max_eq_right (min_le_of_right_le (sub_nonpos.2 ((one_le_div a).2 (by linarith only [b, h]))))]; /-> ⊢ stepw k * (4 * 0 / stepd k) = 0 -/ simp
  have fl1 := fun {a b c d} => @fld z a b c d z2; have fl2 := fun {a b c d} => @fld (-z) a b c d (by rw [neg_sq, z2])
  --> fl1 : ∀ {a b c d : ℝ}, a ≤ ‖y - zpt 0‖ ^ 2 → ‖y - zpt 0‖ ^ 2 ≤ b → c ≤ ‖y - zpt z‖ ^ 2 → ‖y - zpt z‖ ^ 2 ≤ d → ∀ {i : ℕ}, lo 0 i ^ 2 ≤ ‖y - zpt 0‖ ^ 2 → ‖y - zpt 0‖ ^ 2 ≤ rc 0 (i + 1) ^ 2 → central i + field a b c d ≤ cloud z y
  --> fl2 : ∀ {a b c d : ℝ}, a ≤ ‖y - zpt 0‖ ^ 2 → ‖y - zpt 0‖ ^ 2 ≤ b → c ≤ ‖y - zpt (-z)‖ ^ 2 → ‖y - zpt (-z)‖ ^ 2 ≤ d → ∀ {i : ℕ}, lo 0 i ^ 2 ≤ ‖y - zpt 0‖ ^ 2 → ‖y - zpt 0‖ ^ 2 ≤ rc 0 (i + 1) ^ 2 → central i + field a b c d ≤ cloud (-z) y
  have p0 := norm_nonneg (y - zpt 0); have p1 := norm_nonneg (y - zpt z)
  --> p0 : 0 ≤ ‖y - zpt 0‖;  p1 : 0 ≤ ‖y - zpt z‖
  clear fld tri; unfold turn
  --> ⊢ angle (‖y - zpt (-z)‖ ^ 2) = π / 2 ∧ imsF (‖y - zpt (-z)‖ ^ 2) = 0 ∧ imsF (‖y - zpt z‖ ^ 2) + sin (angle (‖y - zpt z‖ ^ 2)) ^ 2 * … + (1 - sin (angle (‖y - zpt z‖ ^ 2)) ^ 2) * … + 8 / ‖y - zpt (-z)‖ + mu ≤ cloud z y + cloud (-z) y
  generalize ‖y - zpt 0‖ = x0 at *; generalize ‖y - zpt z‖ = x1 at *; generalize ‖y - zpt (-z)‖ = x2 at *
  --> x0 : ℝ;  ffar : ∀ {z : ℝ}, |z| = B → far < x0 → …;  p0 : 0 ≤ x0;  x1 : ℝ;  p1 : 0 ≤ x1
  --> t1 : x0 ≤ x1 + B;  t2 : x1 ≤ x0 + B;  t3 : B ≤ x1 + x0
  --> fl1 : ∀ {a b c d : ℝ}, a ≤ x0 ^ 2 → x0 ^ 2 ≤ b → c ≤ x1 ^ 2 → x1 ^ 2 ≤ d → ∀ {i : ℕ}, lo 0 i ^ 2 ≤ x0 ^ 2 → x0 ^ 2 ≤ rc 0 (i + 1) ^ 2 → …
  --> x2 : ℝ
  --> fl2 : ∀ {a b c d : ℝ}, a ≤ x0 ^ 2 → x0 ^ 2 ≤ b → c ≤ x2 ^ 2 → x2 ^ 2 ≤ d → ∀ {i : ℕ}, lo 0 i ^ 2 ≤ x0 ^ 2 → x0 ^ 2 ≤ rc 0 (i + 1) ^ 2 → …
  --> h : x1 ≤ x2;  pg : x1 ^ 2 + x2 ^ 2 = 2 * x0 ^ 2 + 2 * B ^ 2
  --> ⊢ angle (x2 ^ 2) = π / 2 ∧ imsF (x2 ^ 2) = 0 ∧ imsF (x1 ^ 2) + sin (angle (x1 ^ 2)) ^ 2 * (8 / x1 + nuF 0 x0) + (1 - sin (angle (x1 ^ 2)) ^ 2) * (Zc / x0 + nuF 1 x1) + 8 / x2 + mu ≤ cloud z y + cloud (-z) y
  have h2 := pow_le_pow_left₀ p1 h 2
  --> h2 : x1 ^ 2 ≤ x2 ^ 2
  have B2 : B ^ 2 ≤ x2 ^ 2 := by linarith only [h2, pg, sq_nonneg x0]
  have o2 := out (x := x2) (by linarith only [r0, le_of_pow_le_pow_left₀ two_ne_zero (p1.trans h) B2])
  --> o2 : angle (x2 ^ 2) = π / 2 ∧ imsF (x2 ^ 2) = 0
  refine ⟨o2.1, o2.2, ?_⟩
  --> ⊢ imsF (x1 ^ 2) + sin (angle (x1 ^ 2)) ^ 2 * (8 / x1 + nuF 0 x0) + (1 - sin (angle (x1 ^ 2)) ^ 2) * (Zc / x0 + nuF 1 x1) + 8 / x2 + mu ≤ cloud z y + cloud (-z) y
  rcases lt_or_ge far x0 with k | k
  --> k : far < x0
  · have o1 := out (x := x1) (by linarith only [k, t1, f1, r0])
    --> o1 : angle (x1 ^ 2) = π / 2 ∧ imsF (x1 ^ 2) = 0
    have e : nuF 0 x0 = Zc / far := by rw [nuF, if_neg (by linarith only [k, rB, f1, B0]), ← far, if_neg k.not_ge, Z, if_pos rfl]
    have d {x} (h : x1 ≤ x) : 8 / x ≤ 8 / (far - B) := by gcongr <;> linarith only [h, k, t1, f1, B0]
    rw [o1.1, o1.2, sin_pi_div_two, e]
    --> ⊢ 0 + 1 ^ 2 * (8 / x1 + Zc / far) + (1 - 1 ^ 2) * (Zc / x0 + nuF 1 x1) + 8 / x2 + mu ≤ cloud z y + cloud (-z) y
    linear_combination fa + ffar hz k + ffar (z := -z) (by rwa [abs_neg]) k + d le_rfl + d h
  --> k : x0 ≤ far
  obtain ⟨i, hi, i0, i1, i2, ni, zi⟩ := find_cell F two_pos p0 k
  --> i : ℕ;  hi : i < nc 0;  i0 : 0 ≤ lo 0 i;  i1 : lo 0 i ≤ x0;  i2 : x0 ≤ rc 0 (i + 1)
  --> ni : nuF 0 x0 ≤ numax 0 i;  zi : x0 ≤ r 0 0 ∨ Z 0 / x0 ≤ Z 0 / rc 0 i
  obtain ⟨j, hj, j0, j1, j2, nj, zj⟩ := find_cell F one_lt_two p1 (by linarith only [k, t2, f2])
  --> j : ℕ;  hj : j < nc 1;  j0 : 0 ≤ lo 1 j;  j1 : lo 1 j ≤ x1;  j2 : x1 ≤ rc 1 (j + 1)
  --> nj : nuF 1 x1 ≤ numax 1 j;  zj : x1 ≤ r 1 0 ∨ Z 1 / x1 ≤ Z 1 / rc 1 j
  have K1 := pow_le_pow_left₀ i0 i1 2; have K2 := pow_le_pow_left₀ p0 i2 2
  --> K1 : lo 0 i ^ 2 ≤ x0 ^ 2;  K2 : x0 ^ 2 ≤ rc 0 (i + 1) ^ 2
  obtain ⟨hI, i0, g1, g2, ne⟩ := F.2.2.2.2.2.2.2.2.2.2.2.2.2.2.2.2.2.1 i hi
  --> hI : group i < nshell;  i0 : 0 ≤ shell (group i);  g1 : shell (group i) ≤ lo 0 i
  --> g2 : rc 0 (i + 1) ≤ shell (group i + 1)
  --> ne : max (numax 0 i - net 0 (group i)) (Zc / rc 0 i - net 1 (group i)) ≤ 2 * central i
  generalize Numerics.group i = I at hI i0 g1 g2 ne
  --> I : ℕ;  hI : I < nshell;  i0 : 0 ≤ shell I;  g1 : shell I ≤ lo 0 i;  g2 : rc 0 (i + 1) ≤ shell (I + 1)
  --> ne : max (numax 0 i - net 0 I) (Zc / rc 0 i - net 1 I) ≤ 2 * central i
  replace i1 := g1.trans i1; replace i2 := i2.trans g2; rw [max_le_iff] at ne
  --> ne : numax 0 i - net 0 I ≤ 2 * central i ∧ Zc / rc 0 i - net 1 I ≤ 2 * central i;  i1 : shell I ≤ x0
  --> i2 : x0 ≤ shell (I + 1)
  have I1 := pow_le_pow_left₀ i0 i1 2; have I2 := pow_le_pow_left₀ p0 i2 2; have J1 := pow_le_pow_left₀ j0 j1 2; have J2 := pow_le_pow_left₀ p1 j2 2
  --> I1 : shell I ^ 2 ≤ x0 ^ 2;  I2 : x0 ^ 2 ≤ shell (I + 1) ^ 2;  J1 : lo 1 j ^ 2 ≤ x1 ^ 2
  --> J2 : x1 ^ 2 ≤ rc 1 (j + 1) ^ 2
  have s : 0 ≤ slack I j := by
    rcases sl I hI j hj with s | s | s | s | s <;> linarith only [s, i1, i2, j1, j2, t1, t2, t3, I2, J1, pg, h2]
  simp only [slack] at s
  --> s : 0 ≤ field (shell I ^ 2) (shell (I + 1) ^ 2) (lo 1 j ^ 2) (rc 1 (j + 1) ^ 2) + field (shell I ^ 2) (shell (I + 1) ^ 2) (max (2 * shell I ^ 2 + 2 * B ^ 2 - rc 1 (j + 1) ^ 2) (B ^ 2)) (2 * shell (I + 1) ^ 2 + 2 * B ^ 2 - lo 1 j ^ 2) - mu - ims j - 8 / √(max (2 * shell I ^ 2 + 2 * B ^ 2 - rc 1 (j + 1) ^ 2) (B ^ 2)) - max (load I j (share j)) (load I j (share (j + 1)))
  have a2 : max (2 * shell I ^ 2 + 2 * B ^ 2 - rc 1 (j + 1) ^ 2) (B ^ 2) ≤ x2 ^ 2 := max_le (by linarith only [pg, I1, J2]) B2
  have c1 := fl1 I1 I2 J1 J2 K1 K2; have c2 := fl2 I1 I2 a2 (d := 2 * shell (I + 1) ^ 2 + 2 * B ^ 2 - lo 1 j ^ 2) (by linarith only [pg, I2, J1]) K1 K2
  --> c1 : central i + field (shell I ^ 2) (shell (I + 1) ^ 2) (lo 1 j ^ 2) (rc 1 (j + 1) ^ 2) ≤ cloud z y
  --> c2 : central i + field (shell I ^ 2) (shell (I + 1) ^ 2) (max (2 * shell I ^ 2 + 2 * B ^ 2 - rc 1 (j + 1) ^ 2) (B ^ 2)) (2 * shell (I + 1) ^ 2 + 2 * B ^ 2 - lo 1 j ^ 2) ≤ cloud (-z) y
  have c3 := div_le_div_of_nonneg_left (a := (8:ℝ)) (by norm_num) (sqrt_pos.2 (lt_max_of_lt_right (pow_pos B0 2))) (sqrt_le_iff.2 ⟨p1.trans h, a2⟩)
  --> c3 : 8 / x2 ≤ 8 / √(max (2 * shell I ^ 2 + 2 * B ^ 2 - rc 1 (j + 1) ^ 2) (B ^ 2))
  have c4 : imsF (x1 ^ 2) ≤ ims j := by
    refine mul_le_mul (by linarith only [J2]) (pow_le_pow_left₀ (mul_nonneg (by positivity) (sum_nonneg fun k hk => ?_))
      (mul_le_mul_of_nonneg_left (sum_le_sum fun k hk => ?_) (by positivity)) 2) (sq_nonneg _) (by positivity) <;> obtain ⟨a, b, -⟩ := st k (mem_range.1 hk)
    --> k : ℕ;  hk : k ∈ range nstep;  a : 0 ≤ stepw k;  b : 0 < stepd k
    --> ⊢ 0 ≤ stepw k * (4 * max (min ((x1 ^ 2 - step0 k) / stepd k) (1 - (x1 ^ 2 - step0 k) / stepd k)) 0 / stepd k)
    · positivity
    --> k : ℕ;  hk : k ∈ range nstep;  a : 0 ≤ stepw k;  b : 0 < stepd k
    --> ⊢ stepw k * (4 * max (min ((x1 ^ 2 - step0 k) / stepd k) (1 - (x1 ^ 2 - step0 k) / stepd k)) 0 / stepd k) ≤ stepw k * (4 * max (min ((rc 1 (j + 1) ^ 2 - step0 k) / stepd k) (1 - (lo 1 j ^ 2 - step0 k) / stepd k)) 0 / stepd k)
    · gcongr _ * (_ * max (min ((?_ - _) / _) (1 - (?_ - _) / _)) _ / _)
  have c5 : load I j (sin (angle (x1 ^ 2)) ^ 2) ≤ max (load I j (share j)) (load I j (share (j + 1))) := by
    obtain ⟨w, w0, w1, e⟩ := between (a := share j) (b := share (j + 1)) (share_mono F J1) (by rw [share, lo, if_neg (by omega)]; /-> ⊢ sin (angle (x1 ^ 2)) ^ 2 ≤ sin (angle (rc 1 (j + 1) ^ 2)) ^ 2 -/ exact share_mono F J2)
    --> w : ℝ;  w0 : 0 ≤ w;  w1 : 0 ≤ 1 - w
    --> e : sin (angle (x1 ^ 2)) ^ 2 = (1 - w) * share j + w * share (j + 1)
    have a := le_max_left (load I j (share j)) (load I j (share (j + 1))); have b := le_max_right (load I j (share j)) (load I j (share (j + 1)))
    --> a : load I j (share j) ≤ max (load I j (share j)) (load I j (share (j + 1)))
    --> b : load I j (share (j + 1)) ≤ max (load I j (share j)) (load I j (share (j + 1)))
    generalize max (load I j _) _ = M at a b ⊢
    --> M : ℝ;  a : load I j (share j) ≤ M;  b : load I j (share (j + 1)) ≤ M
    --> ⊢ load I j (sin (angle (x1 ^ 2)) ^ 2) ≤ M
    rw [e]; unfold load at a b ⊢; /-> a : share j * (8 / rc 1 j + net 0 I) + (1 - share j) * (net 1 I + numax 1 j) ≤ M;  b : share (j + 1) * (8 / rc 1 j + net 0 I) + (1 - share (j + 1)) * (net 1 I + numax 1 j) ≤ M  ⊢ ((1 - w) * share j + w * share (j + 1)) * (8 / rc 1 j + net 0 I) + (1 - ((1 - w) * share j + w * share (j + 1))) * (net 1 I + numax 1 j) ≤ M -/ linear_combination (1 - w) * a + w * b
  have c6 : sin (angle (x1 ^ 2)) ^ 2 * (8 / x1) ≤ sin (angle (x1 ^ 2)) ^ 2 * (8 / rc 1 j) := by
    rcases zj with q | q
    --> q : x1 ≤ r 1 0
    · simp [angle_low F (pow_le_pow_left₀ p1 q 2)]
    --> q : Z 1 / x1 ≤ Z 1 / rc 1 j
    · rw [Z, if_neg one_ne_zero] at q; /-> q : 8 / x1 ≤ 8 / rc 1 j -/ exact mul_le_mul_of_nonneg_left q (sq_nonneg _)
  have c7 : (1 - sin (angle (x1 ^ 2)) ^ 2) * (Zc / x0) ≤ (1 - sin (angle (x1 ^ 2)) ^ 2) * (Zc / rc 0 i) := by
    rcases zi with q | q
    --> q : x0 ≤ r 0 0
    · simp [(out (x := x1) (by linarith only [q, t3])).1]
    --> q : Z 0 / x0 ≤ Z 0 / rc 0 i
    · rw [Z, if_pos rfl] at q; /-> q : Zc / x0 ≤ Zc / rc 0 i -/ exact mul_le_mul_of_nonneg_left q (sub_nonneg.2 (sin_sq_le_one _))
  have c8 := mul_le_mul_of_nonneg_left (add_le_add ni ne.1) (sq_nonneg (sin (angle (x1 ^ 2))))
  --> c8 : sin (angle (x1 ^ 2)) ^ 2 * (nuF 0 x0 + (numax 0 i - net 0 I)) ≤ sin (angle (x1 ^ 2)) ^ 2 * (numax 0 i + 2 * central i)
  have c9 := mul_le_mul_of_nonneg_left (add_le_add nj ne.2) (sub_nonneg.2 (sin_sq_le_one (angle (x1 ^ 2))))
  --> c9 : (1 - sin (angle (x1 ^ 2)) ^ 2) * (nuF 1 x1 + (Zc / rc 0 i - net 1 I)) ≤ (1 - sin (angle (x1 ^ 2)) ^ 2) * (numax 1 j + 2 * central i)
  rw [load] at c5; /-> c5 : sin (angle (x1 ^ 2)) ^ 2 * (8 / rc 1 j + net 0 I) + (1 - sin (angle (x1 ^ 2)) ^ 2) * (net 1 I + numax 1 j) ≤ … -/ linear_combination s + c1 + c2 + c3 + c4 + c5 + c6 + c7 + c8 + c9

lemma potential_split (y : Space) : imsF (‖y - zpt B‖ ^ 2) + imsF (‖y - zpt (-B)‖ ^ 2) + ∑ A, chi A y ^ 2 * (nuF (ty A) ‖y - pos A‖ - Z (ty A) / ‖y - pos A‖) ≤ Wmol y := by
  have b := abs_of_pos (B_pos F)
  --> b : |B| = B
  simp only [Wmol, Fin.sum_univ_three, chi, ty, pos, Matrix.cons_val, Z, if_true, one_ne_zero, if_false, mul_pow, cos_sq']
  --> ⊢ … + (sin (turn B y) ^ 2 * sin (turn (-B) y) ^ 2 * (nuF 0 ‖y - zpt 0‖ - Zc / ‖y - zpt 0‖) + (1 - sin (turn B y) ^ 2) * (nuF 1 ‖y - zpt B‖ - 8 / ‖y - zpt B‖) + sin (turn B y) ^ 2 * (1 - sin (turn (-B) y) ^ 2) * (nuF 1 ‖y - zpt (-B)‖ - 8 / ‖y - zpt (-B)‖)) ≤ cloud B y + cloud (-B) y - mu - (Zc / ‖y - zpt 0‖ + 8 / ‖y - zpt B‖ + 8 / ‖y - zpt (-B)‖)
  rcases le_total ‖y - zpt B‖ ‖y - zpt (-B)‖ with h | h
  --> h : ‖y - zpt B‖ ≤ ‖y - zpt (-B)‖
  · obtain ⟨e, i, k⟩ := half_space F b y h
    --> e : turn (-B) y = π / 2;  i : imsF (‖y - zpt (-B)‖ ^ 2) = 0
    --> k : imsF (‖y - zpt B‖ ^ 2) + sin (turn B y) ^ 2 * (8 / ‖y - zpt B‖ + nuF 0 ‖y - zpt 0‖) + (1 - sin (turn B y) ^ 2) * (Zc / ‖y - zpt 0‖ + nuF 1 ‖y - zpt B‖) + 8 / ‖y - zpt (-B)‖ + mu ≤ cloud B y + cloud (-B) y
    rw [e, i, sin_pi_div_two]; /-> ⊢ imsF (‖y - zpt B‖ ^ 2) + 0 + (sin (turn B y) ^ 2 * 1 ^ 2 * … + … + sin (turn B y) ^ 2 * (1 - 1 ^ 2) * …) ≤ … -/ linear_combination k
  --> h : ‖y - zpt (-B)‖ ≤ ‖y - zpt B‖
  · have k := half_space F (z := -B) (by rwa [abs_neg]) y
    --> k : ‖y - zpt (-B)‖ ≤ ‖y - zpt (- -B)‖ → turn (- -B) y = π / 2 ∧ imsF (‖y - zpt (- -B)‖ ^ 2) = 0 ∧ imsF (‖y - zpt (-B)‖ ^ 2) + sin (turn (-B) y) ^ 2 * (8 / ‖y - zpt (-B)‖ + nuF 0 ‖y - zpt 0‖) + (1 - sin (turn (-B) y) ^ 2) * (Zc / ‖y - zpt 0‖ + nuF 1 ‖y - zpt (-B)‖) + 8 / ‖y - zpt (- -B)‖ + mu ≤ cloud (-B) y + cloud (- -B) y
    rw [neg_neg] at k; obtain ⟨e, i, k⟩ := k h
    --> k✝ : ‖y - zpt (-B)‖ ≤ ‖y - zpt B‖ → turn B y = π / 2 ∧ imsF (‖y - zpt B‖ ^ 2) = 0 ∧ imsF (‖y - zpt (-B)‖ ^ 2) + sin (turn (-B) y) ^ 2 * (8 / ‖y - zpt (-B)‖ + nuF 0 ‖y - zpt 0‖) + (1 - sin (turn (-B) y) ^ 2) * (Zc / ‖y - zpt 0‖ + nuF 1 ‖y - zpt (-B)‖) + 8 / ‖y - zpt B‖ + mu ≤ cloud (-B) y + cloud B y
    --> e : turn B y = π / 2;  i : imsF (‖y - zpt B‖ ^ 2) = 0
    --> k : … + 8 / ‖y - zpt B‖ + mu ≤ cloud (-B) y + cloud B y
    rw [e, i, sin_pi_div_two]; /-> ⊢ 0 + imsF (‖y - zpt (-B)‖ ^ 2) + (1 ^ 2 * sin (turn (-B) y) ^ 2 * … + (1 - 1 ^ 2) * … + 1 ^ 2 * (1 - sin (turn (-B) y) ^ 2) * …) ≤ … -/ linear_combination k

theorem localize {u} (h : Good u) : ∃ v : Fin 3 → ℝ, (∀ A, HasInt volume (fun y => chi A y ^ 2 * (grad2 u y / 2 + (Wmol y + own (ty A) ‖y - pos A‖) * u y ^ 2)) (v A)) ∧
    ∑ A, ∫ x, (grad2 (loc A u) x / 2 + Vat (ty A) ‖x‖ * loc A u x ^ 2) ≤ ∑ A, v A := by
  have I A : Integrable fun y => chi A y ^ 2 * (grad2 u y / 2 + (Wmol y + own (ty A) ‖y - pos A‖) * u y ^ 2) := by
    have n := h.sq.cont_mul (g := fun y => chi A y ^ 2) (by fun_prop)
    --> n : Nice fun x => chi A x ^ 2 * u x ^ 2
    have c (p : Space) : Integrable fun y => ‖y - p‖⁻¹ * (chi A y ^ 2 * u y ^ 2) := by
      simpa using (Nice.coulomb ⟨n.meas.comp (measurable_add_const p), n.supp.comp_homeomorph (.addRight p), n.bdd.imp fun _ h _ => h _⟩).comp_sub_right p
    refine (((((hasInt (h.grad.cont_mul (g := fun y => chi A y ^ 2 / 2) (by fun_prop)).int).add (hasInt (n.cont_mul (g := fun y => cloud B y + cloud (-B) y - mu) (by fun_prop)).int)).add
      (hasInt (n.comp_mul (own_nice (ty A)) (T := fun y => ‖y - pos A‖) (by fun_prop)).int)).sub (.sum univ fun C _ => (hasInt (c (pos C))).mul (Z (ty C)))).congr (fun y => ?_) rfl).1
    --> y : Space
    --> ⊢ … = chi A y ^ 2 / 2 * grad2 u y + (cloud B y + cloud (-B) y - mu) * (chi A y ^ 2 * u y ^ 2) + own (ty A) ‖y - pos A‖ * (chi A y ^ 2 * u y ^ 2) - ∑ i, Z (ty i) * (‖y - pos i‖⁻¹ * (chi A y ^ 2 * u y ^ 2))
    simp only [Wmol, Fin.sum_univ_three]; /-> ⊢ chi A y ^ 2 * (grad2 u y / 2 + (cloud B y + cloud (-B) y - mu - (Z (ty 0) / ‖y - pos 0‖ + Z (ty 1) / ‖y - pos 1‖ + Z (ty 2) / ‖y - pos 2‖) + own (ty A) ‖y - pos A‖) * u y ^ 2) = … - (Z (ty 0) * (‖y - pos 0‖⁻¹ * (chi A y ^ 2 * u y ^ 2)) + Z (ty 1) * (‖y - pos 1‖⁻¹ * (chi A y ^ 2 * u y ^ 2)) + Z (ty 2) * (‖y - pos 2‖⁻¹ * (chi A y ^ 2 * u y ^ 2))) -/ ring
  refine ⟨_, fun A => hasInt (I A), HasInt.le (.sum _ fun A _ => ⟨((h.loc A).energy (ty A)).comp_sub_right (pos A),
    integral_sub_right_eq_self (fun x => grad2 (loc A u) x / 2 + Vat (ty A) ‖x‖ * loc A u x ^ 2) _⟩) (.sum _ fun A _ => hasInt (I A)) fun y => ?_⟩
  --> y : Space
  --> ⊢ ∑ i, (grad2 (loc i u) (y - pos i) / 2 + Vat (ty i) ‖y - pos i‖ * loc i u (y - pos i) ^ 2) ≤ ∑ i, chi i y ^ 2 * (grad2 u y / 2 + (Wmol y + own (ty i) ‖y - pos i‖) * u y ^ 2)
  have e A : grad2 (loc A u) (y - pos A) = grad2 (fun y => chi A y * u y) y := by
    unfold grad2 loc; /-> ⊢ ∑ k, (fderiv ℝ (fun x => chi A (x + pos A) * u (x + pos A)) (y - pos A)) (ee k) ^ 2 = ∑ k, (fderiv ℝ (fun y => chi A y * u y) y) (ee k) ^ 2 -/ rw [fderiv_comp_add_right (f := fun y => chi A y * u y), sub_add_cancel]
  have a := ims_point h y; have b := potential_split F y; have c := chi_sum y
  --> a : ∑ A, grad2 (fun y => chi A y * u y) y / 2 ≤ grad2 u y / 2 + (imsF (‖y - zpt B‖ ^ 2) + imsF (‖y - zpt (-B)‖ ^ 2)) * u y ^ 2
  --> b : imsF (‖y - zpt B‖ ^ 2) + imsF (‖y - zpt (-B)‖ ^ 2) + ∑ A, chi A y ^ 2 * (nuF (ty A) ‖y - pos A‖ - Z (ty A) / ‖y - pos A‖) ≤ Wmol y
  --> c : ∑ A, chi A y ^ 2 = 1
  simp only [e, loc, Vat, sub_add_cancel, Fin.sum_univ_three] at a b c ⊢
  --> a : grad2 (fun y => chi 0 y * u y) y / 2 + grad2 (fun y => chi 1 y * u y) y / 2 + grad2 (fun y => chi 2 y * u y) y / 2 ≤ …
  --> b : … + (chi 0 y ^ 2 * (nuF (ty 0) ‖y - pos 0‖ - Z (ty 0) / ‖y - pos 0‖) + chi 1 y ^ 2 * (nuF (ty 1) ‖y - pos 1‖ - Z (ty 1) / ‖y - pos 1‖) + chi 2 y ^ 2 * (nuF (ty 2) ‖y - pos 2‖ - Z (ty 2) / ‖y - pos 2‖)) ≤ Wmol y
  --> c : chi 0 y ^ 2 + chi 1 y ^ 2 + chi 2 y ^ 2 = 1  ⊢ (long)
  linear_combination a + u y ^ 2 * b - (grad2 u y / 2 + Wmol y * u y ^ 2) * c
end

end SC
end

/-! ## All the electrons. Each one gets a label that says which atom it belongs to. -/
noncomputable section
namespace SC
open MeasureTheory Finset Numerics Function

abbrev Site := Space × Fin 3
abbrev μS : Measure Site := (volume : Measure Space).prod .count
abbrev νS (N : ℕ) : Measure (Fin N → Site) := .pi fun _ => μS

lemma count_int {X ι : Type*} [MeasurableSpace X] [MeasurableSpace ι] [Fintype ι] [MeasurableSingletonClass ι] {μ : Measure X} [SFinite μ]
    {f : X × ι → ℝ} {v : ι → ℝ} (h : ∀ a, HasInt μ (fun x => f (x, a)) (v a)) : HasInt (μ.prod .count) f (∑ a, v a) := by
  have e (a : ι) : MeasurableEmbedding fun x : X => (x, a) := measurableEmbedding_prod_mk_right a
  have i a (_ : a ∈ univ) := (e a).integrable_map_iff.2 (h a).1
  --> i : ∀ a ∈ univ, Integrable f (Measure.map (fun x => (x, a)) μ)
  rw [Measure.count, Measure.prod_sum_right, Measure.sum_fintype]; simp only [Measure.prod_dirac]
  --> ⊢ HasInt (∑ x, Measure.map (fun x_1 => (x_1, x)) μ) f (∑ a, v a)
  exact ⟨integrable_finset_sum_measure.2 i, (integral_finset_sum_measure i).trans (sum_congr rfl fun a _ => ((e a).integral_map _).trans (h a).2)⟩

/-- A function about the nucleus `A`, on the electrons with that label. -/
def emb (A : Fin 3) : Fn Space →ₗ[ℝ] Fn Site where
  toFun f := ⟨fun y => f.1 (y.1 - pos A) * if y.2 = A then 1 else 0, Nice.prod' (f := fun y => f.1 (y - pos A)) (g := fun a => if a = A then 1 else 0)
    ⟨(nice f).meas.comp (by fun_prop), (nice f).supp.comp_homeomorph (.subRight (pos A)), (nice f).bdd.imp fun _ h _ => h _⟩
    (.of_cont continuous_of_discreteTopology (.of_compactSpace _))⟩
  map_add' _ _ := Subtype.ext (funext fun _ => add_mul _ _ _)
  map_smul' _ _ := Subtype.ext (funext fun _ => mul_assoc _ _ _)
lemma emb_apply (A f y) : (emb A f).1 y = f.1 (y.1 - pos A) * if y.2 = A then 1 else 0 := rfl
lemma emb_int (A) (f : Fn Space) {g : Site → ℝ} {v} (h : HasInt volume (fun x => g (x + pos A, A) * f.1 x) v) : HasInt μS (fun y => g y * (emb A f).1 y) v := by
  rw [show v = ∑ a, if a = A then v else 0 by simp]
  --> ⊢ HasInt μS (fun y => g y * ↑((emb A) f) y) (∑ a, if a = A then v else 0)
  refine count_int fun a => ?_
  --> a : Fin 3  ⊢ HasInt volume (fun x => g (x, a) * ↑((emb A) f) (x, a)) (if a = A then v else 0)
  by_cases e : a = A
  --> e : a = A
  · subst e; /-> h : HasInt volume (fun x => g (x + pos a, a) * ↑f x) v  ⊢ HasInt volume (fun x => g (x, a) * ↑((emb a) f) (x, a)) (if a = a then v else 0) -/ exact HasInt.congr ⟨h.1.comp_sub_right (pos a), (integral_sub_right_eq_self (fun x => g (x + pos a, a) * f.1 x) _).trans h.2⟩ (by simp [emb_apply]) (if_pos rfl)
  --> e : ¬a = A
  · simp [emb_apply, e, HasInt]
lemma emb_dot (A f g) : dot μS (emb A f) (emb A g) = dot volume f g := (emb_int A g ((dot_int volume f g).congr (by simp [emb_apply]) rfl)).2
lemma emb_times (A f g) : emb A (times f g) = times (emb A f) (emb A g) := by
  ext y; simp only [times, emb_apply]; /-> y : Site  ⊢ (↑f (y.1 - pos A) * ↑g (y.1 - pos A) * if y.2 = A then 1 else 0) = (↑f (y.1 - pos A) * if y.2 = A then 1 else 0) * (↑g (y.1 - pos A) * if y.2 = A then 1 else 0) -/ split_ifs <;> ring
def State.at {N} (S : State μS (νS N)) (A : Fin 3) : State (volume : Measure Space) (νS N) where
  ψ := S.ψ
  A := S.A.compl₁₂ (emb A) (emb A)
  M f := S.M (emb A f)
  symm _ _ := S.symm _ _
  commA _ _ _ _ := by simp only [← emb_dot A, LinearMap.compl₁₂_apply]; /-> ⊢ ((dot (νS N)) ((S.A ((emb A) x✝³)) ((emb A) x✝²))) ((S.A ((emb A) x✝¹)) ((emb A) x✝)) - ((dot μS) ((emb A) x✝³)) ((emb A) x✝¹) * ((dot (νS N)) S.ψ) ((S.A ((emb A) x✝²)) ((emb A) x✝)) = ((dot (νS N)) ((S.A ((emb A) x✝²)) ((emb A) x✝³))) ((S.A ((emb A) x✝)) ((emb A) x✝¹)) - ((dot μS) ((emb A) x✝²)) ((emb A) x✝) * ((dot (νS N)) S.ψ) ((S.A ((emb A) x✝³)) ((emb A) x✝¹)) -/ exact S.commA _ _ _ _
  commM _ _ _ := by simp only [LinearMap.compl₁₂_apply, emb_times]; /-> ⊢ ((dot (νS N)) (S.M ((emb A) x✝²))) ((S.A ((emb A) x✝¹)) ((emb A) x✝)) - ((dot (νS N)) S.ψ) ((S.A (times ((emb A) x✝²) ((emb A) x✝¹))) ((emb A) x✝)) = ((dot (νS N)) (S.M ((emb A) x✝²))) ((S.A ((emb A) x✝)) ((emb A) x✝¹)) - ((dot (νS N)) S.ψ) ((S.A (times ((emb A) x✝²) ((emb A) x✝))) ((emb A) x✝¹)) -/ exact S.commM _ _ _
  hop _ _ := by simp only [← emb_dot A, LinearMap.compl₁₂_apply]; /-> ⊢ ((dot (νS N)) ((S.A ((emb A) x✝¹)) ((emb A) x✝))) ((S.A ((emb A) x✝¹)) ((emb A) x✝)) ≤ 2 * ((dot μS) ((emb A) x✝¹)) ((emb A) x✝¹) * ((dot (νS N)) S.ψ) ((S.A ((emb A) x✝)) ((emb A) x✝)) -/ exact S.hop _ _
  hole _ _ := by simp only [← emb_dot A, LinearMap.compl₁₂_apply]; /-> ⊢ ((dot (νS N)) ((S.A ((emb A) x✝¹)) ((emb A) x✝) - (2 * ((dot μS) ((emb A) x✝¹)) ((emb A) x✝)) • S.ψ)) ((S.A ((emb A) x✝¹)) ((emb A) x✝) - (2 * ((dot μS) ((emb A) x✝¹)) ((emb A) x✝)) • S.ψ) ≤ 2 * ((dot μS) ((emb A) x✝)) ((emb A) x✝) * (2 * ((dot μS) ((emb A) x✝¹)) ((emb A) x✝¹) * ((dot (νS N)) S.ψ) S.ψ - ((dot (νS N)) S.ψ) ((S.A ((emb A) x✝¹)) ((emb A) x✝¹))) -/ exact S.hole _ _

variable {N : ℕ}
def weight (ω : Fin N → Site) : ℝ := ∏ i, chi (ω i).2 (ω i).1
def place (ω : Fin N → Site) (i : Fin N) : Space := (ω i).1

lemma label_int {g : (Fin N → Space) → ℝ} {v} (h : HasInt volume g v) : HasInt (νS N) (fun ω => weight ω ^ 2 * g (place ω)) v := by
  have m := measurePreserving_arrowProdEquivProdArrow Space (Fin 3) (Fin N) (fun _ => volume) fun _ => .count
  --> m : MeasurePreserving (⇑(MeasurableEquiv.arrowProdEquivProdArrow Space (Fin 3) (Fin N))) (Measure.pi fun i => volume.prod Measure.count) ((Measure.pi fun i => volume).prod (Measure.pi fun i => Measure.count))
  rw [show (Measure.pi fun _ : Fin N => (.count : Measure (Fin 3))) = .count from Measure.ext_of_singleton fun a => by simp] at m
  --> m : MeasurePreserving … … ((Measure.pi fun i => volume).prod Measure.count)
  have one (x : Fin N → Space) : ∑ a : Fin N → Fin 3, (∏ i, chi (a i) (x i)) ^ 2 = 1 := by
    simp only [← prod_pow]; rw [← Fintype.prod_sum fun i A => chi A (x i) ^ 2]; /-> ⊢ ∏ i, ∑ j, chi j (x i) ^ 2 = 1 -/ simp only [chi_sum, prod_const_one]
  have I (a : Fin N → Fin 3) := hasInt (h.1.bdd_mul (f := fun x => (∏ i, chi (a i) (x i)) ^ 2) (c := 1) (Continuous.aestronglyMeasurable (by fun_prop)) (.of_forall fun x => by
    --> a : Fin N → Fin 3;  x : Fin N → Space  ⊢ ‖(∏ i, chi (a i) (x i)) ^ 2‖ ≤ 1
    rw [Real.norm_of_nonneg (sq_nonneg _), ← one x]; /-> ⊢ (∏ i, chi (a i) (x i)) ^ 2 ≤ ∑ a, (∏ i, chi (a i) (x i)) ^ 2 -/ exact single_le_sum (f := fun a : Fin N → Fin 3 => (∏ i, chi (a i) (x i)) ^ 2) (fun _ _ => sq_nonneg _) (mem_univ a)))
  --> I : ∀ (a : Fin N → Fin 3), HasInt volume (fun x => (∏ i, chi (a i) (x i)) ^ 2 * g x) (∫ (x : Fin N → Space), (∏ i, chi (a i) (x i)) ^ 2 * g x)
  have k := count_int (f := fun p : (Fin N → Space) × (Fin N → Fin 3) => (∏ i, chi (p.2 i) (p.1 i)) ^ 2 * g p.1) I
  --> k : HasInt (volume.prod Measure.count) (fun p => (∏ i, chi (p.2 i) (p.1 i)) ^ 2 * g p.1) (∑ a, ∫ (x : Fin N → Space), (∏ i, chi (a i) (x i)) ^ 2 * g x)
  rw [← (HasInt.sum univ fun a _ => I a).eq (g := g) fun x => by rw [← sum_mul, one, one_mul], h.2] at k
  --> k : HasInt (volume.prod Measure.count) (fun p => (∏ i, chi (p.2 i) (p.1 i)) ^ 2 * g p.1) v
  exact ⟨m.integrable_comp_of_integrable k.1, (m.integral_comp' _).trans k.2⟩
lemma apart : ∀ᵐ ω ∂νS N, ∀ i j, i ≠ j → (ω i).1 ≠ (ω j).1 := by
  have m := Measure.quasiMeasurePreserving_fst.comp (measurePreserving_arrowProdEquivProdArrow Space (Fin 3) (Fin N) (fun _ => volume) fun _ => .count).quasiMeasurePreserving
  --> m : Measure.QuasiMeasurePreserving (Prod.fst ∘ ⇑(MeasurableEquiv.arrowProdEquivProdArrow Space (Fin 3) (Fin N))) (Measure.pi fun i => volume.prod Measure.count) (Measure.pi fun i => volume)
  refine m.ae (p := fun x => ∀ i j, i ≠ j → x i ≠ x j) ?_
  --> ⊢ ∀ᵐ (x : Fin N → Space) ∂Measure.pi fun i => volume, ∀ (i j : Fin N), i ≠ j → x i ≠ x j
  simp only [ae_all_iff]; intro i j h
  --> i j : Fin N;  h : i ≠ j  ⊢ ∀ᵐ (a : Fin N → Space) ∂Measure.pi fun i => volume, a i ≠ a j
  have := Measure.addHaar_submodule (volume : Measure (Fin N → Space)) (LinearMap.eqLocus (LinearMap.proj i) (LinearMap.proj j)) fun e => by
    --> e : (LinearMap.proj i).eqLocus (LinearMap.proj j) = ⊤  ⊢ False
    have := congrArg (· 0) (LinearMap.mem_eqLocus.1 (Submodule.eq_top_iff'.1 e (Pi.single i (ee 0))))
    --> this : ((LinearMap.proj i) (Pi.single i (ee 0))).ofLp 0 = ((LinearMap.proj j) (Pi.single i (ee 0))).ofLp 0
    simp [h.symm, ee] at this
  --> this : volume ↑((LinearMap.proj i).eqLocus (LinearMap.proj j)) = 0
  exact measure_eq_zero_iff_ae_notMem.1 this
lemma nucleus_int {f : (Fin N → Space) → ℝ} (h : Nice f) (i : Fin N) (p : Space) : Integrable fun x => ‖x i - p‖⁻¹ * f x := by
  suffices ∀ {f : (Fin N → Space) → ℝ}, Nice f → Integrable fun x => ‖x i‖⁻¹ * f x by
    --> this : ∀ {f : (Fin N → Space) → ℝ}, Nice f → Integrable (fun x => ‖x i‖⁻¹ * f x) volume
    simpa using (this ⟨h.meas.comp (measurable_add_const fun _ => p), h.supp.comp_homeomorph (.addRight fun _ => p), h.bdd.imp fun _ h _ => h _⟩).comp_sub_right fun _ => p
  intro f h
  --> h✝ : Nice f✝
  obtain ⟨C, hC⟩ := h.bdd; obtain ⟨R, R0, hR⟩ := h.supp.exists_pos_le_norm
  --> C : ℝ;  hC : ∀ (x : Fin N → Space), |f x| ≤ C;  R : ℝ;  R0 : 0 < R
  --> hR : ∀ (x : Fin N → Space), R ≤ ‖x‖ → f x = 0
  refine IntegrableOn.integrable_of_forall_notMem_eq_zero (s := Metric.closedBall 0 R) (Integrable.mul_bdd ?_ h.meas.aestronglyMeasurable (.of_forall hC))
    fun x hx => by simp [hR x (le_of_lt (by simpa using hx))]
  --> ⊢ Integrable (fun x => ‖x i‖⁻¹) (volume.restrict (Metric.closedBall 0 R))
  rw [closedBall_pi _ R0.le, volume_pi, Measure.restrict_pi_pi]
  --> ⊢ Integrable (fun x => ‖x i‖⁻¹) (Measure.pi fun i => volume.restrict (Metric.closedBall (0 i) R))
  have : IsFiniteMeasure (volume.restrict (Metric.closedBall (0 : Space) R)) := isFiniteMeasure_restrict.2 measure_closedBall_lt_top.ne
  exact integrable_comp_eval (μ := fun _ : Fin N => volume.restrict (Metric.closedBall (0 : Space) R)) (coulomb_loc.integrableOn_isCompact (isCompact_closedBall 0 R))

lemma pair_sum (g : Fin N → Fin N → ℝ) (s : ∀ i j, g i j = g j i) : ∑ i, ∑ j, g i j = 2 * ∑ i, ∑ j ∈ Iio i, g i j + ∑ i, g i i := …  -- left out, as it's proved elsewhere

/-- Onsager's inequality for the long-range part of the repulsion. -/
lemma long_range (F : Facts) (x : Fin N → Space) :
    ∑ i, (cloud B (x i) + cloud (-B) (x i)) - N / 2 * smear s0 0 - hartree ≤ ∑ i, ∑ j ∈ Iio i, smear s0 (‖x i - x j‖ ^ 2) := by
  have s := half_pos F.2.2.1
  --> s : 0 < s0 / 2
  let z (k : ℕ × Bool) := zpt (gpos k.1 * if k.2 then B else -B)
  have p := smear_psd (univ.disjSum (range ng ×ˢ univ)) (Sum.elim (fun _ => 1) fun k => -gq k.1) (Sum.elim (fun _ => s0 / 2) fun k => s0 / 2 + gvar k.1) (Sum.elim x z) (by
    --> ⊢ ∀ i ∈ univ.disjSum (range ng ×ˢ univ), 0 < Sum.elim (fun x => s0 / 2) (fun k => s0 / 2 + gvar k.1) i
    rintro (i | k) h
    --> i : Fin N;  h : Sum.inl i ∈ univ.disjSum (range ng ×ˢ univ)
    --> ⊢ 0 < Sum.elim (fun x => s0 / 2) (fun k => s0 / 2 + gvar k.1) (Sum.inl i)
    exacts [s, add_pos_of_pos_of_nonneg s (F.2.2.2.2.2.2.2.2.2.2.2.2.2.1.2.2.2 k.1 (by simpa using h)).1])
  --> p : 0 ≤ ∑ i ∈ univ.disjSum (range ng ×ˢ univ), ∑ j ∈ univ.disjSum (range ng ×ˢ univ), Sum.elim (fun x => 1) (fun k => -gq k.1) i * Sum.elim (fun x => 1) (fun k => -gq k.1) j * smear (Sum.elim (fun x => s0 / 2) (fun k => s0 / 2 + gvar k.1) i + Sum.elim (fun x => s0 / 2) (fun k => s0 / 2 + gvar k.1) j) (‖Sum.elim x z i - Sum.elim x z j‖ ^ 2)
  simp only [sum_disjSum, Sum.elim_inl, Sum.elim_inr, sum_add_distrib, add_add_add_comm (s0 / 2) _ (s0 / 2)] at p
  simp only [add_comm (s0 / 2 + gvar _) (s0 / 2), ← add_assoc, add_halves, one_mul, mul_one, norm_sub_rev (z _) (x _), sum_comm (s := range ng ×ˢ univ) (t := (univ : Finset (Fin N)))] at p
  --> p : 0 ≤ ∑ x_1, ∑ x_2, smear s0 (‖x x_1 - x x_2‖ ^ 2) + ∑ y, ∑ x_1 ∈ range ng ×ˢ univ, -gq x_1.1 * smear (s0 + gvar x_1.1) (‖x y - z x_1‖ ^ 2) + ∑ x_1, ∑ x_2 ∈ range ng ×ˢ univ, -gq x_2.1 * smear (s0 + gvar x_2.1) (‖x x_1 - z x_2‖ ^ 2) + ∑ x ∈ range ng ×ˢ univ, ∑ x_1 ∈ range ng ×ˢ univ, -gq x.1 * -gq x_1.1 * smear (s0 + gvar x.1 + gvar x_1.1) (‖z x - z x_1‖ ^ 2)
  have e1 y : ∑ k ∈ range ng ×ˢ univ, -gq k.1 * smear (s0 + gvar k.1) (‖y - z k‖ ^ 2) = -(cloud B y + cloud (-B) y) := by simp [sum_product, z, cloud, sum_add_distrib]
  have e2 : ∑ k ∈ range ng ×ˢ univ, ∑ m ∈ range ng ×ˢ univ, -gq k.1 * -gq m.1 * smear (s0 + gvar k.1 + gvar m.1) (‖z k - z m‖ ^ 2) = 2 * hartree := by
    simp only [sum_product, Fintype.sum_bool, z, zz, sq_abs, hartree, mul_sum, ← sum_add_distrib, if_true, Bool.false_eq_true, if_false]
    exact sum_congr rfl fun _ _ => sum_congr rfl fun _ _ => by ring_nf
  rw [pair_sum _ fun i j => by rw [norm_sub_rev], e2] at p
  --> p : 0 ≤ 2 * ∑ i, ∑ j < i, smear s0 (‖x i - x j‖ ^ 2) + ∑ i, smear s0 (‖x i - x i‖ ^ 2) + … + … + 2 * hartree
  simp only [e1, sum_neg_distrib, sub_self, norm_zero, zero_pow two_ne_zero, sum_const, card_univ, Fintype.card_fin, nsmul_eq_mul] at p
  --> p : 0 ≤ … + ↑N * smear s0 0 + -∑ x_1, (cloud B (x x_1) + cloud (-B) (x x_1)) + -∑ x_1, (cloud B (x x_1) + cloud (-B) (x x_1)) + 2 * hartree
  linear_combination p / 2

def means (t : ℕ) (α : Ix) (k : ℕ) : ℝ := (if α.1 = 0 then mean t k else 0) * Y α (ee 0)
def fluct (A : Fin 3) (α : Ix) (k : ℕ) (ω : Fin N → Site) : ℝ := ∑ i, (emb A (mulF (ty A) (feat (ty A) α.1 k) α)).1 (ω i) - means (ty A) α k

lemma own_eq (F : Facts) {t} (ht : t < 2) (x : Space) :
    ∑ α ∈ II (NL t), ∑ k ∈ range (NF t), (means t α k * (mulF t (feat t α.1 k) α).1 x - (mulF t (feat t α.1 k) α).1 x ^ 2 / 2) = own t ‖x‖ := by
  rcases le_or_gt ‖x‖ 0 with h | h
  --> h : ‖x‖ ≤ 0
  · simp [mulF, own, rad_out F ht (.inl (h.trans (r_pos F ht (Nat.zero_le _)).le))]
  --> h : 0 < ‖x‖
  have u := unit_norm h
  --> u : ‖‖x‖⁻¹ • x‖ = 1
  have a := Y_sum (NL t) (fun L => ∑ k ∈ range (NF t), (if L = 0 then mean t k else 0) * rad t (feat t L k) ‖x‖) (x := ee 0) (by simp [ee]) u
  --> a : ∑ a ∈ II (NL t), (∑ k ∈ range (NF t), (if a.fst = 0 then mean t k else 0) * rad t (feat t a.fst k) ‖x‖) * (Y a (ee 0) * Y a (‖x‖⁻¹ • x)) = ∑ l ∈ range (NL t), ((2 * ↑l + 1) * ∑ k ∈ range (NF t), (if l = 0 then mean t k else 0) * rad t (feat t l k) ‖x‖) * P l (inner ℝ (ee 0) (‖x‖⁻¹ • x))
  have b := Y_sum (NL t) (fun L => ∑ k ∈ range (NF t), rad t (feat t L k) ‖x‖ ^ 2) u u
  --> b : ∑ a ∈ II (NL t), (∑ k ∈ range (NF t), rad t (feat t a.fst k) ‖x‖ ^ 2) * (Y a (‖x‖⁻¹ • x) * Y a (‖x‖⁻¹ • x)) = ∑ l ∈ range (NL t), ((2 * ↑l + 1) * ∑ k ∈ range (NF t), rad t (feat t l k) ‖x‖ ^ 2) * P l (inner ℝ (‖x‖⁻¹ • x) (‖x‖⁻¹ • x))
  rw [sum_eq_single_of_mem 0 (mem_range.2 (F.2.2.2.1 t ht).1) fun L _ h => by simp [h]] at a
  --> a : … = ((2 * ↑0 + 1) * ∑ k ∈ range (NF t), (if 0 = 0 then mean t k else 0) * rad t (feat t 0 k) ‖x‖) * P 0 (inner ℝ (ee 0) (‖x‖⁻¹ • x))
  simp only [real_inner_self_eq_norm_sq, u, one_pow, P_one, mul_one, P_zero, if_true, Nat.cast_zero, mul_zero, zero_add, one_mul] at a b
  --> a : … = ∑ x_1 ∈ range (NF t), mean t x_1 * rad t (feat t 0 x_1) ‖x‖
  --> b : … = ∑ x_1 ∈ range (NL t), (2 * ↑x_1 + 1) * ∑ k ∈ range (NF t), rad t (feat t x_1 k) ‖x‖ ^ 2
  rw [own, ← a, ← b]; simp only [sum_mul, sum_div, ← sum_sub_distrib, means, mulF]
  exact sum_congr rfl fun _ _ => sum_congr rfl fun _ _ => by ring

/-- The short-range part of the repulsion is above its mean field plus its fluctuation. -/
lemma short_range (F : Facts) (ω : Fin N → Site) (h : ∀ i j, i ≠ j → (ω i).1 ≠ (ω j).1) :
    ∑ A, (1 / 2 * ∑ α ∈ II (NL (ty A)), ∑ k ∈ range (NF (ty A)), fluct A α k ω ^ 2 - (∑ k ∈ range (NF (ty A)), mean (ty A) k ^ 2) / 2) ≤
    ∑ i, ∑ j ∈ Iio i, rest (‖(ω i).1 - (ω j).1‖ ^ 2) - ∑ i, own (ty (ω i).2) ‖(ω i).1 - pos (ω i).2‖ := by
  refine le_trans (sum_le_sum (g := fun A => ∑ i, if (ω i).2 = A then ∑ j ∈ Iio i, rest (‖(ω i).1 - (ω j).1‖ ^ 2) - own (ty A) ‖(ω i).1 - pos A‖ else 0) fun A _ => ?_)
    (by rw [sum_comm]; /-> ⊢ (∑ y, ∑ x, if (ω y).2 = x then ∑ j < y, rest (‖(ω y).1 - (ω j).1‖ ^ 2) - own (ty x) ‖(ω y).1 - pos x‖ else 0) ≤ … -/ simp only [sum_ite_eq, mem_univ, if_true, sum_sub_distrib, le_refl])
  --> A : Fin 3;  x✝ : A ∈ univ  ⊢ … - … ≤ ∑ i, if (ω i).2 = A then … - own (ty A) ‖(ω i).1 - pos A‖ else 0
  let f (α : Ix) (k : ℕ) (i : Fin N) := (emb A (mulF (ty A) (feat (ty A) α.1 k) α)).1 (ω i)
  have m : ∑ k ∈ range (NF (ty A)), mean (ty A) k ^ 2 = ∑ α ∈ II (NL (ty A)), ∑ k ∈ range (NF (ty A)), means (ty A) α k ^ 2 := by
    have a := Y_sum (NL (ty A)) (fun L => ∑ k ∈ range (NF (ty A)), (if L = 0 then mean (ty A) k else 0) ^ 2) (x := ee 0) (y := ee 0) (by simp [ee]) (by simp [ee])
    --> a : ∑ a ∈ II (NL (ty A)), (∑ k ∈ range (NF (ty A)), (if a.fst = 0 then mean (ty A) k else 0) ^ 2) * (Y a (ee 0) * Y a (ee 0)) = ∑ l ∈ range (NL (ty A)), ((2 * ↑l + 1) * ∑ k ∈ range (NF (ty A)), (if l = 0 then mean (ty A) k else 0) ^ 2) * P l (inner ℝ (ee 0) (ee 0))
    rw [sum_eq_single_of_mem 0 (mem_range.2 (F.2.2.2.1 _ (ty_lt A)).1) fun L _ h => by simp [h]] at a
    --> a : … = ((2 * ↑0 + 1) * ∑ k ∈ range (NF (ty A)), (if 0 = 0 then mean (ty A) k else 0) ^ 2) * P 0 (inner ℝ (ee 0) (ee 0))
    simp only [means, mul_pow, ← sum_mul, pow_two (Y _ _), a]; /-> ⊢ … = ((2 * ↑0 + 1) * ∑ x ∈ range (NF (ty A)), (if True then mean (ty A) x else 0) ^ 2) * P 0 (inner ℝ (ee 0) (ee 0)) -/ simp
  have e α k : 1 / 2 * fluct A α k ω ^ 2 - means (ty A) α k ^ 2 / 2 = ∑ i, (∑ j ∈ Iio i, f α k i * f α k j - (means (ty A) α k * f α k i - f α k i ^ 2 / 2)) := by
    have := pair_sum (fun i j => f α k i * f α k j) fun _ _ => mul_comm _ _
    --> this : ∑ i, ∑ j, f α k i * f α k j = 2 * ∑ i, ∑ j < i, f α k i * f α k j + ∑ i, f α k i * f α k i
    rw [← sum_mul_sum] at this
    --> this : (∑ i, f α k i) * ∑ j, f α k j = 2 * ∑ i, ∑ j < i, f α k i * f α k j + ∑ i, f α k i * f α k i
    rw [sum_sub_distrib, sum_sub_distrib, ← mul_sum, ← sum_div]; simp only [fluct, pow_two, f] at this ⊢; /-> this : (∑ x, ↑((emb A) (mulF (ty A) (feat (ty A) α.fst k) α)) (ω x)) * ∑ x, ↑((emb A) (mulF (ty A) (feat (ty A) α.fst k) α)) (ω x) = 2 * ∑ x, ∑ x_1 < x, ↑((emb A) (mulF (ty A) (feat (ty A) α.fst k) α)) (ω x) * ↑((emb A) (mulF (ty A) (feat (ty A) α.fst k) α)) (ω x_1) + ∑ x, ↑((emb A) (mulF (ty A) (feat (ty A) α.fst k) α)) (ω x) * ↑((emb A) (mulF (ty A) (feat (ty A) α.fst k) α)) (ω x)  ⊢ (long) -/ linear_combination this / 2
  rw [m]; simp only [mul_sum, sum_div, ← sum_sub_distrib, e]; simp only [sum_comm (t := (univ : Finset (Fin N)))]
  --> ⊢ ∑ y, ∑ x ∈ II (NL (ty A)), ∑ x_1 ∈ range (NF (ty A)), (∑ j < y, f x x_1 y * f x x_1 j - (means (ty A) x x_1 * f x x_1 y - f x x_1 y ^ 2 / 2)) ≤ …
  refine sum_le_sum fun i _ => ?_
  --> i : Fin N;  x✝ : i ∈ univ
  --> ⊢ ∑ x ∈ II (NL (ty A)), ∑ x_1 ∈ range (NF (ty A)), (∑ j < i, f x x_1 i * f x x_1 j - (means (ty A) x x_1 * f x x_1 i - f x x_1 i ^ 2 / 2)) ≤ …
  split_ifs with c
  swap; /-> c : ¬(ω i).2 = A  ⊢ ∑ x ∈ II (NL (ty A)), ∑ x_1 ∈ range (NF (ty A)), (∑ j < i, f x x_1 i * f x x_1 j - (means (ty A) x x_1 * f x x_1 i - f x x_1 i ^ 2 / 2)) ≤ 0 -/ simp [f, emb_apply, c]
  --> c : (ω i).2 = A
  --> ⊢ ∑ x ∈ II (NL (ty A)), ∑ x_1 ∈ range (NF (ty A)), (∑ j < i, f x x_1 i * f x x_1 j - (means (ty A) x x_1 * f x x_1 i - f x x_1 i ^ 2 / 2)) ≤ ∑ j < i, rest (‖(ω i).1 - (ω j).1‖ ^ 2) - own (ty A) ‖(ω i).1 - pos A‖
  have fi α k : f α k i = (mulF (ty A) (feat (ty A) α.1 k) α).1 ((ω i).1 - pos A) := by simp [f, emb_apply, c]
  rw [← own_eq F (ty_lt A)]; simp only [fi, sum_sub_distrib, sum_comm (t := Iio i)]
  refine sub_le_sub_right (sum_le_sum fun j hj => ?_) _
  --> j : Fin N;  hj : j ∈ Iio i
  --> ⊢ ∑ x ∈ II (NL (ty A)), ∑ x_1 ∈ range (NF (ty A)), ↑(mulF (ty A) (feat (ty A) x.fst x_1) x) ((ω i).1 - pos A) * f x x_1 j ≤ rest (‖(ω i).1 - (ω j).1‖ ^ 2)
  have ne := h i j (mem_Iio.1 hj).ne'
  --> ne : (ω i).1 ≠ (ω j).1
  by_cases d : (ω j).2 = A
  --> d : (ω j).2 = A
  · simpa [f, emb_apply, d] using kernel_below F (ty_lt A) (x := (ω i).1 - pos A) (y := (ω j).1 - pos A) (by simpa)
  --> d : ¬(ω j).2 = A
  · simpa [f, emb_apply, d] using rest_nonneg F.2.2.1 (pow_pos (norm_sub_pos_iff.2 ne) 2)

/-- The wave function of electron `i`, with the others held fixed. -/
def slice (ψ : (Fin N → Space) → ℝ) (i : Fin N) (ω : Fin N → Site) (y : Space) : ℝ := (∏ j ∈ univ.erase i, chi (ω j).2 (ω j).1) * ψ (update (place ω) i y)
lemma place_update (ω : Fin N → Site) (i y) : place (update ω i y) = update (place ω) i y.1 := comp_update Prod.fst ω i y
lemma weight_update (ω : Fin N → Site) (i y) : weight (update ω i y) = chi y.2 y.1 * ∏ j ∈ univ.erase i, chi (ω j).2 (ω j).1 := by
  rw [weight, ← mul_prod_erase _ _ (mem_univ i), update_self, prod_congr rfl fun j hj => by rw [update_of_ne (mem_erase.1 hj).1]]
/-- The pairs of a one-electron quadratic form and its sum over the electrons. -/
def Rep (ψ : (Fin N → Space) → ℝ) : Submodule ℝ (((Space → ℝ) → ℝ) × ℝ) where
  carrier := {Q | ∃ (G : Fin N → (Fin N → Site) → ℝ) (v : Fin N → ℝ), (∀ i, HasInt (νS N) (G i) (v i)) ∧ Q.2 = ∑ i, v i ∧
    ∀ i ω, HasInt μS (fun y => G i (update ω i y)) (Q.1 (slice ψ i ω))}
  add_mem' := fun ⟨_, _, a, b, c⟩ ⟨_, _, d, e, f⟩ => ⟨_, _, fun i => (a i).add (d i), by simp [b, e, sum_add_distrib], fun i ω => (c i ω).add (f i ω)⟩
  zero_mem' := ⟨fun _ _ => 0, 0, by simp [HasInt]⟩
  smul_mem' := fun k _ ⟨_, _, a, b, c⟩ => ⟨_, _, fun i => (a i).mul k, by simp [b, mul_sum], fun i ω => (c i ω).mul k⟩

theorem energy_bound (F : Facts) (up : ℕ) {E : ℝ} (neg : E ≤ 0) (hE : E ≤ N * mu - N / 2 * smear s0 0 - hartree - atom 0 - 2 * atom 1) :
    EnergyAtLeast N up [(8, zpt (-B)), (Zc, zpt 0), (8, zpt B)] E := by
  intro ψ sm cs anti
  --> ψ : (Fin N → Space) → ℝ;  sm : ContDiff ℝ (↑⊤) ψ;  cs : HasCompactSupport ψ
  --> anti : ∀ (i j : Fin N), i ≠ j → (↑i < up ↔ ↑j < up) → ∀ (x : Fin N → Space), ψ (x ∘ ⇑(Equiv.swap i j)) = -ψ x
  --> ⊢ E * ∫ (x : Fin N → Space), ψ x ^ 2 ≤ ∫ (x : Fin N → Space), kinetic ψ x + potential … x * ψ x ^ 2
  by_cases IH : Integrable fun x => kinetic ψ x + potential [(8, zpt (-B)), (Zc, zpt 0), (8, zpt B)] x * ψ x ^ 2
  swap; rw [integral_undef IH]; /-> IH : ¬Integrable (fun x => kinetic ψ x + potential [(8, zpt (-B)), (Zc, zpt 0), (8, zpt B)] x * ψ x ^ 2) volume  ⊢ E * ∫ (x : Fin N → Space), ψ x ^ 2 ≤ 0 -/ exact mul_nonpos_of_nonpos_of_nonneg neg (integral_nonneg fun _ => sq_nonneg _)
  --> IH : Integrable (fun x => kinetic ψ x + potential [(8, zpt (-B)), (Zc, zpt 0), (8, zpt B)] x * ψ x ^ 2) volume
  have d1 : ContDiff ℝ 1 ψ := sm.of_le (by simp)
  have nψ := Nice.of_cont d1.continuous cs
  --> nψ : Nice ψ
  let Ψ : Fn (Fin N → Site) := ⟨fun ω => weight ω * ψ (place ω), by
    --> ⊢ (fun ω => weight ω * ψ (place ω)) ∈ Fn (Fin N → Site)
    have c : Continuous fun y : Site => chi y.2 y.1 := continuous_prod_of_discrete_right.2 chi_cont
    refine Nice.cont_mul (.of_cont (d1.continuous.comp (by unfold place; fun_prop)) ?_) (continuous_finset_prod _ fun i _ => c.comp (continuous_apply i))
    --> ⊢ HasCompactSupport fun ω => ψ (place ω)
    refine .intro ((IsCompact.prod cs (isCompact_univ (X := Fin N → Fin 3))).image (f := fun p i => (p.1 i, p.2 i)) (by fun_prop)) fun ω h => ?_
    --> ω : Fin N → Site;  h : ω ∉ (fun p i => (p.1 i, p.2 i)) '' tsupport ψ ×ˢ Set.univ  ⊢ ψ (place ω) = 0
    by_contra k; /-> k : ¬ψ (place ω) = 0  ⊢ False -/ exact h ⟨(place ω, fun i => (ω i).2), ⟨subset_tsupport _ k, trivial⟩, rfl⟩⟩
  have hΨ ω : Ψ.1 ω = weight ω * ψ (place ω) := rfl
  clear_value Ψ
  obtain ⟨S, Sψ, SA, SM⟩ : ∃ S : State μS (νS N), S.ψ = Ψ ∧ S.A = Aop μS Ψ ∧ ∀ f, S.M f = ∑ i, Mop i f Ψ :=
    ⟨fermions μS Ψ up fun i j h s ω => by
      --> i j : Fin N;  h : i ≠ j;  s : ↑i < up ↔ ↑j < up;  ω : Fin N → Site
      --> ⊢ ↑Ψ (ω ∘ ⇑(Equiv.swap i j)) = -↑Ψ ω
      rw [hΨ, hΨ, ← mul_neg, ← anti i j h s]
      --> ⊢ weight (ω ∘ ⇑(Equiv.swap i j)) * ψ (place (ω ∘ ⇑(Equiv.swap i j))) = weight ω * ψ (place ω ∘ ⇑(Equiv.swap i j))
      exact congrArg₂ _ (Equiv.prod_comp (Equiv.swap i j) fun i => chi (ω i).2 (ω i).1) rfl, rfl, rfl, fun _ => rfl⟩
  have good i ω : Good (slice ψ i ω) := ⟨contDiff_const.mul (d1.comp (contDiff_update 1 _ i)),
    (cs.comp_isClosedEmbedding (isClosedEmbedding_update (place ω) i)).mul_left⟩
  have at' (A : Fin 3) := atom_bound F (ty_lt A) (S.at A) (means (ty A)) ((Rep ψ).comap ((LinearMap.funLeft ℝ ℝ (loc A)).prodMap .id)) fun p q => by
    --> A : Fin 3;  p q : ↥(Fn Space)
    --> ⊢ (fun u => (∫ (x : Space), u x * ↑p x) * ∫ (x : Space), u x * ↑q x, ((dot (νS N)) (S.at A).ψ) (((S.at A).A p) q)) ∈ Submodule.comap ((LinearMap.funLeft ℝ ℝ (loc A)).prodMap LinearMap.id) (Rep ψ)
    refine ⟨_, _, fun i => dot_int (νS N) Ψ (SC.E μS i (emb A p) (emb A q) Ψ), by simp [State.at, Sψ, SA, Aop_apply], fun i ω => ?_⟩
    --> i : Fin N;  ω : Fin N → Site
    --> ⊢ HasInt μS (fun y => ↑Ψ (update ω i y) * ↑(SC.E μS i ((emb A) p) ((emb A) q) Ψ) (update ω i y)) ((… (fun u => (∫ (x : Space), u x * ↑p x) * ∫ (x : Space), u x * ↑q x, ((dot (νS N)) (S.at A).ψ) (((S.at A).A p) q))).1 (slice ψ i ω))
    have k (p : Fn Space) := emb_int A p (g := fun y => Ψ.1 (update ω i y)) ((hasInt (((good i ω).loc A).nice.mul (nice p)).int).congr
      (fun x => by simp only [hΨ, weight_update, place_update, loc, slice, mul_assoc]) rfl)
    --> k : ∀ (p : ↥(Fn Space)), HasInt μS (fun y => ↑Ψ (update ω i y) * ↑((emb A) p) y) (∫ (x : Space), loc A (slice ψ i ω) x * ↑p x ∂volume)
    refine ((k p).mul (∫ x, loc A (slice ψ i ω) x * q.1 x)).congr (fun y => ?_) (mul_comm _ _)
    --> y : Site  ⊢ … = (∫ (x : Space), loc A (slice ψ i ω) x * ↑q x) * (↑Ψ (update ω i y) * ↑((emb A) p) y)
    simp only [E_apply, update_self, update_idem, (k q).2]; /-> ⊢ ↑Ψ (update ω i y) * (↑((emb A) p) y * ∫ (x : Space), loc A (slice ψ i ω) x * ↑q x ∂volume) = … -/ ring
  choose Q mem low high using at'
  --> Q : Fin 3 → ((Space → ℝ) → ℝ) × ℝ
  --> mem : ∀ (A : Fin 3), Q A ∈ Submodule.comap ((LinearMap.funLeft ℝ ℝ (loc A)).prodMap LinearMap.id) (Rep ψ)
  --> low : ∀ (A : Fin 3) (u : Space → ℝ), Good u → 0 ≤ (∫ (x : Space), grad2 u x / 2 + Vat (ty A) ‖x‖ * u x ^ 2) + (Q A).1 u
  let H (i : Fin N) (x : Fin N → Space) := ∑ k, fderiv ℝ ψ x (Pi.single i (ee k)) ^ 2 / 2 + Wmol (x i) * ψ x ^ 2
  have IH1 i : Integrable (H i) := by
    have n k := Nice.of_cont ((d1.continuous_fderiv one_ne_zero).clm_apply continuous_const) (cs.fderiv_apply ℝ (Pi.single i (ee k)))
    --> n : ∀ (k : Fin 3), Nice fun x => (fderiv ℝ ψ x) (Pi.single i (ee k))
    refine ((((HasInt.sum univ fun k _ => (hasInt ((n k).mul (n k)).int).mul (1 / 2)).add (hasInt ((nψ.mul nψ).cont_mul (g := fun x => cloud B (x i) + cloud (-B) (x i) - mu) (by fun_prop)).int)).sub
      (.sum univ fun A _ => (hasInt (nucleus_int (nψ.mul nψ) i (pos A))).mul (Z (ty A)))).congr (fun x => ?_) rfl).1
    --> x : Fin N → Space
    --> ⊢ H i x = ∑ i_1, 1 / 2 * ((fderiv ℝ ψ x) (Pi.single i (ee i_1)) * (fderiv ℝ ψ x) (Pi.single i (ee i_1))) + (cloud B (x i) + cloud (-B) (x i) - mu) * (ψ x * ψ x) - ∑ i_1, Z (ty i_1) * (‖x i - pos i_1‖⁻¹ * (ψ x * ψ x))
    simp only [H, Wmol, Fin.sum_univ_three]; ring
  let G (i : Fin N) (ω : Fin N → Site) := weight ω ^ 2 * H i (place ω) + own (ty (ω i).2) ‖(ω i).1 - pos (ω i).2‖ * Ψ.1 ω ^ 2
  have IG i : Integrable (G i) (νS N) := by
    have n A := (((nice Ψ).mul (nice Ψ)).comp_mul (own_nice (ty A)) (T := fun ω => ‖(ω i).1 - pos A‖) (by fun_prop)).comp_mul (g := fun a => if a = A then 1 else 0)
      (.of_cont continuous_of_discreteTopology (.of_compactSpace _)) (T := fun ω => (ω i).2) (by fun_prop)
    --> n : ∀ (A : Fin 3), Nice fun y => (if (y i).2 = A then 1 else 0) * (own (ty A) ‖(y i).1 - pos A‖ * (↑Ψ y * ↑Ψ y))
    exact (((label_int (hasInt (IH1 i))).add (.sum univ fun A _ => hasInt (n A).int)).congr (fun ω => by simp [G, pow_two]) rfl).1
  have one : 0 ≤ ∑ i, ∫ ω, G i ω ∂νS N + ∑ A, (Q A).2 := by
    obtain ⟨K, v, a, b, c⟩ := (Rep ψ).sum_mem (t := univ) fun A _ => Submodule.mem_comap.1 (mem A)
    --> K : Fin N → (Fin N → Site) → ℝ;  v : Fin N → ℝ;  a : ∀ (i : Fin N), HasInt (νS N) (K i) (v i)
    --> b : (∑ i, ((LinearMap.funLeft ℝ ℝ (loc i)).prodMap LinearMap.id) (Q i)).2 = ∑ i, v i
    --> c : ∀ (i : Fin N) (ω : Fin N → Site), HasInt μS (fun y => K i (update ω i y)) ((∑ i, ((LinearMap.funLeft ℝ ℝ (loc i)).prodMap LinearMap.id) (Q i)).1 (slice ψ i ω))
    simp only [Prod.snd_sum, Prod.fst_sum, Finset.sum_apply, LinearMap.prodMap_apply, LinearMap.id_apply, LinearMap.funLeft_apply] at b c
    --> b : ∑ x, (Q x).2 = ∑ i, v i
    --> c : ∀ (i : Fin N) (ω : Fin N → Site), HasInt μS (fun y => K i (update ω i y)) (∑ c, (Q c).1 (loc c (slice ψ i ω)))
    rw [b, ← sum_add_distrib]; refine sum_nonneg fun i _ => ?_
    --> i : Fin N;  x✝ : i ∈ univ  ⊢ 0 ≤ ∫ (ω : Fin N → Site), G i ω ∂νS N + v i
    have k := (hasInt (IG i)).add (a i)
    --> k : HasInt (νS N) (fun x => G i x + K i x) (∫ (x : Fin N → Site), G i x ∂νS N + v i)
    rw [← k.2]; refine slice_nonneg μS i k.1 fun ω => ?_
    --> ω : Fin N → Site  ⊢ 0 ≤ ∫ (y : Site), G i (update ω i y) + K i (update ω i y) ∂μS
    obtain ⟨w, I, le⟩ := localize F (good i ω)
    --> w : Fin 3 → ℝ
    --> I : ∀ (A : Fin 3), HasInt volume (fun y => chi A y ^ 2 * (grad2 (slice ψ i ω) y / 2 + (Wmol y + own (ty A) ‖y - pos A‖) * slice ψ i ω y ^ 2)) (w A)
    --> le : ∑ A, ∫ (x : Space), grad2 (loc A (slice ψ i ω)) x / 2 + Vat (ty A) ‖x‖ * loc A (slice ψ i ω) x ^ 2 ≤ ∑ A, w A
    have J : HasInt μS (fun y => G i (update ω i y)) (∑ A, w A) := count_int fun A => (I A).congr (fun y => by
      --> A : Fin 3;  y : Space
      --> ⊢ G i (update ω i (y, A)) = chi A y ^ 2 * (grad2 (slice ψ i ω) y / 2 + (Wmol y + own (ty A) ‖y - pos A‖) * slice ψ i ω y ^ 2)
      have e k : fderiv ℝ (slice ψ i ω) y (ee k) = (∏ j ∈ univ.erase i, chi (ω j).2 (ω j).1) * fderiv ℝ ψ (update (place ω) i y) (Pi.single i (ee k)) := by
        have : HasFDerivAt (slice ψ i ω) _ y := ((d1.differentiable one_ne_zero _).hasFDerivAt.comp y (hasFDerivAt_update (place ω) (i := i) y)).const_mul _
        --> this : HasFDerivAt (slice ψ i ω) ((∏ j ∈ univ.erase i, chi (ω j).2 (ω j).1) • fderiv ℝ ψ (update (place ω) i y) ∘SL ContinuousLinearMap.pi (Pi.single i (ContinuousLinearMap.id ℝ Space))) y
        rw [this.fderiv, ContinuousLinearMap.smul_apply, ContinuousLinearMap.comp_apply, smul_eq_mul]
        --> ⊢ … * (fderiv ℝ ψ (update (place ω) i y)) ((ContinuousLinearMap.pi (Pi.single i (ContinuousLinearMap.id ℝ Space))) (ee k)) = (∏ j ∈ univ.erase i, chi (ω j).2 (ω j).1) * …
        refine congrArg _ (congrArg _ (funext fun j => ?_))
        --> j : Fin N
        --> ⊢ (ContinuousLinearMap.pi (Pi.single i (ContinuousLinearMap.id ℝ Space))) (ee k) j = Pi.single i (ee k) j
        by_cases h : j = i <;> simp [h]
      simp only [G, H, hΨ, weight_update, place_update, update_self, grad2, e, Fin.sum_univ_three, slice]; ring) rfl
    rw [(J.add (c i ω)).2]
    --> ⊢ 0 ≤ ∑ A, w A + ∑ c, (Q c).1 (loc c (slice ψ i ω))
    have := sum_nonneg fun A (_ : A ∈ univ) => low A _ ((good i ω).loc A)
    --> this : 0 ≤ ∑ i_1, ((∫ (x : Space), grad2 (loc i_1 (slice ψ i ω)) x / 2 + Vat (ty i_1) ‖x‖ * loc i_1 (slice ψ i ω) x ^ 2) + (Q i_1).1 (loc i_1 (slice ψ i ω)))
    rw [sum_add_distrib] at this; /-> this : 0 ≤ (∑ x, ∫ (x_1 : Space), grad2 (loc x (slice ψ i ω)) x_1 / 2 + Vat (ty x) ‖x_1‖ * loc x (slice ψ i ω) x_1 ^ 2) + ∑ x, (Q x).1 (loc x (slice ψ i ω)) -/ linear_combination this + le
  have norm : dot (νS N) Ψ Ψ = ∫ x, ψ x ^ 2 := by
    simp only [pow_two]; /-> ⊢ ((dot (νS N)) Ψ) Ψ = ∫ (x : Fin N → Space), ψ x * ψ x -/ exact (label_int (hasInt (nψ.mul nψ).int)).eq fun ω => by rw [hΨ]; /-> ω : Fin N → Site  ⊢ weight ω * ψ (place ω) * (weight ω * ψ (place ω)) = weight ω ^ 2 * (ψ (place ω) * ψ (place ω)) -/ ring
  let D A (α : Ix) k := (S.at A).M (mulF (ty A) (feat (ty A) α.1 k) α) - means (ty A) α k • (S.at A).ψ
  have two := (((HasInt.sum univ fun i _ => hasInt (IG i)).add (.sum univ fun A _ => (HasInt.sum (II (NL (ty A))) fun α _ => HasInt.sum (range (NF (ty A))) fun k _ =>
    dot_int (νS N) (D A α k) (D A α k)).mul (1 / 2))).add ((dot_int (νS N) Ψ Ψ).mul (N * mu - N / 2 * smear s0 0 - hartree - ∑ A, (∑ k ∈ range (NF (ty A)), mean (ty A) k ^ 2) / 2))).le_ae
    (label_int (hasInt IH)) (apart.mono fun ω h => by
      --> ω : Fin N → Site;  h : ∀ (i j : Fin N), i ≠ j → (ω i).1 ≠ (ω j).1
      --> ⊢ ∑ i, G i ω + ∑ i, 1 / 2 * ∑ i_1 ∈ II (NL (ty i)), ∑ i_2 ∈ range (NF (ty i)), ↑(D i i_1 i_2) ω * ↑(D i i_1 i_2) ω + (↑N * mu - ↑N / 2 * smear s0 0 - hartree - ∑ A, (∑ k ∈ range (NF (ty A)), mean (ty A) k ^ 2) / 2) * (↑Ψ ω * ↑Ψ ω) ≤ weight ω ^ 2 * (kinetic ψ (place ω) + potential … (place ω) * ψ (place ω) ^ 2)
      have a := short_range F ω h; have b := long_range F (place ω)
      --> a : ∑ A, (1 / 2 * ∑ α ∈ II (NL (ty A)), ∑ k ∈ range (NF (ty A)), fluct A α k ω ^ 2 - (∑ k ∈ range (NF (ty A)), mean (ty A) k ^ 2) / 2) ≤ ∑ i, ∑ j < i, rest (‖(ω i).1 - (ω j).1‖ ^ 2) - ∑ i, own (ty (ω i).2) ‖(ω i).1 - pos (ω i).2‖
      --> b : ∑ i, (cloud B (place ω i) + cloud (-B) (place ω i)) - ↑N / 2 * smear s0 0 - hartree ≤ ∑ i, ∑ j < i, smear s0 (‖place ω i - place ω j‖ ^ 2)
      have e A α k : (D A α k).1 ω * (D A α k).1 ω = fluct A α k ω ^ 2 * Ψ.1 ω ^ 2 := by
        simp only [D, State.at, SM, Sψ, Mop, fluct, Submodule.coe_sum, Submodule.coe_sub, Pi.sub_apply, Finset.sum_apply, Submodule.coe_smul, Pi.smul_apply, smul_eq_mul, ← sum_mul]; /-> ⊢ ((∑ i, ↑((emb A) (mulF (ty A) (feat (ty A) α.fst k) α)) (ω i)) * ↑Ψ ω - means (ty A) α k * ↑Ψ ω) * ((∑ i, ↑((emb A) (mulF (ty A) (feat (ty A) α.fst k) α)) (ω i)) * ↑Ψ ω - means (ty A) α k * ↑Ψ ω) = (∑ i, ↑((emb A) (mulF (ty A) (feat (ty A) α.fst k) α)) (ω i) - means (ty A) α k) ^ 2 * ↑Ψ ω ^ 2 -/ ring
      have p : potential [(8, zpt (-B)), (Zc, zpt 0), (8, zpt B)] (place ω) = ∑ i, (∑ j ∈ Iio i, rest (‖(ω i).1 - (ω j).1‖ ^ 2) + ∑ j ∈ Iio i, smear s0 (‖place ω i - place ω j‖ ^ 2) +
          Wmol (place ω i) - (cloud B (place ω i) + cloud (-B) (place ω i)) + mu) := sum_congr rfl fun i _ => by
        --> i : Fin N;  x✝ : i ∈ univ
        --> ⊢ ∑ j < i, 1 / ‖place ω i - place ω j‖ - (List.map (fun n => n.1 / ‖place ω i - n.2‖) …).sum = ∑ j < i, rest (‖(ω i).1 - (ω j).1‖ ^ 2) + ∑ j < i, smear s0 (‖place ω i - place ω j‖ ^ 2) + Wmol (place ω i) - (cloud B (place ω i) + cloud (-B) (place ω i)) + mu
        simp [rest, place, Wmol, Fin.sum_univ_three, Z, ty, pos]; /-> ⊢ ∑ j < i, ‖(ω i).1 - (ω j).1‖⁻¹ - (8 / ‖(ω i).1 - zpt (-B)‖ + (Zc / ‖(ω i).1 - zpt 0‖ + 8 / ‖(ω i).1 - zpt B‖)) = ∑ j < i, ‖(ω i).1 - (ω j).1‖⁻¹ + (cloud B (ω i).1 + cloud (-B) (ω i).1 - mu - (Zc / ‖(ω i).1 - zpt 0‖ + 8 / ‖(ω i).1 - zpt B‖ + 8 / ‖(ω i).1 - zpt (-B)‖)) - (cloud B (ω i).1 + cloud (-B) (ω i).1) + mu -/ ring
      rw [p]; simp only [e, G, H, ← sum_mul, ← mul_assoc (1 / 2 : ℝ), sum_add_distrib, sum_sub_distrib, ← mul_sum _ _ (weight ω ^ 2), sum_const, card_univ, Fintype.card_fin, nsmul_eq_mul, kinetic, ee, hΨ] at a b ⊢
      --> a : ∑ x, 1 / 2 * ∑ α ∈ II (NL (ty x)), ∑ k ∈ range (NF (ty x)), fluct x α k ω ^ 2 - ∑ x, (∑ k ∈ range (NF (ty x)), mean (ty x) k ^ 2) / 2 ≤ …
      --> b : ∑ x, cloud B (place ω x) + ∑ x, cloud (-B) (place ω x) - ↑N / 2 * smear s0 0 - hartree ≤ …
      --> ⊢ (long)
      linear_combination (weight ω * ψ (place ω)) ^ 2 * (a + b))
  --> two : ∑ i, ∫ (x : Fin N → Site), G i x ∂νS N + ∑ i, 1 / 2 * ∑ i_1 ∈ II (NL (ty i)), ∑ i_2 ∈ range (NF (ty i)), ((dot (νS N)) (D i i_1 i_2)) (D i i_1 i_2) + (↑N * mu - ↑N / 2 * smear s0 0 - hartree - ∑ A, (∑ k ∈ range (NF (ty A)), mean (ty A) k ^ 2) / 2) * ((dot (νS N)) Ψ) Ψ ≤ ∫ (x : Fin N → Space), kinetic ψ x + potential [(8, zpt (-B)), (Zc, zpt 0), (8, zpt B)] x * ψ x ^ 2
  have three := sum_le_sum fun A (_ : A ∈ univ) => high A
  have four := mul_le_mul_of_nonneg_right hE (integral_nonneg (μ := volume) fun x => sq_nonneg (ψ x))
  --> four : E * ∫ (x : Fin N → Space), ψ x ^ 2 ≤ (↑N * mu - ↑N / 2 * smear s0 0 - hartree - atom 0 - 2 * atom 1) * ∫ (x : Fin N → Space), ψ x ^ 2
  have n A : dot (νS N) (S.at A).ψ (S.at A).ψ = ∫ x, ψ x ^ 2 := by rw [← norm, ← Sψ]; /-> ⊢ ((dot (νS N)) (S.at A).ψ) (S.at A).ψ = ((dot (νS N)) S.ψ) S.ψ -/ rfl
  have at3 : atom 0 + 2 * atom 1 = ∑ A, atom (ty A) := by simp [Fin.sum_univ_three, ty]; /-> ⊢ atom 0 + 2 * atom 1 = atom 0 + atom 1 + atom 1 -/ ring
  rw [sub_sub _ (atom 0), at3] at four
  --> four : E * ∫ (x : Fin N → Space), ψ x ^ 2 ≤ (… - ∑ A, atom (ty A)) * ∫ (x : Fin N → Space), ψ x ^ 2
  simp only [n, norm, D, atom, Fin.sum_univ_three] at one two three four
  --> one : 0 ≤ ∑ i, ∫ (ω : Fin N → Site), G i ω ∂νS N + ((Q 0).2 + (Q 1).2 + (Q 2).2)
  linear_combination one + two + three + four

theorem claim (F : Facts) {b : ℝ} (hb : b ≤ claimed) (neg : b ≤ 0) (hZ : charge = Zc) (hB : bond = B) : Claim b := by
  have B0 := B_pos F
  --> B0 : 0 < B
  have e : nuclei = [(8, zpt (-B)), (Zc, zpt 0), (8, zpt B)] := by rw [nuclei, hZ, hB]; /-> ⊢ [(8, !₂[0, 0, -B]), (Zc, !₂[0, 0, 0]), (8, !₂[0, 0, B])] = [(8, zpt (-B)), (Zc, zpt 0), (8, zpt B)] -/ rfl
  have r : nuclearRepulsion nuclei = (16 * Zc + 32) / B := by
    simp [e, nuclearRepulsion, zz, abs_of_pos B0, abs_of_neg (show -B - B < 0 by linarith)]; field_simp; /-> ⊢ 8 * (Zc * (1 + 1) + 8 + Zc * (1 + 1)) = (1 + 1) * (Zc * 16 + 32) -/ ring
  have z := (F.2.2.2.2.2.2.2.1 0 two_pos).1; rw [Z, if_pos rfl] at z
  --> z : 0 < Zc
  have t := F.2.2.2.2.2.2.2.2.2.2.2.2.2.2.2.1; rw [Numerics.total] at t
  --> t : claimed ≤ (16 * Zc + 32) / B + 106 * mu - 53 * smear s0 0 - hartree - atom 0 - 2 * atom 1
  rw [Claim, TotalEnergyAtLeast, r, e]
  --> ⊢ EnergyAtLeast 106 53 [(8, zpt (-B)), (Zc, zpt 0), (8, zpt B)] (b - (16 * Zc + 32) / B)
  exact energy_bound F 53 (by linarith [show 0 < (16 * Zc + 32) / B by positivity]) (by push_cast; /-> ⊢ b - (16 * Zc + 32) / B ≤ 106 * mu - 106 / 2 * smear s0 0 - hartree - atom 0 - 2 * atom 1 -/ linarith)

end SC
end

theorem main : Facts → Claim (-25894.565) :=
  fun F => SC.claim F (by norm_num [Numerics.claimed]) (by norm_num) (by norm_num [charge, Numerics.Zc]) (by norm_num [bond, Numerics.B])
```
